# Inserting beryllium into H₂, in the singlet state: a lower bound proved in Lean

## Problem

I want a rigorous lower bound on the energy of the lowest singlet state of BeH₂, which has six electrons, halfway through the insertion of a beryllium atom into a hydrogen molecule. The protons are 2.55 bohr apart, and the beryllium lies on their perpendicular bisector, 2.75 bohr from their midpoint. Two closed-shell configurations cross near this geometry, which has made the reaction a standard test of multireference methods. The bound need hold only for states of total spin zero, which the Lean picks out by Fock's cyclic condition.

The Hamiltonian is the nonrelativistic Coulomb one, with fixed point nuclei, and the energy includes their repulsion. Lengths are in bohr and energies in hartree. The known value, from my own coupled-cluster and full configuration-interaction calculations, extrapolated to the basis-set limit, is -15.743 hartree. The lowest singlet here is neither of the closed shells, but the open-shell ¹B₂ state. Its triplet lies about 0.022 hartree lower, so a bound that ignores the total spin can't come closer than that.

## Result

The exact value is at least -15.780626. That is below the reference value by 0.24% of that value's size.

## The claim in Lean 4

```lean
import Mathlib

open MeasureTheory

abbrev Space := EuclideanSpace ℝ (Fin 3)

/-- The Coulomb energy of electrons at `x`, among nuclei given as (charge, position). -/
noncomputable def potential {N : ℕ} (nuclei : List (ℝ × Space)) (x : Fin N → Space) : ℝ :=
  ∑ i, ((∑ j ∈ Finset.Iio i, 1 / ‖x i - x j‖) - (nuclei.map fun n => n.1 / ‖x i - n.2‖).sum)

noncomputable def kinetic {N : ℕ} (ψ : (Fin N → Space) → ℝ) (x : Fin N → Space) : ℝ :=
  ∑ i, ∑ k, fderiv ℝ ψ x (Pi.single i (EuclideanSpace.single k 1)) ^ 2 / 2

/-- Every state of `N` electrons, of which the first `up` have spin up, has energy at least `E`. -/
def EnergyAtLeast (N up : ℕ) (nuclei : List (ℝ × Space)) (E : ℝ) : Prop :=
  ∀ ψ : (Fin N → Space) → ℝ, ContDiff ℝ (⊤ : ℕ∞) ψ → HasCompactSupport ψ →
    (∀ i j : Fin N, i ≠ j → (i.val < up ↔ j.val < up) → ∀ x, ψ (x ∘ Equiv.swap i j) = -ψ x) →
    E * ∫ x, ψ x ^ 2 ≤ ∫ x, (kinetic ψ x + potential nuclei x * ψ x ^ 2)

/-- The Coulomb repulsion of the nuclei, with each pair counted once. -/
noncomputable def nuclearRepulsion : List (ℝ × Space) → ℝ
  | [] => 0
  | n :: rest => (rest.map fun m => n.1 * m.1 / ‖n.2 - m.2‖).sum + nuclearRepulsion rest

/-- The electrons' energy plus the nuclei's repulsion is at least `E` in every state. -/
def TotalEnergyAtLeast (N up : ℕ) (nuclei : List (ℝ × Space)) (E : ℝ) : Prop :=
  EnergyAtLeast N up nuclei (E - nuclearRepulsion nuclei)

/-- The charge of the heavy nucleus. -/
noncomputable def charge : ℝ := 4

/-- The distance from the heavy nucleus to the midpoint of the protons. -/
noncomputable def distance : ℝ := 2.75

/-- The distance between the protons. -/
noncomputable def bond : ℝ := 2.55

noncomputable def nuclei : List (ℝ × Space) :=
  [(charge, !₂[0, 0, 0]), (1, !₂[0, -bond / 2, distance]), (1, !₂[0, bond / 2, distance])]

/-- `ψ` is a state of `N` electrons, of which the first `up` have spin up. It needn't be normalized. -/
def IsWavefunction (N up : ℕ) (ψ : (Fin N → Space) → ℝ) : Prop :=
  ContDiff ℝ (⊤ : ℕ∞) ψ ∧ HasCompactSupport ψ ∧
    ∀ i j : Fin N, i ≠ j → (i.val < up ↔ j.val < up) → ∀ x, ψ (x ∘ Equiv.swap i j) = -ψ x

/-- The mean energy of `ψ`, with the nuclei's repulsion, is at least `E`. -/
def MeanEnergyAtLeast {N : ℕ} (ψ : (Fin N → Space) → ℝ) (E : ℝ) : Prop :=
  (E - nuclearRepulsion nuclei) * ∫ x, ψ x ^ 2 ≤ ∫ x, (kinetic ψ x + potential nuclei x * ψ x ^ 2)

/-- Fock's cyclic condition: `ψ` vanishes when it is antisymmetrized over the spin-up electrons 0, 1 and 2
and the spin-down electron 3. So the spin can't be raised, and the total spin is 0. -/
def IsSinglet (ψ : (Fin 6 → Space) → ℝ) : Prop :=
  ∀ x, ψ x = ψ (x ∘ Equiv.swap 0 3) + ψ (x ∘ Equiv.swap 1 3) + ψ (x ∘ Equiv.swap 2 3)

def Claim (bound : ℝ) : Prop :=
  ∀ ψ, IsWavefunction 6 3 ψ → IsSinglet ψ → MeanEnergyAtLeast ψ bound
```

## Numerical facts

These assertions were checked in ball arithmetic. The proof assumes them, as the proposition `Facts` about exact real numbers, with their definitions in the namespace `Numerics`. A body of `...` stands for an array in the certificate.

```python
# The finite facts behind the bound. solver/README.md explains the argument.
bits = 128
Zc = real(4)
Dz = real(2.75)
Hb = real(2.55)
claimed = -15.780626

def dim(i: Nat) -> Nat: ...
def par(i: Nat) -> Real: ...
tau = par(0)
w0 = par(1)
shift = par(2)
MU = par(3)
def eps(l: Nat) -> Real: ...
def hth(l: Nat) -> Real: ...
kin = 1 - 8 * (Zc * eps(0) + 2 * eps(1))

# Site 0 is the heavy nucleus, site 1 the two protons, and sites 2 and 3 lie between them on the axis.
def frac(s: Nat) -> Real:
    return 0 if s == 0 else par(4) if s == 2 else par(5)
def ncen(s: Nat, d: Nat) -> Nat:
    return 2 if s == 1 and d == 1 else 1
@table(4, 3, 2)
def cen(s: Nat, d: Nat, u: Nat) -> Real:
    return (Dz if s == 1 else frac(s) * Dz) if d == 2 else (Hb / 2 if u == 0 else -(Hb / 2)) if s == 1 and d == 1 else 0
assert 0 < tau and 0 < w0 and 0 <= MU and 0 <= Zc and 0 < Hb and all(0 <= eps(l) and 0 <= hth(l) for l in range(2))
assert abs(Hb) <= 20 and abs(Dz) <= 10 and abs(par(4) * Dz) <= 10 and abs(par(5) * Dz) <= 10

# ---- Sums of Gaussians: 0 and 1 lie above 1/r, 2 is the screening f, and 3 is omega.
def gn(l: Nat) -> Nat: ...
def g0(l: Nat) -> Real: ...
def gc(l: Nat, k: Nat) -> Real: ...
def gexp(l: Nat, k: Nat) -> Real: ...
@table(4, 32)
def gt(l: Nat, k: Nat) -> Real:
    return abs(gexp(l, k))
@table(4, 32, 4)
def gp(l: Nat, k: Nat, m: Nat) -> Real:
    return gt(l, k) ** m
# A lower bound on sign times the sum, for squared distances from a to b.
def low(l: Nat, sign: Real, a: Real, b: Real) -> Real:
    @table(gn(l))
    def e(k: Nat) -> Real:
        return gc(l, k) * exp(-gt(l, k) * a)
    return (sign * (g0(l) + sum(e(k) for k in range(gn(l)))) + min(0, -sign * sum(e(k) * gt(l, k) for k in range(gn(l)))) * (b - a)
            + (min(0, sign * sum(e(k) * gp(l, k, 2) for k in range(gn(l)))) - sum(abs(e(k)) * gp(l, k, 3) for k in range(gn(l))) * (b - a)) * ((b - a) ** 2 / 2))
def far(l: Nat, sign: Real, a: Real) -> Real:
    return sign * g0(l) - sum(abs(gc(l, k)) * exp(-gt(l, k) * a) for k in range(gn(l)))
def slack1(l: Nat, y: Real, a: Real, b: Real) -> Real:
    v = low(l, -1 if l == 2 else 1, a * a, b * b)
    return y + v if l == 2 else min(v, v - b * (y * v + 1) if l == 3 else v * (a * a) + y - b)
def cover1(l: Nat, y: Real, a: Real, b: Real, fuel: Nat) -> Nat:
    return (1 if 0 < slack1(l, y, a, b) else 0 if fuel == 0 else
            cover1(l, y, (a + b) / 2, b, fuel - 1) if cover1(l, y, a, (a + b) / 2, fuel - 1) == 1 else 0)
def node(i: Nat) -> Nat: ...
def fcap(i: Nat) -> Nat: ...
def wcap(i: Nat) -> Nat: ...
nn = dim(0)
def rad(i: Nat) -> Real:
    return node(i) / 1048576
def fval(i: Nat) -> Real:
    return fcap(i) / 1000000000 - 1
def wval(i: Nat) -> Real:
    return wcap(i) / 1000000000 - 2
assert node(0) == 0 and all(cover1(l, fval(i) if l == 2 else wval(i) if l == 3 else eps(l), rad(i), rad(i + 1), 30) == 1 for l in range(4) for i in range(nn))
Ub = rad(nn) * rad(nn)
assert all(1 <= far(l, 1, Ub) * rad(nn) for l in range(2)) and 0 <= fval(nn) + far(2, -1, Ub) and 0 < far(3, 1, Ub) and wval(nn) * far(3, 1, Ub) + 1 <= 0
assert all(fcap(i) + fcap(j) <= wcap(k) or i < nn and j < nn and node(i + 1) + node(j + 1) < node(k)
           for i in range(nn + 1) for j in range(nn + 1) for k in range(nn + 1))

# ---- Windowed oscillators, whose energies add up to more than the attraction.
def shexp(s: Nat) -> Real: ...
def shalpha(s: Nat) -> Real: ...
@table(dim(1))
def sa(s: Nat) -> Real:
    return max(shexp(s), 2 * tau)
@table(dim(1))
def sal(s: Nat) -> Real:
    return max(shalpha(s), tau)
nl = dim(2)
def lshell(v: Nat) -> Nat: ...
def lsite(v: Nat) -> Nat: ...
def lN(v: Nat) -> Nat: ...
def lshare(v: Nat) -> Real: ...
@table(nl)
def lom(v: Nat) -> Real:
    return sal(lshell(v)) ** 2 / 2
@table(nl)
def lta(v: Nat) -> Real:
    return 2 * sa(lshell(v)) - lom(v)
@table(nl)
def lA(v: Nat) -> Real:
    return lom(v) * lN(v) + 1.5 * (lom(v) - lta(v))
@table(nl)
def lB(v: Nat) -> Real:
    return (lom(v) * lom(v) - lta(v) * lta(v)) / 2
assert all(0 <= lshare(v) and 0 < lta(v) and 0 <= lA(v) and 0 <= lB(v) and lsite(v) < 4 for v in range(nl))
def weight(s: Nat) -> Real:
    return Zc if s == 0 else 1 if s == 1 else 5 if s == 2 else 0
def signum(s: Nat) -> Real:
    return 1 if s == 2 else -1
def hshare(s: Nat) -> Real:
    return hth(s) if s < 2 else 0
def levlow(v: Nat, a: Real, b: Real) -> Real:
    m = lA(v) - lB(v) * b
    return min(m * exp(-lta(v) * a), m * exp(-lta(v) * b))
# Lower bounds on one centre's part of the spare kinetic energy (e = 0) and of the spare potential (e = 1).
def sitelow(e: Nat, s: Nat, a: Real, b: Real) -> Real:
    return (-sum(lshare(v) * exp(-lta(v) * a) if lsite(v) == s else 0 for v in range(nl)) - hshare(s) if e == 0 else
            sum(lshare(v) * levlow(v, a, b) if lsite(v) == s else 0 for v in range(nl)) + hshare(s) * (1 / (b + 1e-14) / 8)
            + (0 if s == 3 else weight(s) * low(s, signum(s), a, b)) - (exp(-(2 * tau) * a) / w0 if s == 2 else 0))
def sitefar(e: Nat, s: Nat) -> Real:
    return (sitelow(0, s, 1000000, 0) if e == 0 else
            sum(lshare(v) * -(lB(v) * (2 / lta(v) * exp(-(lta(v) / 2) * 1000000))) if lsite(v) == s else 0 for v in range(nl))
            + weight(s) * far(s, signum(s), 1000000) - (exp(-(2 * tau) * 1000000) / w0 if s == 2 else 0))
def spare(e: Nat) -> Real:
    return kin if e == 0 else -shift
def mid(s: Nat, a: Real, b: Real, c: Real) -> Real:
    return (1 - frac(s)) * (a * a - frac(s) * (Dz * Dz)) + frac(s) * ((b * b + c * c) / 2 - Hb * Hb / 4)
arm = sqrt(Dz * Dz + Hb * Hb / 4)
assert all(0 <= frac(s) and frac(s) <= 1 for s in range(4))
# A box of distances from the three nuclei, which passes if it breaks a triangle inequality or if the lower bound is positive.
def leaf3(e: Nat, a: Real, A: Real, b: Real, B: Real, c: Real, C: Real) -> Nat:
    return 1 if (arm + 1e-9 < max(max(max(a - B, b - A), max(a - C, c - A)), 2 * arm - A - min(B, C)) or Hb + 1e-9 < max(max(b - C, c - B), 2 * Hb - B - C)
                 or 0 < spare(e) + sitelow(e, 0, a * a, A * A) + sitelow(e, 1, b * b, B * B) + sitelow(e, 1, c * c, C * C)
                 + sitelow(e, 2, mid(2, a, b, c), mid(2, A, B, C)) + sitelow(e, 3, mid(3, a, b, c), mid(3, A, B, C))) else 0
def side(a: Real, A: Real, b: Real, B: Real, c: Real, C: Real) -> Nat:
    x = (A - a) * (par(6) + 3 / (A + 0.000001))
    y = (B - b) * (par(7) + 2.0001 / (B + 0.000001))
    z = (C - c) * (par(7) + 2.0002 / (C + 0.000001))
    return 0 if max(y, z) < x else 1 if z < y else 2
def cover3(e: Nat, a: Real, A: Real, b: Real, B: Real, c: Real, C: Real, fuel: Nat) -> Nat:
    return (1 if leaf3(e, a, A, b, B, c, C) == 1 else 0 if fuel == 0 else
            (cover3(e, (a + A) / 2, A, b, B, c, C, fuel - 1) if cover3(e, a, (a + A) / 2, b, B, c, C, fuel - 1) == 1 else 0) if side(a, A, b, B, c, C) == 0 else
            (cover3(e, a, A, (b + B) / 2, B, c, C, fuel - 1) if cover3(e, a, A, b, (b + B) / 2, c, C, fuel - 1) == 1 else 0) if side(a, A, b, B, c, C) == 1 else
            (cover3(e, a, A, b, B, (c + C) / 2, C, fuel - 1) if cover3(e, a, A, b, B, c, (c + C) / 2, fuel - 1) == 1 else 0))
def slab(i: Nat) -> Real:
    return 2048 * (i / 256) ** 4
assert all(0 <= spare(e) + sitefar(e, 0) + 2 * sitefar(e, 1) + sitefar(e, 2) + sitefar(e, 3) for e in range(2))
assert all(cover3(e, slab(i), slab(i + 1), 0, 2048, 0, 2048, 120) == 1 for e in range(2) for i in range(256))

# ---- Packed triangles, symmetry classes, and lists that are sorted by class:
# 0 orbitals, 1 their Gaussians, 2 functions in geminals, 3 oscillator states, 4 geminals.
def tri(a: Nat) -> Nat:
    return a * (a + 1) // 2
def pk(a: Nat, b: Nat) -> Nat:
    return tri(max(a, b)) + min(a, b)
@table(dim(3))
def hi(m: Nat) -> Nat:
    return 0 if m == 0 else hi(m - 1) + 1 if tri(hi(m - 1) + 1) <= m else hi(m - 1)
def lo(m: Nat) -> Nat:
    return m - tri(hi(m))
def xr(a: Nat, b: Nat) -> Nat:
    return (a + b) % 2 + 2 * ((a // 2 + b // 2) % 2)
def cnt(k: Nat, g: Nat) -> Nat: ...
@table(5, 5)
def off(k: Nat, g: Nat) -> Nat:
    return sum(cnt(k, h) for h in range(g))
def most(k: Nat) -> Nat:
    return max(max(cnt(k, 0), cnt(k, 1)), max(cnt(k, 2), cnt(k, 3)))
@table(5, 10000)
def irr(k: Nat, p: Nat) -> Nat:
    return 0 if p < off(k, 1) else 1 if p < off(k, 2) else 2 if p < off(k, 3) else 3
n = off(0, 4)

# ---- Primitives He_deg(alpha (x - A)) exp(-a (x - A)^2), and their products in derivatives of one Gaussian.
def pstart(i: Nat) -> Nat: ...
def pshell(i: Nat) -> Nat: ...
def pcentre(i: Nat) -> Nat: ...
npr = dim(4)
@table(npr)
def deg(i: Nat) -> Nat:
    return 0 if i == 0 else 0 if pstart(i) == 1 else deg(i - 1) + 1
def psh(i: Nat) -> Nat:
    return pshell(i - deg(i))
def pcn(i: Nat) -> Nat:
    return pcentre(i - deg(i))
def place(c: Nat) -> Real:
    return cen(1, 1, c - 4) if 4 <= c else cen(c, 2, 0)
def spot(s: Nat, d: Nat, u: Nat) -> Nat:
    return s if d == 2 else 4 + u if s == 1 and d == 1 else 0
@table(npr)
def pa(i: Nat) -> Real:
    return sa(psh(i))
@table(npr)
def pal(i: Nat) -> Real:
    return sal(psh(i))
@table(npr)
def pA(i: Nat) -> Real:
    return place(pcn(i))
@table(npr, npr)
def pp(i: Nat, j: Nat) -> Real:
    return pa(i) + pa(j)
@table(npr, npr)
def PP(i: Nat, j: Nat) -> Real:
    return (pa(i) * pA(i) + pa(j) * pA(j)) / pp(i, j)
@table(npr, npr, dim(5))
def EE(i: Nat, j: Nat, m: Nat) -> Real:
    return (0 if deg(i) + deg(j) < m else
            pal(j) * ((0 if m == 0 else EE(i, j - 1, m - 1)) / (2 * pp(i, j)) + (PP(i, j) - pA(j)) * EE(i, j - 1, m) + (real(m) + 1) * EE(i, j - 1, m + 1))
            - deg(j - 1) * EE(i, j - 2, m) if j != 0 and deg(j) != 0 else
            pal(i) * ((0 if m == 0 else EE(i - 1, j, m - 1)) / (2 * pp(i, j)) + (PP(i, j) - pA(i)) * EE(i - 1, j, m) + (real(m) + 1) * EE(i - 1, j, m + 1))
            - deg(i - 1) * EE(i - 2, j, m) if i != 0 and deg(i) != 0 else
            exp(-(pa(i) * pa(j) / pp(i, j)) * (pA(i) - pA(j)) ** 2))
# The sum of EE(i, j, m) times Hermite polynomials, of which the current one is b and the last one is a.
def hs(i: Nat, j: Nat, X: Real, Y: Real, m: Nat, nY: Real, a: Real, b: Real, k: Nat) -> Real:
    return EE(i, j, m) * b if k == 0 else EE(i, j, m) * b + hs(i, j, X, Y, m + 1, nY + Y, b, X * b - nY * a, k - 1)
def hs2(i: Nat, j: Nat, I: Nat, J: Nat, X: Real, Y: Real, m: Nat, nY: Real, a: Real, b: Real, k: Nat) -> Real:
    return EE(I, J, m) * hs(i, j, X, Y, 0, nY, a, b, deg(i) + deg(j)) - (0 if k == 0 else hs2(i, j, I, J, X, Y, m + 1, nY + Y, b, X * b - nY * a, k - 1))
# The integral of two primitives times exp(-t x^2 + 2 u x - v).
def one0(i: Nat, j: Nat, t: Real, u: Real, v: Real) -> Real:
    r = 1 / (pp(i, j) + t)
    z = u - t * PP(i, j)
    c = 2 * pp(i, j) * r
    return sqrt(pi * r) * exp(z * z * r + (u + z) * PP(i, j) - v) * hs(i, j, c * z, c * t, 0, 0, 1, 1, deg(i) + deg(j))
# The integral of two primitives in x and two in y, times exp(-t (x - y)^2).
def two0(i: Nat, j: Nat, I: Nat, J: Nat, t: Real) -> Real:
    D = pp(i, j) * pp(I, J) + t * (pp(i, j) + pp(I, J))
    m = pp(i, j) * pp(I, J) * t / D
    z = PP(I, J) - PP(i, j)
    return pi / sqrt(D) * exp(-m * z * z) * hs2(i, j, I, J, 2 * m * z, 2 * m, 0, 0, 1, 1, deg(I) + deg(J))

# ---- One-dimensional functions: a primitive, or a primitive plus or minus its mirror image.
def fdata(d: Nat, f: Nat, k: Nat) -> Nat: ...
nf = dim(6) + 1
@table(3, nf, 4)
def fid(d: Nat, f: Nat, k: Nat) -> Nat:
    return fdata(d % 3, f % nf, k)
def fnp(d: Nat, f: Nat) -> Nat:
    return fid(d, f, 2)
@table(3, nf, 2)
def fco(d: Nat, f: Nat, u: Nat) -> Real:
    return (-1) ** (u * fid(d, f, 3))
def fpar(d: Nat, f: Nat) -> Nat:
    return deg(fid(d, f, 0)) + fid(d, f, 3)
assert all(deg(fid(d, f, u) + 1) != 0 and deg(fid(d, f, u) + 2) != 0 for d in range(3) for f in range(nf) for u in range(fnp(d, f)))
assert all(fnp(d, f) == 1 and pcn(fid(d, f, 0)) == 0 and fid(d, f, 3) == 0 or fnp(d, f) == 2 and pcn(fid(d, f, 0)) == 4 and pcn(fid(d, f, 1)) == 5
           and deg(fid(d, f, 1)) == deg(fid(d, f, 0)) and psh(fid(d, f, 1)) == psh(fid(d, f, 0)) for d in range(2) for f in range(nf))
# A primitive (e = 0) or its second derivative (e = 1), as a sum of primitives.
@table(npr, 2, 3)
def dco(i: Nat, e: Nat, v: Nat) -> Real:
    B = 2 * pa(i) / pal(i)
    A = pal(i) - B
    return 1 if e == 0 else B * B if v == 0 else -(2 * real(deg(i)) + 1) * A * B if v == 1 else real(deg(i)) * (deg(i) - 1) * A * A
def dnum(e: Nat) -> Nat:
    return 1 if e == 0 else 3
def did(i: Nat, e: Nat, v: Nat) -> Nat:
    return i if e == 0 else i + 2 - 2 * v
def one1(d: Nat, f: Nat, e: Nat, F: Nat, E: Nat, t: Real, u: Real, v: Real) -> Real:
    return sum(fco(d, f, a) * sum(dco(fid(d, f, a), e, b) * sum(fco(d, F, A) * sum(dco(fid(d, F, A), E, B) * one0(did(fid(d, f, a), e, b), did(fid(d, F, A), E, B), t, u, v)
               for B in range(dnum(E))) for A in range(fnp(d, F))) for b in range(dnum(e))) for a in range(fnp(d, f)))
nt = gn(3) + 1
@table(nt)
def kt(t: Nat) -> Real:
    return 0 if t == 0 else gt(3, t - 1)
@table(nt)
def kc(t: Nat) -> Real:
    return g0(3) if t == 0 else gc(3, t - 1)
def two1(d: Nat, f: Nat, g: Nat, F: Nat, G: Nat, t: Nat) -> Real:
    return 0 if d < 2 and (fpar(d, f) + fpar(d, g) + fpar(d, F) + fpar(d, G)) % 2 == 1 else (kc(t) if d == 0 else 1) * sum(
        fco(d, f, a) * fco(d, g, b) * (fco(d, F, A) * fco(d, G, B)) * two0(fid(d, f, a), fid(d, g, b), fid(d, F, A), fid(d, G, B), kt(t))
        for a in range(fnp(d, f)) for b in range(fnp(d, g)) for A in range(fnp(d, F)) for B in range(fnp(d, G)))

# ---- The basis, in four symmetry classes, and the potential as one list of Gaussians that starts with a constant.
def nb(g: Nat) -> Nat: ...
def bdata(g: Nat, i: Nat, d: Nat) -> Nat: ...
NB = dim(7) + 1
@table(4, NB, 3)
def bx(g: Nat, i: Nat, d: Nat) -> Nat:
    return bdata(g % 4, i % NB, d)
assert all(fpar(0, bx(g, i, 0)) % 2 == g // 2 % 2 and fpar(1, bx(g, i, 1)) % 2 == g % 2 for g in range(4) for i in range(NB))
nk = gn(0) + gn(1) + gn(2) + 1
def osite(k: Nat) -> Nat:
    return 0 if k <= gn(0) else 1 if k <= gn(0) + gn(1) else 2
def oidx(k: Nat) -> Nat:
    return k - 1 - sum(gn(l) for l in range(osite(k)))
@table(nk)
def ot(k: Nat) -> Real:
    return 0 if k == 0 else gt(osite(k), oidx(k))
@table(nk)
def oc(k: Nat) -> Real:
    return 5 * g0(2) - Zc * g0(0) - 2 * g0(1) - shift if k == 0 else weight(osite(k)) * signum(osite(k)) * gc(osite(k), oidx(k))
# Term k times rho^w, where rho = exp(tau |x - site 2|^2), as exp(-t x^2 + 2 u x - v). The last index picks t, u or v.
@table(3, 2, nk, 2, 3)
def oq(d: Nat, w: Nat, k: Nat, c: Nat, m: Nat) -> Real:
    return ot(k) * cen(osite(k), d, c) ** m - (0 if w == 0 else tau) * cen(2, d, 0) ** m
def one2(d: Nat, w: Nat, f: Nat, e: Nat, k: Nat, F: Nat, E: Nat, K: Nat) -> Real:
    return sum(one1(d, f, e, F, E, oq(d, w, k, c, 0) + oq(d, w, K, C, 0), oq(d, w, k, c, 1) + oq(d, w, K, C, 1), oq(d, w, k, c, 2) + oq(d, w, K, C, 2))
               for c in range(ncen(osite(k), d)) for C in range(ncen(osite(K), d)))
def slot(d: Nat, f: Nat, F: Nat) -> Nat: ...
def skey(s: Nat, k: Nat) -> Nat: ...
def sl(g: Nat, i: Nat, j: Nat, d: Nat) -> Nat:
    return slot(d, bx(g, i, d), bx(g, j, d))
assert all(skey(sl(g, i, j, d), 0) == d and skey(sl(g, i, j, d), 1) == bx(g, i, d) and skey(sl(g, i, j, d), 2) == bx(g, j, d)
           for g in range(4) for i in range(NB) for j in range(NB) for d in range(3))
@table(dim(8), 2, 2, 2)
def TD(s: Nat, w: Nat, e: Nat, E: Nat) -> Real:
    return one2(skey(s, 0), w, skey(s, 1), e, 0, skey(s, 2), E, 0)
@table(dim(8), 3, nk)
def TU(s: Nat, m: Nat, k: Nat) -> Real:
    return one2(skey(s, 0), min(m, 1), skey(s, 1), m - 1, 0, skey(s, 2), 0, k)
@table(dim(9), tri(nk))
def TV(s: Nat, m: Nat) -> Real:
    return ((1 if hi(m) == lo(m) else 2) * oc(hi(m)) * oc(lo(m)) if skey(s, 0) == 0 else 1) * one2(skey(s, 0), 1, skey(s, 1), 0, hi(m), skey(s, 2), 0, lo(m))
def same(a: Nat, b: Nat) -> Nat:
    return 1 if a == b else 0
# The second derivative is along the axis e, and there is none if e = 3.
def DD(g: Nat, w: Nat, e: Nat, E: Nat, i: Nat, j: Nat) -> Real:
    return prod(TD(sl(g, i, j, d), w, same(d, e), same(d, E)) for d in range(3))
def DU(g: Nat, w: Nat, e: Nat, i: Nat, j: Nat) -> Real:
    x = sl(g, i, j, 0)
    y = sl(g, i, j, 1)
    z = sl(g, i, j, 2)
    return sum(oc(k) * (TU(x, w + same(0, e), k) * TU(y, w + same(1, e), k) * TU(z, w + same(2, e), k)) for k in range(nk))
def UU(g: Nat, i: Nat, j: Nat) -> Real:
    x = min(sl(g, i, j, 0), sl(g, j, i, 0))
    y = min(sl(g, i, j, 1), sl(g, j, i, 1))
    z = min(sl(g, i, j, 2), sl(g, j, i, 2))
    return sum(TV(x, m) * TV(y, m) * TV(z, m) for m in range(tri(nk)))
@table(4, 2, NB, NB)
def SS(g: Nat, w: Nat, i: Nat, j: Nat) -> Real:
    return DD(g, w, 3, 3, i, j)
@table(4, 2, NB, NB)
def HH(g: Nat, w: Nat, i: Nat, j: Nat) -> Real:
    return DU(g, w, 3, i, j) - kin / 2 * sum(DD(g, w, 3, e, i, j) for e in range(3)) if i < nb(g) and j < nb(g) else 0
# The lower triangle of w0 h rho^2 h - h, with the upper triangle folded into it.
@table(4, tri(NB))
def H2(g: Nat, m: Nat) -> Real:
    i = hi(m)
    j = lo(m)
    return 0 if nb(g) <= i else (0.5 if i == j else 1) * (2 * w0 * (UU(g, i, j) - kin / 2 * sum(DU(g, 1, e, i, j) + DU(g, 1, e, j, i) for e in range(3))
        + kin * kin / 4 * sum(DD(g, 1, e, E, i, j) for e in range(3) for E in range(3))) - HH(g, 0, i, j) - HH(g, 0, j, i))

# ---- The one-electron inequality. The columns of each class are oscillator states, orbitals, and geminal functions less their projections.
def orb(p: Nat, i: Nat) -> Real: ...
def dual(K: Nat) -> Nat: ...
def gemf(J: Nat) -> Nat: ...
def proj(J: Nat, j: Nat) -> Real: ...
def look(v: Nat, i: Nat, j: Nat, k: Nat, s: Nat) -> Nat: ...
def dualf(K: Nat, d: Nat) -> Nat:
    return bx(irr(3, K), dual(K), d)
def fits(v: Nat, K: Nat, d: Nat, m: Nat) -> Nat:
    return 1 if fnp(d, dualf(K, d)) == ncen(lsite(v), d) and sum(
        0 if deg(fid(d, dualf(K, d), u)) == m and psh(fid(d, dualf(K, d), u)) == lshell(v) and pcn(fid(d, dualf(K, d), u)) == spot(lsite(v), d, u) else 1
        for u in range(ncen(lsite(v), d))) == 0 else 0
assert all(lN(v) <= i + j + k or look(v, i, j, k, s) < off(3, 4) and fits(v, look(v, i, j, k, s), 0, i) == 1 and fits(v, look(v, i, j, k, s), 1, j) == 1
           and fits(v, look(v, i, j, k, s), 2, k) == 1 and fid(1, dualf(look(v, i, j, k, s), 1), 3) == s
           for v in range(nl) for i in range(lN(v)) for j in range(lN(v)) for k in range(lN(v)) for s in range(ncen(lsite(v), 1)))
@table(off(3, 4))
def FW(K: Nat) -> Real:
    return sum(lshare(v) * (lom(v) * (lN(v) - (i + j + k)) / (factorial(i) * factorial(j) * factorial(k) * sqrt(pi / lom(v)) ** 3)) / ncen(lsite(v), 1)
               if look(v, i, j, k, s) == K else 0
               for v in range(nl) for i in range(lN(v)) for j in range(lN(v)) for k in range(lN(v)) for s in range(ncen(lsite(v), 1)))
@table(off(2, 4) + 1, most(1))
def EC(J: Nat, i: Nat) -> Real:
    return sum(proj(J, j) * orb(off(0, irr(2, J)) + j, i) for j in range(cnt(0, irr(2, J))))
def nadd(g: Nat) -> Nat:
    return cnt(3, g) + cnt(0, g)
def ncol(g: Nat) -> Nat:
    return nadd(g) + cnt(2, g)
NC = max(max(ncol(0), ncol(1)), max(ncol(2), ncol(3)))
# Column k is cone(g, k) times the function cidx(g, k), plus a combination of the first functions.
@table(4, NC)
def cone(g: Nat, k: Nat) -> Real:
    return 0 if cnt(3, g) <= k and k < nadd(g) else 1
@table(4, NC)
def cidx(g: Nat, k: Nat) -> Nat:
    return dual(off(3, g) + k) if k < cnt(3, g) else gemf(off(2, g) + (k - nadd(g))) if nadd(g) <= k and k < ncol(g) else 0
@table(4, NC, most(1))
def crest(g: Nat, k: Nat, i: Nat) -> Real:
    return 0 if k < cnt(3, g) else orb(off(0, g) + (k - cnt(3, g)), i) if k < nadd(g) else -EC(off(2, g) + (k - nadd(g)), i) if k < ncol(g) else 0
assert all(cnt(1, g) <= nb(g) and all(cidx(g, k) < nb(g) for k in range(ncol(g))) for g in range(4))
def cmu(g: Nat, k: Nat) -> Real:
    return FW(off(3, g) + k) if k < cnt(3, g) else MU
def yraw(m: Nat) -> Real: ...
def ystart(g: Nat) -> Nat: ...
def ycol(g: Nat, k: Nat) -> Real: ...
def yrow(g: Nat, i: Nat) -> Real: ...
@table(4, NC, NB)
def YY(g: Nat, k: Nat, i: Nat) -> Real:
    return ycol(g, k) * yrow(g, i) * yraw(ystart(g) + k * nb(g) + i) if k < ncol(g) and i < nb(g) else 0
def SY(g: Nat, k: Nat, i: Nat) -> Real:
    return sum(YY(g, k, j) * SS(g, 0, i, j) for j in range(nb(g)))
@table(4, NC, most(1))
def SY1(g: Nat, k: Nat, i: Nat) -> Real:
    return SY(g, k, i)
# The overlap of column l with trial function k.
@table(4, NC, NC)
def DS(g: Nat, k: Nat, l: Nat) -> Real:
    return cone(g, l) * SY(g, k, cidx(g, l)) + sum(crest(g, l, i) * SY1(g, k, i) for i in range(cnt(1, g))) if k < ncol(g) and l < ncol(g) else 0
# The residual of trial function k is h applied to it, plus these multiples of the columns.
@table(4, NC, NC)
def RM(g: Nat, k: Nat, l: Nat) -> Real:
    return cmu(g, l) * DS(g, k, l)
def HY(g: Nat, k: Nat, i: Nat) -> Real:
    return sum(YY(g, k, j) * HH(g, 1, i, j) for j in range(nb(g)))
@table(4, NC, most(1))
def HY1(g: Nat, k: Nat, i: Nat) -> Real:
    return HY(g, k, i)
def SD(g: Nat, k: Nat, i: Nat) -> Real:
    return cone(g, k) * SS(g, 1, i, cidx(g, k)) + sum(crest(g, k, j) * SS(g, 1, i, j) for j in range(cnt(1, g)))
@table(4, NC, most(1))
def SD1(g: Nat, k: Nat, i: Nat) -> Real:
    return SD(g, k, i)
@table(4, NC, NC)
def CS(g: Nat, l: Nat, k: Nat) -> Real:
    return cone(g, l) * SD(g, k, cidx(g, l)) + sum(crest(g, l, i) * SD1(g, k, i) for i in range(cnt(1, g)))
# The weighted overlap of column l with twice h applied to trial function k, plus the rest of its residual.
@table(4, NC, NC)
def RW(g: Nat, k: Nat, l: Nat) -> Real:
    return (2 * (cone(g, l) * HY(g, k, cidx(g, l)) + sum(crest(g, l, i) * HY1(g, k, i) for i in range(cnt(1, g))))
            + (sum(RM(g, k, j) * CS(g, l, j) for j in range(nadd(g))) - CS(g, l, k))) * w0 - DS(g, k, l) if k < ncol(g) and l < ncol(g) else 0
@table(4, NC, NB)
def H2Y(g: Nat, k: Nat, i: Nat) -> Real:
    return sum(H2(g, tri(i) + j) * YY(g, k, j) for j in range(i + 1)) if k < ncol(g) and i < nb(g) else 0
def green(g: Nat, k: Nat, l: Nat) -> Real:
    return (sum(YY(g, k, i) * H2Y(g, l, i) for i in range(nb(g))) + (sum(RM(g, k, j) * RW(g, l, j) for j in range(nadd(g))) - RW(g, l, k)) + DS(g, l, k))
def hinv(g: Nat, i: Nat, j: Nat) -> Real: ...
def hraw(g: Nat, i: Nat, j: Nat) -> Real: ...
# Every positive semidefinite multiplier is a Gram matrix of these rows.
def rraw(m: Nat) -> Real: ...
def rstart(i: Nat) -> Nat: ...
def rlen(i: Nat) -> Nat: ...
def rscale(i: Nat) -> Real: ...
def gram(i: Nat, j: Nat) -> Real:
    a = rstart(i)
    b = rstart(j)
    return 0 if min(rlen(i), rlen(j)) == 0 else rscale(i) * rscale(j) * sum(rraw(a + m) * rraw(b + m) for m in range(min(rlen(i), rlen(j))))
def brow(J: Nat) -> Nat: ...
@table(off(2, 4), off(2, 4))
def BB(J: Nat, K: Nat) -> Real:
    return gram(brow(J), brow(K)) if irr(2, J) == irr(2, K) else 0
def target(g: Nat, k: Nat, l: Nat) -> Real:
    return ((1 / cmu(g, k) if k == l else 0) if k < cnt(3, g) or l < cnt(3, g) else
            hinv(g, k - cnt(3, g), l - cnt(3, g)) if k < nadd(g) and l < nadd(g) else
            BB(off(2, g) + (k - nadd(g)), off(2, g) + (l - nadd(g))) if nadd(g) <= k and nadd(g) <= l else 0)
assert all(psd(ncol(g), lambda k, l: target(g, k, l) - green(g, k, l)) for g in range(4))
def hblock(g: Nat, i: Nat, j: Nat) -> Real:
    return 2 * hraw(g, i, j) - sum(hraw(g, k, i) * hinv(g, k, l) * hraw(g, l, j) for k in range(cnt(0, g)) for l in range(cnt(0, g))) - (MU if i == j else 0)
@table(n, n)
def heff(p: Nat, q: Nat) -> Real:
    return hblock(irr(0, p), p - off(0, irr(0, p)), q - off(0, irr(0, p))) if irr(0, p) == irr(0, q) else 0
def delta(p: Nat, q: Nat) -> Real:
    return real(1) if p == q else 0
assert psd(n, lambda p, q: delta(p, q) - (sum(orb(p, i) * sum(orb(q, j) * SS(irr(0, p), 0, i, j) for j in range(cnt(1, irr(0, p))))
                                              for i in range(cnt(1, irr(0, p)))) if irr(0, p) == irr(0, q) else 0))

# ---- The sum of squares: particle-hole operators, three-fermion operators, and conditions on electrons outside the orbitals.
def grow(k: Nat, p: Nat, q: Nat) -> Nat: ...
def trow(p: Nat, q: Nat, r: Nat) -> Nat: ...
def lrow(k: Nat, p: Nat) -> Nat: ...
unit = dim(10)
nus = abs(par(8))
nut = abs(par(9))
def lg(k: Nat, p: Nat, q: Nat) -> Real:
    return gram(lrow(k, p), lrow(k, q))
nu = 2 * nus + 3 * nut + sum(lg(3, k, k) + 3 * lg(4, k, k) for k in range(n))
def c1G(a: Nat, b: Nat) -> Real:
    return 2 * gram(grow(0, b, a), unit) + sum(gram(grow(0, k, a), grow(0, k, b)) + 3 * gram(grow(1, k, a), grow(1, k, b)) for k in range(n))
def c1T(a: Nat, b: Nat) -> Real:
    return lg(0, a, b) - lg(1, a, b) + sum(2 * (2 * gram(trow(b, a, k), lrow(1, k)) - gram(trow(b, k, a), lrow(1, k)))
        + sum(2 * gram(trow(b, k, l), trow(a, k, l)) - gram(trow(b, k, l), trow(a, l, k)) for l in range(n)) for k in range(n))
@table(n, n)
def ZS(a: Nat, b: Nat) -> Real:
    return (heff(a, b) - c1G(a, b) - c1T(a, b) - 3 * lg(2, a, b) + lg(3, a, b) + 9 * lg(4, a, b) + (nu + 2 * nus + 3 * nut) * delta(a, b)) / 2 if irr(0, a) == irr(0, b) else 0
assert psd(n, lambda a, b: ZS(a, b))
@table(n, n)
def cA(a: Nat, b: Nat) -> Real:
    return (ZS(a, b) + lg(2, a, b) - (nus + nut) * delta(a, b)) / 2 - 2 * lg(4, a, b)
@table(n, n)
def cB(a: Nat, b: Nat) -> Real:
    return (ZS(a, b) - lg(2, a, b) - (nus - nut) * delta(a, b)) / 2 + lg(3, a, b) - lg(4, a, b)
c0 = gram(unit, unit) + 2 * sum(lg(1, k, k) for k in range(n)) + 6 * nu
assert claimed <= show(2 * Zc / arm + 1 / Hb + 6 * shift - c0)
# Past the index reach(a, b), no three-fermion row has both a and b among its indices.
def reach(a: Nat, b: Nat) -> Nat: ...
assert all(k < reach(a, b) and k < reach(b, a) or rlen(trow(k, a, b)) == 0 and rlen(trow(a, k, b)) == 0 and rlen(trow(a, b, k)) == 0
           for a in range(n) for b in range(n) for k in range(n))
def c2T(a: Nat, b: Nat, c: Nat, d: Nat, m: Nat) -> Real:
    return 2 * (gram(trow(d, b, a), lrow(0, c)) - gram(trow(d, b, a), lrow(1, c))) + sum(
        gram(trow(k, b, a), trow(k, d, c)) + 2 * gram(trow(d, b, k), trow(a, c, k)) - gram(trow(c, k, b), trow(a, k, d))
        - gram(trow(d, k, b), trow(a, c, k)) - gram(trow(d, b, k), trow(a, k, c)) for k in range(m))
def c2(a: Nat, b: Nat, c: Nat, d: Nat) -> Real:
    return (gram(grow(0, c, a), grow(0, b, d)) - gram(grow(1, c, a), grow(1, b, d)) - 2 * gram(grow(1, d, a), grow(1, b, c))
            + c2T(a, b, c, d, min(n, max(min(reach(a, b), reach(c, d)), max(min(reach(a, c), reach(b, d)), min(reach(a, d), reach(b, c))))))
            - (delta(b, d) * cA(a, c) + delta(b, c) * cB(a, d)))

# ---- The matrix of omega between pairs of orbitals.
def packed(d: Nat, m: Nat, t: Nat) -> Real:
    return two1(d, hi(hi(m)), lo(hi(m)), hi(lo(m)), lo(lo(m)), t)
@table(tri(tri(dim(11))), nt)
def EX(m: Nat, t: Nat) -> Real:
    return packed(0, m, t)
@table(tri(tri(dim(12))), nt)
def EY(m: Nat, t: Nat) -> Real:
    return packed(1, m, t)
@table(tri(tri(dim(13))), nt)
def EZ(m: Nat, t: Nat) -> Real:
    return packed(2, m, t)
nP = off(1, 4)
@table(nP, 3)
def px(P: Nat, d: Nat) -> Nat:
    return bx(irr(1, P), P - off(1, irr(1, P)), d)
@table(tri(nP), 3)
def ppx(u: Nat, d: Nat) -> Nat:
    return pk(px(hi(u), d), px(lo(u), d))
def eri(u: Nat, v: Nat) -> Real:
    x = pk(ppx(u, 0), ppx(v, 0))
    y = pk(ppx(u, 1), ppx(v, 1))
    z = pk(ppx(u, 2), ppx(v, 2))
    return sum(EX(x, t) * EY(y, t) * EZ(z, t) for t in range(nt))
# Pairs of orbitals (k = 0) and of their Gaussians (k = 1) are numbered within each class.
def ppos(k: Nat, m: Nat) -> Nat: ...
def pkey(k: Nat, g: Nat, u: Nat) -> Nat: ...
def qpos(r: Nat, S: Nat) -> Nat: ...
def qkey(m: Nat, k: Nat) -> Nat: ...
assert all(pkey(k, xr(irr(k, P), irr(k, Q)), ppos(k, pk(P, Q))) == pk(P, Q) for k in range(2) for P in range(off(k, 4)) for Q in range(off(k, 4)))
assert all(irr(0, r) < irr(1, S) or qkey(qpos(r, S), 0) == r and qkey(qpos(r, S), 1) == S for r in range(n) for S in range(nP))
@table(4, tri(dim(14)))
def ER(g: Nat, m: Nat) -> Real:
    return eri(pkey(1, g, hi(m)), pkey(1, g, lo(m)))
@table(dim(14), dim(16))
def Q1(u: Nat, m: Nat) -> Real:
    r = qkey(m, 0)
    S = qkey(m, 1)
    g = xr(irr(0, r), irr(1, S))
    o = off(1, irr(0, r))
    return sum(orb(r, i) * ER(g, pk(u, ppos(1, pk(o + i, S)))) for i in range(cnt(1, irr(0, r))))
@table(dim(14), tri(n))
def Q2(u: Nat, m: Nat) -> Real:
    r = hi(m)
    s = lo(m)
    return sum(orb(s, j) * Q1(u, qpos(r, off(1, irr(0, s)) + j)) for j in range(cnt(1, irr(0, s))))
@table(dim(15), dim(16))
def Q3(v: Nat, m: Nat) -> Real:
    r = qkey(m, 0)
    S = qkey(m, 1)
    k = pkey(0, xr(irr(0, r), irr(1, S)), v)
    o = off(1, irr(0, r))
    return sum(orb(r, i) * Q2(ppos(1, pk(o + i, S)), k) for i in range(cnt(1, irr(0, r))))
@table(dim(15), tri(n))
def Q4(v: Nat, m: Nat) -> Real:
    r = hi(m)
    s = lo(m)
    return sum(orb(s, j) * Q3(v, qpos(r, off(1, irr(0, s)) + j)) for j in range(cnt(1, irr(0, s))))
def om4(p: Nat, q: Nat, r: Nat, s: Nat) -> Real:
    return Q4(ppos(0, pk(q, s)), pk(p, r))

# ---- Geminals: sums of symmetrized products of basis functions.
nG = off(4, 4)
nJ = off(2, 4)
def terms(a: Nat) -> Nat: ...
def tfun(a: Nat, m: Nat, e: Nat) -> Nat: ...
def tco(a: Nat, m: Nat) -> Real: ...
assert all(tfun(a, m, 0) < nJ and tfun(a, m, 1) < nJ and xr(irr(2, tfun(a, m, 0)), irr(2, tfun(a, m, 1))) == irr(4, a) for a in range(nG) for m in range(terms(a)))
@table(nJ, 3)
def jx(J: Nat, d: Nat) -> Nat:
    return bx(irr(2, J), gemf(J), d)
def apos(d: Nat, f: Nat, g: Nat) -> Nat: ...
def akey(a: Nat, k: Nat) -> Nat: ...
def bpos(d: Nat, f: Nat, g: Nat) -> Nat: ...
def bkey(d: Nat, b: Nat, k: Nat) -> Nat: ...
@table(dim(17), dim(18), nt)
def GT(a: Nat, b: Nat, t: Nat) -> Real:
    return two1(akey(a, 0), akey(a, 1), bkey(akey(a, 0), b, 0), akey(a, 2), bkey(akey(a, 0), b, 1), t)
def found(d: Nat, f: Nat, g: Nat, F: Nat, G: Nat) -> Nat:
    return 1 if (akey(apos(d, f, g), 0) == d and akey(apos(d, f, g), 1) == f and akey(apos(d, f, g), 2) == g
                 and bkey(d, bpos(d, F, G), 0) == F and bkey(d, bpos(d, F, G), 1) == G) else 0
def anyx(k: Nat, P: Nat, d: Nat) -> Nat:
    return px(P, d) if k == 1 else jx(P, d)
def gom(J: Nat, K: Nat, k: Nat, P: Nat, Q: Nat) -> Real:
    def A(d: Nat) -> Nat:
        return apos(d, jx(J, d), jx(K, d))
    def B(d: Nat) -> Nat:
        return bpos(d, anyx(k, P, d), anyx(k, Q, d))
    def fast(a: Nat, b: Nat, c: Nat, x: Nat, y: Nat, z: Nat) -> Real:
        return sum(GT(a, x, t) * GT(b, y, t) * GT(c, z, t) for t in range(nt))
    def ok(d: Nat) -> Nat:
        return found(d, jx(J, d), jx(K, d), anyx(k, P, d), anyx(k, Q, d))
    return fast(A(0), A(1), A(2), B(0), B(1), B(2)) if ok(0) == 1 and ok(1) == 1 and ok(2) == 1 else sum(
        prod(two1(d, jx(J, d), anyx(k, P, d), jx(K, d), anyx(k, Q, d), t) for d in range(3)) for t in range(nt))
def gsum(a: Nat, k: Nat, P: Nat, Q: Nat) -> Real:
    return sum(tco(a, m) * gom(tfun(a, m, 0), tfun(a, m, 1), k, P, Q) for m in range(terms(a)))
@table(nG, nP, nP)
def GP(a: Nat, P: Nat, Q: Nat) -> Real:
    return gsum(a, 1, P, Q) if xr(irr(1, P), irr(1, Q)) == irr(4, a) else 0
def GO(a: Nat, p: Nat, q: Nat) -> Real:
    return sum(orb(p, i) * sum(orb(q, j) * GP(a, off(1, irr(0, p)) + i, off(1, irr(0, q)) + j) for j in range(cnt(1, irr(0, q)))) for i in range(cnt(1, irr(0, p))))
@table(nG, nG, dim(19))
def GG1(a: Nat, b: Nat, m: Nat) -> Real:
    return gsum(a, 2, tfun(b, m, 0), tfun(b, m, 1)) + gsum(a, 2, tfun(b, m, 1), tfun(b, m, 0)) if m < terms(b) and irr(4, a) == irr(4, b) else 0
def GG(a: Nat, b: Nat) -> Real:
    return sum(tco(b, m) * GG1(a, b, m) for m in range(terms(b)))
# The overlaps of the geminal functions plus their projections.
@table(nJ, NB)
def SP1(K: Nat, i: Nat) -> Real:
    return SS(irr(2, K), 0, i, gemf(K)) + sum(EC(K, j) * SS(irr(2, K), 0, i, j) for j in range(cnt(1, irr(2, K))))
@table(nJ, nJ)
def SP(J: Nat, K: Nat) -> Real:
    return SP1(K, gemf(J)) + sum(EC(J, i) * SP1(K, i) for i in range(cnt(1, irr(2, J)))) if irr(2, J) == irr(2, K) else 0
@table(nG, nG, dim(19))
def NN1(a: Nat, b: Nat, m: Nat) -> Real:
    return sum(tco(b, M) * sum(BB(tfun(a, m, e), tfun(b, M, E)) * SP(tfun(a, m, 1 - e), tfun(b, M, 1 - E)) for E in range(2))
               for e in range(2) for M in range(terms(b))) if m < terms(a) else 0
# Geminal 0 is the core's. It has functions of its own, so the Pauli principle halves its cost.
assert psd(nG, lambda a, b: (2 if a == 0 else 1) * delta(a, b) - sum(tco(a, m) * NN1(a, b, m) for m in range(terms(a))))
def EF(J: Nat, p: Nat) -> Real:
    return proj(J, p - off(0, irr(2, J))) if irr(0, p) == irr(2, J) else 0
@table(nG, n, n)
def Gin(a: Nat, p: Nat, q: Nat) -> Real:
    return sum(tco(a, m) * (EF(tfun(a, m, 0), p) * EF(tfun(a, m, 1), q)) for m in range(terms(a)))

# ---- The two-electron inequality, on symmetric (s = 0) and antisymmetric (s = 1) pairs of each class, followed by that class's geminals.
def npair(s: Nat, g: Nat) -> Nat: ...
def pair(g: Nat, i: Nat, e: Nat) -> Nat: ...
def mult(g: Nat, i: Nat) -> Nat:
    return 1 if pair(g, i, 0) == pair(g, i, 1) else 2
assert all(pair(g, i, 0) < n and pair(g, i, 1) < n and xr(irr(0, pair(g, i, 0)), irr(0, pair(g, i, 1))) == g and i < npair(0, g)
           for s in range(2) for g in range(4) for i in range(npair(s, g)))
assert all(s == 1 and p == q or sum(mult(g, i) * (same(pair(g, i, 0), p) * same(pair(g, i, 1), q) + same(pair(g, i, 1), p) * same(pair(g, i, 0), q))
                                    for g in range(4) for i in range(npair(s, g))) == 2 for s in range(2) for p in range(n) for q in range(n))
def size(s: Nat, g: Nat) -> Nat:
    return npair(s, g) + (cnt(4, g) if s == 0 else 0)
NS = max(max(size(0, 0), size(0, 1)), max(size(0, 2), size(0, 3)))
def extra(g: Nat, i: Nat) -> Nat:
    return off(4, g) + (i - npair(0, g))
def mixed(g: Nat, i: Nat, j: Nat) -> Real:
    return GO(extra(g, i), pair(g, j, 0), pair(g, j, 1)) + GO(extra(g, i), pair(g, j, 1), pair(g, j, 0))
@table(2, 4, NS, NS)
def OM(s: Nat, g: Nat, i: Nat, j: Nat) -> Real:
    return 0 if size(s, g) <= i or size(s, g) <= j else 2 * (
        (om4(pair(g, i, 0), pair(g, i, 1), pair(g, j, 0), pair(g, j, 1)) + (-1) ** s * om4(pair(g, i, 0), pair(g, i, 1), pair(g, j, 1), pair(g, j, 0))
         if j < npair(s, g) else mixed(g, j, i)) if i < npair(s, g) else mixed(g, i, j) if j < npair(s, g) else GG(extra(g, i), extra(g, j)))
@table(4, NS, NS, 2)
def CP(g: Nat, i: Nat, j: Nat, e: Nat) -> Real:
    return (c2(pair(g, i, 0), pair(g, i, 1), pair(g, j, e), pair(g, j, 1 - e)) + c2(pair(g, i, 1), pair(g, i, 0), pair(g, j, 1 - e), pair(g, j, e))
            if i < npair(0, g) and j < npair(0, g) else 0)
@table(4, most(4), NS)
def ZV(g: Nat, a: Nat, i: Nat) -> Real:
    return (0 if cnt(4, g) <= a else delta(npair(0, g) + a, i) if npair(0, g) <= i else
            -(mult(g, i) / 2 * (Gin(off(4, g) + a, pair(g, i, 0), pair(g, i, 1)) + Gin(off(4, g) + a, pair(g, i, 1), pair(g, i, 0)))))
def WW(s: Nat, g: Nat, i: Nat, j: Nat) -> Real:
    return ((mult(g, i) * mult(g, j) / 8 * (CP(g, i, j, 0) + (-1) ** s * CP(g, i, j, 1)) if i < npair(s, g) and j < npair(s, g) else 0)
            - (sum(ZV(g, a, i) * ZV(g, a, j) for a in range(cnt(4, g))) if s == 0 else 0))
# W is folded into a triangle, which has the same quadratic form.
@table(2, 4, tri(NS))
def WT(s: Nat, g: Nat, m: Nat) -> Real:
    return (0.5 if hi(m) == lo(m) else 1) * (WW(s, g, hi(m), lo(m)) + WW(s, g, lo(m), hi(m)))
@table(2, 4, NS, NS)
def WO(s: Nat, g: Nat, k: Nat, i: Nat) -> Real:
    return sum(WT(s, g, tri(i) + j) * OM(s, g, k, j) for j in range(i + 1)) if k < size(s, g) and i < size(s, g) else 0
assert all(psd(size(s, g), lambda k, l: OM(s, g, k, l) - sum(OM(s, g, k, i) * WO(s, g, l, i) for i in range(size(s, g)))) for s in range(2) for g in range(4))
assert psd(nJ, lambda J, K: BB(J, K) - 1e-30 * delta(J, K))
def core(J: Nat) -> Nat: ...
assert all(core(J) != 1 or core(K) == 1 or BB(J, K) == 0 for J in range(nJ) for K in range(nJ))
assert all(core(tfun(a, m, e)) == same(a, 0) for a in range(nG) for m in range(terms(a)) for e in range(2))
```

The certificate's arrays, by value or by size: node: 1559; fcap: 1559; wcap: 1559; gn = [27, 20, 8, 15]; g0 = [0.004, 0.004, -0.037339973278710144, 891561.2660969313]; gc: 4 × 27; gexp: 4 × 32; eps = [2e-07, 1e-06]; hth = [0.03921477609950518, 0.012627204987122212]; shexp: 42; shalpha: 42; pstart: 664; pshell: 664; pcentre: 664; fdata: 3 × 283 × 4; nb = [1040, 853, 750, 624]; bdata: 4 × 1040 × 3; slot: 3 × 283 × 283; skey: 96252 × 3; look: 8 × 13 × 13 × 13 × 2; lshell = [34, 35, 36, 37, 38, 39, 40, 41]; lsite = [3, 3, 0, 0, 0, 1, 1, 1]; lN = [13, 13, 11, 8, 3, 8, 2, 0]; lshare: 8; cnt = [[40, 25, 21, 12], [78, 48, 42, 24], [505, 441, 405, 356], [489, 399, 377, 309], [2, 1, 0, 0]]; orb: 98 × 78; dual: 1574; gemf: 1708; proj: 1708 × 98; yraw: 2837903; ystart = [0, 1075360, 1813205, 2415455, 2837903]; ycol: 4 × 1034; yrow: 4 × 1040; hinv: 4 × 40 × 40; hraw: 4 × 40 × 40; brow: 1708; grow: 2 × 98 × 98; trow: 98 × 98 × 98; lrow: 5 × 98; reach: 98 × 98; rraw: 3801725; rlen: 31576; rstart: 31576; rscale: 31576; ppos: 2 × 18528; pkey: 2 × 4 × 5460; qpos: 98 × 192; qkey: 12102 × 2; apos: 3 × 283 × 283; akey: 362 × 3; bpos: 3 × 283 × 283; bkey: 3 × 5180 × 2; core: 1708; terms = [3500, 1400, 800, 0]; tfun: 4 × 3500 × 2; tco: 4 × 3500; npair = [[1454, 1252, 1140, 1005], [1356, 1252, 1140, 1005]]; pair: 4 × 1454 × 2; dim = [1558, 42, 8, 14908531, 664, 34, 282, 1039, 96252, 48449, 15079, 35, 70, 56, 5460, 1454, 12102, 362, 5180, 3500]; par = [0.008, 4.0, -0.4552714301343157, 24.0, 0.25, 0.34, 4.03, 1.01, 0.09979094768524166, 0.13254646237717427].

The calls to `show` printed:

```text
[-15.78062344181621173195021 +/- 4.94e-26]
```

## Proof

Comments that start with `-->` or `/->` are Lean's own output: what is new in the first goal and its hypotheses before the next tactic, apart from very long entries. In them, … is a subterm that hasn't changed since that goal or hypothesis was last shown.

```lean
noncomputable section
namespace LB
open MeasureTheory Finset

section
/-! ### One-dimensional Gaussian integrals -/

def herm (X Y : ℝ) : ℕ → ℝ
  | 0 => 1
  | 1 => X
  | n + 2 => X * herm X Y (n + 1) - (n + 1) * Y * herm X Y n

lemma herm_succ (X Y : ℝ) (n : ℕ) : herm X Y (n + 1) = X * herm X Y n - n * Y * herm X Y (n - 1) := by
  cases n <;> simp [herm]

lemma herm_deriv (Y : ℝ) (n : ℕ) (X : ℝ) : HasDerivAt (fun X => herm X Y n) (n * herm X Y (n - 1)) X := by
  induction n using Nat.twoStepInduction with
  --> ⊢ HasDerivAt (fun X => herm X Y 0) (↑0 * herm X Y (0 - 1)) X
  | zero => simpa [herm] using hasDerivAt_const X (1:ℝ)
  --> ⊢ HasDerivAt (fun X => herm X Y 1) (↑1 * herm X Y (1 - 1)) X
  | one => simpa [herm] using hasDerivAt_id' X
  | more n h0 h1 =>
    --> h0 : HasDerivAt (fun X => herm X Y n) (↑n * herm X Y (n - 1)) X
    --> h1 : HasDerivAt (fun X => herm X Y (n + 1)) (↑(n + 1) * herm X Y (n + 1 - 1)) X
    --> ⊢ HasDerivAt (fun X => herm X Y (n + 2)) (↑(n + 2) * herm X Y (n + 2 - 1)) X
    refine (((hasDerivAt_id' X).fun_mul h1).fun_sub (h0.const_mul ((n + 1) * Y))).congr_deriv ?_
    --> ⊢ 1 * herm X Y (n + 1) + X * (↑(n + 1) * herm X Y (n + 1 - 1)) - (↑n + 1) * Y * (↑n * herm X Y (n - 1)) = ↑(n + 2) * herm X Y (n + 2 - 1)
    simp [herm_succ X Y n]; /-> ⊢ X * herm X Y n - ↑n * Y * herm X Y (n - 1) + X * ((↑n + 1) * herm X Y n) - … = (↑n + 2) * (X * herm X Y n - ↑n * Y * herm X Y (n - 1)) -/ ring

lemma herm_neg (X Y : ℝ) (n : ℕ) : herm (-X) Y n = (-1) ^ n * herm X Y n := by
  induction n using Nat.twoStepInduction with
  --> ⊢ herm (-X) Y 0 = (-1) ^ 0 * herm X Y 0
  | zero => simp [herm]
  --> ⊢ herm (-X) Y 1 = (-1) ^ 1 * herm X Y 1
  | one => simp [herm]
  --> h0 : herm (-X) Y n = (-1) ^ n * herm X Y n
  --> h1 : herm (-X) Y (n + 1) = (-1) ^ (n + 1) * herm X Y (n + 1)
  --> ⊢ herm (-X) Y (n + 2) = (-1) ^ (n + 2) * herm X Y (n + 2)
  | more n h0 h1 => simp only [herm, h0, h1]; /-> ⊢ -X * ((-1) ^ (n + 1) * herm X Y (n + 1)) - (↑n + 1) * Y * ((-1) ^ n * herm X Y n) = (-1) ^ (n + 2) * (X * herm X Y (n + 1) - (↑n + 1) * Y * herm X Y n) -/ ring

/-- A polynomial times a Gaussian with exponent `s`. -/
def PG (s : ℝ) (F : ℝ → ℝ) : Prop := ∃ (P : Polynomial ℝ) (b c : ℝ), ∀ x, F x = P.eval x * Real.exp (-s * x ^ 2 + b * x + c)

lemma PG.mul {s t F G} (h : PG s F) (k : PG t G) : PG (s + t) fun x => F x * G x := by
  obtain ⟨P, b, c, h⟩ := h; obtain ⟨Q, d, e, k⟩ := k
  --> P : Polynomial ℝ;  b c : ℝ
  --> h : ∀ (x : ℝ), F x = Polynomial.eval x P * Real.exp (-s * x ^ 2 + b * x + c);  Q : Polynomial ℝ
  --> d e : ℝ;  k : ∀ (x : ℝ), G x = Polynomial.eval x Q * Real.exp (-t * x ^ 2 + d * x + e)
  refine ⟨P * Q, b + d, c + e, fun x => ?_⟩
  --> x : ℝ
  --> ⊢ (fun x => F x * G x) x = Polynomial.eval x (P * Q) * Real.exp (-(s + t) * x ^ 2 + (b + d) * x + (c + e))
  simp only [h, k, Polynomial.eval_mul]; rw [mul_mul_mul_comm, ← Real.exp_add]; congr 2; /-> ⊢ -s * x ^ 2 + b * x + c + (-t * x ^ 2 + d * x + e) = -(s + t) * x ^ 2 + (b + d) * x + (c + e) -/ ring

lemma PG.cont {s F} (h : PG s F) : Continuous F := by
  obtain ⟨P, b, c, h⟩ := h; rw [funext h]; /-> P : Polynomial ℝ;  b c : ℝ;  h : ∀ (x : ℝ), F x = Polynomial.eval x P * Real.exp (-s * x ^ 2 + b * x + c)  ⊢ Continuous fun x => Polynomial.eval x P * Real.exp (-s * x ^ 2 + b * x + c) -/ fun_prop

lemma PG.int {s F} (h : PG s F) (hs : 0 < s) : Integrable F := by
  obtain ⟨P, b, c, h⟩ := h
  --> P : Polynomial ℝ;  b c : ℝ
  --> h : ∀ (x : ℝ), F x = Polynomial.eval x P * Real.exp (-s * x ^ 2 + b * x + c)
  have key (Q : Polynomial ℝ) : Integrable fun x => Q.eval x * Real.exp (-s * x ^ 2) := by
    induction Q using Polynomial.induction_on' with
    --> p q : Polynomial ℝ;  hp : Integrable (fun x => Polynomial.eval x p * Real.exp (-s * x ^ 2)) volume
    --> hq : Integrable (fun x => Polynomial.eval x q * Real.exp (-s * x ^ 2)) volume
    --> ⊢ Integrable (fun x => Polynomial.eval x (p + q) * Real.exp (-s * x ^ 2)) volume
    | add p q hp hq => simpa only [Polynomial.eval_add, add_mul] using hp.fun_add hq
    | monomial n a =>
      --> n : ℕ;  a : ℝ
      --> ⊢ Integrable (fun x => Polynomial.eval x ((Polynomial.monomial n) a) * Real.exp (-s * x ^ 2)) volume
      have := (integrable_rpow_mul_exp_neg_mul_sq hs (s := n) (by linarith [n.cast_nonneg (α := ℝ)])).const_mul a
      --> this : Integrable (fun x => a * (x ^ ↑n * Real.exp (-s * x ^ 2))) volume
      simpa [mul_assoc] using this
  refine (((key (P.comp (.X + .C (b / (2 * s))))).comp_sub_right (b / (2 * s))).mul_const (Real.exp (c + b ^ 2 / (4 * s)))).congr (.of_forall fun x => ?_)
  --> x : ℝ
  --> ⊢ (fun x => Polynomial.eval (x - b / (2 * s)) (P.comp (Polynomial.X + Polynomial.C (b / (2 * s)))) * Real.exp (-s * (x - b / (2 * s)) ^ 2) * Real.exp (c + b ^ 2 / (4 * s))) x = F x
  simp only [h, Polynomial.eval_comp, Polynomial.eval_add, Polynomial.eval_X, Polynomial.eval_C, sub_add_cancel]
  --> ⊢ Polynomial.eval x P * … * Real.exp (c + b ^ 2 / (4 * s)) = Polynomial.eval x P * Real.exp (-s * x ^ 2 + b * x + c)
  rw [mul_assoc, ← Real.exp_add]; congr 2; field_simp; /-> ⊢ -((s * x * 2 - b) ^ 2 * 4) + 2 ^ 2 * (s * c * 4 + b ^ 2) = s * 2 ^ 2 * 4 * (x * (-(s * x) + b) + c) -/ ring

lemma PG.l2 {s F} (h : PG s F) (hs : 0 < s) : MemLp F 2 :=
  (memLp_two_iff_integrable_sq h.cont.aestronglyMeasurable).2 (by simpa [sq] using (h.mul h).int (by linarith))

def hg (al Y a A : ℝ) (n : ℕ) (x : ℝ) : ℝ := herm (al * (x - A)) Y n * Real.exp (-a * (x - A) ^ 2)
def gau (t u v x : ℝ) : ℝ := Real.exp (-t * x ^ 2 + 2 * u * x - v)
abbrev lam (p P : ℝ) := hg (2 * p) (2 * p) p P

lemma pg_hg (al Y a A n) : PG a (hg al Y a A n) := by
  have : ∃ P : Polynomial ℝ, ∀ x, herm (al * (x - A)) Y n = P.eval x := by
    induction n using Nat.twoStepInduction with
    --> ⊢ ∃ P, ∀ (x : ℝ), herm (al * (x - A)) Y 0 = Polynomial.eval x P
    | zero => exact ⟨1, by simp [herm]⟩
    --> ⊢ ∃ P, ∀ (x : ℝ), herm (al * (x - A)) Y 1 = Polynomial.eval x P
    | one => exact ⟨.C al * (.X - .C A), by simp [herm]⟩
    | more n h0 h1 =>
      --> h0 : ∃ P, ∀ (x : ℝ), herm (al * (x - A)) Y n = Polynomial.eval x P
      --> h1 : ∃ P, ∀ (x : ℝ), herm (al * (x - A)) Y (n + 1) = Polynomial.eval x P
      --> ⊢ ∃ P, ∀ (x : ℝ), herm (al * (x - A)) Y (n + 2) = Polynomial.eval x P
      obtain ⟨P, h0⟩ := h0; obtain ⟨Q, h1⟩ := h1
      --> P : Polynomial ℝ;  h0 : ∀ (x : ℝ), herm (al * (x - A)) Y n = Polynomial.eval x P;  Q : Polynomial ℝ
      --> h1 : ∀ (x : ℝ), herm (al * (x - A)) Y (n + 1) = Polynomial.eval x Q
      exact ⟨.C al * (.X - .C A) * Q - .C ((n + 1) * Y) * P, by simp [herm, h0, h1]⟩
  obtain ⟨P, h⟩ := this
  --> P : Polynomial ℝ;  h : ∀ (x : ℝ), herm (al * (x - A)) Y n = Polynomial.eval x P
  exact ⟨P, 2 * a * A, -a * A ^ 2, fun x => by rw [hg, h]; congr 2; /-> x : ℝ  ⊢ -a * (x - A) ^ 2 = -a * x ^ 2 + 2 * a * A * x + -a * A ^ 2 -/ ring⟩

lemma pg_gau (t u v) : PG t (gau t u v) := ⟨1, 2 * u, -v, fun x => by simp [gau, sub_eq_add_neg]⟩

lemma hg_succ (al Y a A n x) : hg al Y a A (n + 1) x = al * (x - A) * hg al Y a A n x - n * Y * hg al Y a A (n - 1) x := by
  simp only [hg, herm_succ]; /-> ⊢ (al * (x - A) * herm (al * (x - A)) Y n - ↑n * Y * herm (al * (x - A)) Y (n - 1)) * Real.exp (-a * (x - A) ^ 2) = al * (x - A) * (herm (al * (x - A)) Y n * Real.exp (-a * (x - A) ^ 2)) - ↑n * Y * (herm (al * (x - A)) Y (n - 1) * Real.exp (-a * (x - A) ^ 2)) -/ ring

lemma hg_deriv (al Y a A n x) : HasDerivAt (hg al Y a A n) (n * al * hg al Y a A (n - 1) x - 2 * a * (x - A) * hg al Y a A n x) x := by
  have h := (hasDerivAt_id' x).sub_const A
  --> h : HasDerivAt (fun x => x - A) 1 x
  refine (((herm_deriv Y n _).comp x (h.const_mul al)).fun_mul ((h.fun_pow 2).const_mul (-a)).exp).congr_deriv ?_
  --> ⊢ ↑n * herm (al * (x - A)) Y (n - 1) * (al * 1) * Real.exp (-a * (x - A) ^ 2) + ((fun X => herm X Y n) ∘ fun y => al * (y - A)) x * (Real.exp (-a * (x - A) ^ 2) * (-a * (↑2 * (x - A) ^ (2 - 1) * 1))) = ↑n * al * hg al Y a A (n - 1) x - 2 * a * (x - A) * hg al Y a A n x
  simp [hg]; /-> ⊢ ↑n * herm (al * (x - A)) Y (n - 1) * al * Real.exp (-(a * (x - A) ^ 2)) + -(herm (al * (x - A)) Y n * (Real.exp (-(a * (x - A) ^ 2)) * (a * (2 * (x - A))))) = ↑n * al * (herm (al * (x - A)) Y (n - 1) * Real.exp (-(a * (x - A) ^ 2))) - 2 * a * (x - A) * (herm (al * (x - A)) Y n * Real.exp (-(a * (x - A) ^ 2))) -/ ring

lemma hg_ladder {al} (h : al ≠ 0) (a A n x) : HasDerivAt (hg al 1 a A n) (n * (al - 2 * a / al) * hg al 1 a A (n - 1) x - 2 * a / al * hg al 1 a A (n + 1) x) x :=
  (hg_deriv ..).congr_deriv (by rw [hg_succ]; field_simp; /-> ⊢ al * (↑n * al * hg al 1 a A (n - 1) x - 2 * a * (x - A) * hg al 1 a A n x) = ↑n * hg al 1 a A (n - 1) x * (al ^ 2 - 2 * a) - 2 * a * (al * (x - A) * hg al 1 a A n x - ↑n * hg al 1 a A (n - 1) x) -/ ring)

lemma hg_neg (al Y a A n x) : hg al Y a A n (-x) = (-1) ^ n * hg al Y a (-A) n x := by
  rw [hg, hg, ← mul_assoc, ← herm_neg]; /-> ⊢ herm (al * (-x - A)) Y n * Real.exp (-a * (-x - A) ^ 2) = herm (-(al * (x - -A))) Y n * Real.exp (-a * (x - -A) ^ 2) -/ congr 2 <;> ring

lemma lam_deriv (p P n x) : HasDerivAt (lam p P n) (-lam p P (n + 1) x) x :=
  (hg_deriv ..).congr_deriv (by simp only [lam, hg_succ]; /-> ⊢ ↑n * (2 * p) * hg (2 * p) (2 * p) p P (n - 1) x - 2 * p * (x - P) * hg (2 * p) (2 * p) p P n x = -(2 * p * (x - P) * hg (2 * p) (2 * p) p P n x - ↑n * (2 * p) * hg (2 * p) (2 * p) p P (n - 1) x) -/ ring)

lemma lam_parts {p t} (P m) {G G'} (h : 0 < p + t) (a : PG t G) (b : PG t G') (d : ∀ x, HasDerivAt G (G' x) x) :
    ∫ x, lam p P (m + 1) x * G x = ∫ x, lam p P m x * G' x := by
  have i1 := ((pg_hg (2 * p) (2 * p) p P (m + 1)).mul a).int h
  --> i1 : Integrable (fun x => hg (2 * p) (2 * p) p P (m + 1) x * G x) volume
  have i2 := ((pg_hg (2 * p) (2 * p) p P m).mul b).int h
  --> i2 : Integrable (fun x => hg (2 * p) (2 * p) p P m x * G' x) volume
  have := integral_eq_zero_of_hasDerivAt_of_integrable (f' := fun x => lam p P m x * G' x - lam p P (m + 1) x * G x)
    (fun x => ((lam_deriv p P m x).fun_mul (d x)).congr_deriv (by ring)) (i2.sub i1) (((pg_hg ..).mul a).int h)
  --> this : ∫ (x : ℝ), lam p P m x * G' x - lam p P (m + 1) x * G x = 0
  rw [integral_sub i2 i1] at this; /-> this : (∫ (a : ℝ), hg (2 * p) (2 * p) p P m a * G' a) - ∫ (a : ℝ), hg (2 * p) (2 * p) p P (m + 1) a * G a = 0 -/ linarith

lemma PG.lin {s F} (h : PG s F) (a b : ℝ) : PG s fun x => (a + b * x) * F x := by
  obtain ⟨P, d, c, h⟩ := h
  --> P : Polynomial ℝ;  d c : ℝ
  --> h : ∀ (x : ℝ), F x = Polynomial.eval x P * Real.exp (-s * x ^ 2 + d * x + c)
  exact ⟨(.C a + .C b * .X) * P, d, c, by simp [h, mul_assoc]⟩

def gbase (p P t u v : ℝ) : ℝ := Real.sqrt (Real.pi / (p + t)) * Real.exp ((u - t * P) ^ 2 / (p + t) + (2 * u - t * P) * P - v)

lemma lam_gau {p t} (P u v) (hp : 0 < p) (h : 0 < p + t) (m) :
    ∫ x, lam p P m x * gau t u v x = gbase p P t u v * herm (2 * p / (p + t) * (u - t * P)) (2 * p / (p + t) * t) m := by
  induction m using Nat.strong_induction_on with | _ m ih => ?_
  --> ih : ∀ m_1 < m, ∫ (x : ℝ), lam p P m_1 x * gau t u v x = gbase p P t u v * herm (2 * p / (p + t) * (u - t * P)) (2 * p / (p + t) * t) m_1
  rcases m with _ | m
  --> ih : ∀ m < 0, ∫ (x : ℝ), lam p P m x * gau t u v x = gbase p P t u v * herm (2 * p / (p + t) * (u - t * P)) (2 * p / (p + t) * t) m
  --> ⊢ ∫ (x : ℝ), lam p P 0 x * gau t u v x = gbase p P t u v * herm (2 * p / (p + t) * (u - t * P)) (2 * p / (p + t) * t) 0
  · rw [gbase, ← integral_gaussian, ← integral_sub_right_eq_self (fun x : ℝ => Real.exp (-(p + t) * x ^ 2)) ((p * P + u) / (p + t)), ← integral_mul_const]
    --> ⊢ … = (∫ (a : ℝ), Real.exp (-(p + t) * (a - (p * P + u) / (p + t)) ^ 2) * Real.exp ((u - t * P) ^ 2 / (p + t) + (2 * u - t * P) * P - v) ∂volume) * …
    simp only [lam, hg, herm, gau, one_mul, mul_one, ← Real.exp_add]
    --> ⊢ ∫ (x : ℝ), Real.exp (-p * (x - P) ^ 2 + (-t * x ^ 2 + 2 * u * x - v)) = ∫ (a : ℝ), Real.exp (-(p + t) * (a - (p * P + u) / (p + t)) ^ 2 + …) ∂volume
    congr! 3; field_simp; /-> ⊢ (-(p * (x✝ - P) ^ 2) + (x✝ * (-(x✝ * t) + 2 * u) - v)) * (p + t) = -(x✝ * (p + t) - (p * P + u)) ^ 2 + ((u - P * t) ^ 2 + P * (p + t) * (2 * u - P * t) - v * (p + t)) -/ ring
  --> ih : ∀ m_1 < m + 1, …
  --> ⊢ ∫ (x : ℝ), lam p P (m + 1) x * gau t u v x = gbase p P t u v * herm (2 * p / (p + t) * (u - t * P)) (2 * p / (p + t) * t) (m + 1)
  have i k := ((pg_hg (2 * p) (2 * p) p P k).mul (pg_gau t u v)).int h
  --> i : ∀ (k : ℕ), Integrable (fun x => hg (2 * p) (2 * p) p P k x * gau t u v x) volume
  have e := lam_parts P m h (pg_gau t u v) ((pg_gau t u v).lin (2 * u) (-2 * t)) fun x =>
    (((((hasDerivAt_id' x).fun_pow 2).const_mul (-t)).fun_add ((hasDerivAt_id' x).const_mul (2 * u))).sub_const v).exp.congr_deriv (by simp [gau]; /-> x : ℝ  ⊢ Real.exp (-(t * x ^ 2) + 2 * u * x - v) * (-(t * (2 * x)) + 2 * u) = (2 * u + -(2 * t * x)) * Real.exp (-(t * x ^ 2) + 2 * u * x - v) -/ ring)
  --> e : ∫ (x : ℝ), lam p P (m + 1) x * gau t u v x = ∫ (x : ℝ), lam p P m x * ((2 * u + -2 * t * x) * gau t u v x)
  have f x : lam p P m x * ((2 * u + -2 * t * x) * gau t u v x) = 2 * (u - t * P) * (lam p P m x * gau t u v x)
      - (t / p * (lam p P (m + 1) x * gau t u v x) + 2 * t * m * (lam p P (m - 1) x * gau t u v x)) := by
    simp only [lam, hg_succ]; field_simp; /-> ⊢ hg (2 * p) (2 * p) p P m x * (u + -(t * x)) * gau t u v x = gau t u v x * (hg (2 * p) (2 * p) p P m x * (u - t * P) - t * (hg (2 * p) (2 * p) p P m x * (x - P) - ↑m * hg (2 * p) (2 * p) p P (m - 1) x + ↑m * hg (2 * p) (2 * p) p P (m - 1) x)) -/ ring
  simp only [f] at e
  --> e : … = ∫ (x : ℝ), 2 * (u - t * P) * (lam p P m x * gau t u v x) - (t / p * (lam p P (m + 1) x * gau t u v x) + 2 * t * ↑m * (lam p P (m - 1) x * gau t u v x))
  rw [integral_sub ((i _).const_mul _) (((i _).const_mul _).fun_add ((i _).const_mul _)), integral_add ((i _).const_mul _) ((i _).const_mul _)] at e
  --> e : … = (∫ (a : ℝ), 2 * (u - t * P) * (hg (2 * p) (2 * p) p P m a * gau t u v a)) - ((∫ (a : ℝ), t / p * (hg (2 * p) (2 * p) p P (m + 1) a * gau t u v a)) + ∫ (a : ℝ), 2 * t * ↑m * (hg (2 * p) (2 * p) p P (m - 1) a * gau t u v a))
  simp only [integral_const_mul] at e
  --> e : … = (2 * (u - t * P) * ∫ (a : ℝ), hg (2 * p) (2 * p) p P m a * gau t u v a) - ((t / p * ∫ (a : ℝ), hg (2 * p) (2 * p) p P (m + 1) a * gau t u v a) + 2 * t * ↑m * ∫ (a : ℝ), hg (2 * p) (2 * p) p P (m - 1) a * gau t u v a)
  rw [ih m (by omega), ih (m - 1) (by omega)] at e
  --> e : … = 2 * (u - t * P) * (gbase p P t u v * herm (2 * p / (p + t) * (u - t * P)) (2 * p / (p + t) * t) m) - (… + 2 * t * ↑m * (gbase p P t u v * herm (2 * p / (p + t) * (u - t * P)) (2 * p / (p + t) * t) (m - 1)))
  rw [herm_succ]
  --> ⊢ … = gbase p P t u v * (2 * p / (p + t) * (u - t * P) * herm (2 * p / (p + t) * (u - t * P)) (2 * p / (p + t) * t) m - ↑m * (2 * p / (p + t) * t) * herm (2 * p / (p + t) * (u - t * P)) (2 * p / (p + t) * t) (m - 1))
  generalize herm _ _ m = a at *; generalize herm _ _ (m - 1) = b at *
  --> a b : ℝ;  e : … = 2 * (u - t * P) * (gbase p P t u v * a) - (… + 2 * t * ↑m * (gbase p P t u v * b))
  --> ⊢ … = gbase p P t u v * (2 * p / (p + t) * (u - t * P) * a - ↑m * (2 * p / (p + t) * t) * b)
  simp only [lam] at e ⊢; generalize (∫ x, hg _ _ _ _ _ x * _) = I at *
  --> I : ℝ
  --> e : I = 2 * (u - t * P) * (gbase p P t u v * a) - (t / p * I + 2 * t * ↑m * (gbase p P t u v * b))
  --> ⊢ I = gbase p P t u v * (2 * p / (p + t) * (u - t * P) * a - ↑m * (2 * p / (p + t) * t) * b)
  field_simp at e ⊢; /-> e : I * p = 2 * (u - t * P) * gbase p P t u v * a * p - t * (I + 2 * gbase p P t u v * p * ↑m * b)  ⊢ I * (p + t) = 2 * gbase p P t u v * p * ((u - t * P) * a - t * ↑m * b) -/ linarith

lemma lam_lam {p t} (P Q) (h : 0 < p + t) (n m) :
    ∫ x, lam p P m x * lam t Q n x = (-1) ^ n * ∫ x, lam p P (m + n) x * gau t (t * Q) (t * Q * Q) x := by
  induction n generalizing m with
  --> ⊢ ∫ (x : ℝ), lam p P m x * lam t Q 0 x = (-1) ^ 0 * ∫ (x : ℝ), lam p P (m + 0) x * gau t (t * Q) (t * Q * Q) x
  | zero => simp only [pow_zero, one_mul]; congr! 3; simp only [lam, hg, herm, gau, one_mul]; congr 1; /-> ⊢ -t * (x✝ - Q) ^ 2 = -t * x✝ ^ 2 + 2 * (t * Q) * x✝ - t * Q * Q -/ ring
  | succ n ih =>
    --> ih : ∀ (m : ℕ), ∫ (x : ℝ), lam p P m x * lam t Q n x = (-1) ^ n * ∫ (x : ℝ), lam p P (m + n) x * gau t (t * Q) (t * Q * Q) x
    --> ⊢ ∫ (x : ℝ), lam p P m x * lam t Q (n + 1) x = (-1) ^ (n + 1) * ∫ (x : ℝ), lam p P (m + (n + 1)) x * gau t (t * Q) (t * Q * Q) x
    have := lam_parts P m h (pg_hg (2 * t) (2 * t) t Q n) ((pg_hg (2 * t) (2 * t) t Q (n + 1)).lin (-1) 0) fun x => (lam_deriv ..).congr_deriv (by simp)
    --> this : ∫ (x : ℝ), lam p P (m + 1) x * hg (2 * t) (2 * t) t Q n x = ∫ (x : ℝ), lam p P m x * ((-1 + 0 * x) * hg (2 * t) (2 * t) t Q (n + 1) x)
    rw [ih] at this; simp only [zero_mul, add_zero, neg_mul, one_mul, mul_neg, integral_neg] at this
    --> this : (-1) ^ n * ∫ (x : ℝ), lam p P (m + 1 + n) x * gau t (t * Q) (t * Q * Q) x = -∫ (a : ℝ), lam p P m a * hg (2 * t) (2 * t) t Q (n + 1) a
    rw [show m + (n + 1) = m + 1 + n by omega]; /-> ⊢ … = (-1) ^ (n + 1) * ∫ (x : ℝ), lam p P (m + 1 + n) x * gau t (t * Q) (t * Q * Q) x -/ linear_combination this

/-- A finite combination of derivatives of a Gaussian. -/
def dens (p P : ℝ) (N : ℕ) (E : ℕ → ℝ) (x : ℝ) : ℝ := ∑ m ∈ range N, E m * lam p P m x

lemma dens_mul {p t} (P N E) {G} (a : PG t G) (h : 0 < p + t) :
    ∫ x, dens p P N E x * G x = ∑ m ∈ range N, E m * ∫ x, lam p P m x * G x := by
  simp only [dens, sum_mul, mul_assoc, ← integral_const_mul]
  --> ⊢ ∫ (x : ℝ), ∑ x_1 ∈ range N, E x_1 * (lam p P x_1 x * G x) = ∑ x ∈ range N, ∫ (a : ℝ), E x * (lam p P x a * G a)
  exact integral_finset_sum _ fun m _ => (((pg_hg ..).mul a).int h).const_mul _

lemma dens_gau {p t} (P u v N E) (hp : 0 < p) (h : 0 < p + t) : ∫ x, dens p P N E x * gau t u v x =
    gbase p P t u v * ∑ m ∈ range N, E m * herm (2 * p / (p + t) * (u - t * P)) (2 * p / (p + t) * t) m := by
  rw [dens_mul P N E (pg_gau ..) h, mul_sum]; congr! 1; rw [lam_gau _ _ _ hp h]; /-> a✝ : x✝ ∈ range N  ⊢ E x✝ * (gbase p P t u v * herm (2 * p / (p + t) * (u - t * P)) (2 * p / (p + t) * t) x✝) = gbase p P t u v * (E x✝ * herm (2 * p / (p + t) * (u - t * P)) (2 * p / (p + t) * t) x✝) -/ ring

lemma dens_dens {p q t} (P Q N M E F) (hp : 0 < p) (hq : 0 < q) (ht : 0 ≤ t) {s} (hs : s = q * t / (q + t)) :
    ∫ x, dens p P N E x * ∫ y, dens q Q M F y * Real.exp (-t * (x - y) ^ 2) =
    Real.sqrt (Real.pi / (q + t)) * gbase p P s (s * Q) (s * Q * Q) * ∑ n ∈ range M, (-1) ^ n * F n *
      ∑ m ∈ range N, E m * herm (2 * p / (p + s) * (s * Q - s * P)) (2 * p / (p + s) * s) (n + m) := by
  have h : 0 < p + s := by rw [hs]; /-> ⊢ 0 < p + q * t / (q + t) -/ positivity
  have e x : ∫ y, dens q Q M F y * Real.exp (-t * (x - y) ^ 2) = ∑ n ∈ range M, F n * Real.sqrt (Real.pi / (q + t)) * lam s Q n x := by
    have g y : Real.exp (-t * (x - y) ^ 2) = gau t (t * x) (t * x ^ 2) y := by rw [gau]; congr 1; /-> ⊢ -t * (x - y) ^ 2 = -t * y ^ 2 + 2 * (t * x) * y - t * x ^ 2 -/ ring
    simp only [g]; rw [dens_gau _ _ _ _ _ hq (by positivity), mul_sum]; congr! 1
    --> a✝ : x✝ ∈ range M
    --> ⊢ gbase q Q t (t * x) (t * x ^ 2) * (F x✝ * herm (2 * q / (q + t) * (t * x - t * Q)) (2 * q / (q + t) * t) x✝) = F x✝ * √(Real.pi / (q + t)) * lam s Q x✝ x
    have : q + t ≠ 0 := by positivity
    rw [show 2 * q / (q + t) * (t * x - t * Q) = 2 * s * (x - Q) by rw [hs]; ring, show 2 * q / (q + t) * t = 2 * s by rw [hs]; ring, gbase,
      show (t * x - t * Q) ^ 2 / (q + t) + (2 * (t * x) - t * Q) * Q - t * x ^ 2 = -s * (x - Q) ^ 2 by rw [hs]; field_simp; ring, lam, hg]; /-> ⊢ √(Real.pi / (q + t)) * Real.exp (-s * (x - Q) ^ 2) * (F x✝ * herm (2 * s * (x - Q)) (2 * s) x✝) = F x✝ * √(Real.pi / (q + t)) * (herm (2 * s * (x - Q)) (2 * s) x✝ * Real.exp (-s * (x - Q) ^ 2)) -/ ring
  simp only [e, mul_sum, mul_left_comm (dens _ _ _ _ _)]
  --> ⊢ ∫ (x : ℝ), ∑ x_1 ∈ range M, F x_1 * √(Real.pi / (q + t)) * (dens p P N E x * lam s Q x_1 x) = ∑ x ∈ range M, ∑ i ∈ range N, … * ((-1) ^ x * F x * (E i * herm (2 * p / (p + s) * (s * Q - s * P)) (2 * p / (p + s) * s) (x + i)))
  rw [integral_finset_sum]
  --> ⊢ ∑ i ∈ range M, ∫ (a : ℝ), F i * √(Real.pi / (q + t)) * (dens p P N E a * lam s Q i a) = …
  · congr! 1 with n; rw [integral_const_mul, dens_mul _ _ _ (pg_hg ..) h, mul_sum]; congr! 1 with m
    --> n : ℕ;  a✝¹ : n ∈ range M;  m : ℕ;  a✝ : m ∈ range N
    --> ⊢ F n * √(Real.pi / (q + t)) * (E m * ∫ (x : ℝ), lam p P m x * hg (2 * s) (2 * s) s Q n x) = … * ((-1) ^ n * F n * (E m * herm (2 * p / (p + s) * (s * Q - s * P)) (2 * p / (p + s) * s) (n + m)))
    rw [lam_lam _ _ h, lam_gau _ _ _ hp h, add_comm m n]; /-> ⊢ F n * √(Real.pi / (q + t)) * (E m * ((-1) ^ n * (gbase p P s (s * Q) (s * Q * Q) * …))) = √(Real.pi / (q + t)) * gbase p P s (s * Q) (s * Q * Q) * ((-1) ^ n * F n * (E m * herm (2 * p / (p + s) * (s * Q - s * P)) (2 * p / (p + s) * s) (n + m))) -/ ring
  --> ⊢ ∀ i ∈ range M, Integrable (fun x => F i * √(Real.pi / (q + t)) * (dens p P N E x * lam s Q i x)) volume
  · intro n _; apply Integrable.const_mul; simp only [dens, sum_mul, mul_assoc]
    --> n : ℕ;  a✝ : n ∈ range M
    --> ⊢ Integrable (fun x => ∑ x_1 ∈ range N, E x_1 * (lam p P x_1 x * lam s Q n x)) volume
    exact integrable_finset_sum _ fun m _ => (((pg_hg ..).mul (pg_hg ..)).int h).const_mul _

lemma dens_ext {p P N M E} (h : ∀ m, N ≤ m → E m = 0) (k : N ≤ M) (x) : dens p P N E x = dens p P M E x :=
  sum_subset (range_mono k) fun m _ hm => by simp [h m (by simpa using hm)]

lemma dens_step {p} (P N E) (hp : 0 < p) (h : ∀ m, N ≤ m → E m = 0) (A x) : (x - A) * dens p P N E x =
    dens p P (N + 1) (fun m => (if m = 0 then 0 else E (m - 1)) / (2 * p) + (P - A) * E m + (m + 1) * E (m + 1)) x := by
  have a : ∑ m ∈ range (N + 1), (m + 1 : ℝ) * E (m + 1) * lam p P m x = ∑ m ∈ range N, m * E m * lam p P (m - 1) x := by
    have := sum_range_succ' (fun m : ℕ => m * E m * lam p P (m - 1) x) (N + 1)
    --> this : ∑ k ∈ range (N + 1 + 1), ↑k * E k * lam p P (k - 1) x = ∑ k ∈ range (N + 1), ↑(k + 1) * E (k + 1) * lam p P (k + 1 - 1) x + ↑0 * E 0 * lam p P (0 - 1) x
    rw [sum_range_succ, sum_range_succ] at this; /-> this : ∑ x_1 ∈ range N, ↑x_1 * E x_1 * lam p P (x_1 - 1) x + ↑N * E N * lam p P (N - 1) x + ↑(N + 1) * E (N + 1) * lam p P (N + 1 - 1) x = … -/ simpa [h] using this.symm
  simp only [dens, add_mul _ _ (lam p P _ x), sum_add_distrib, a]
  --> ⊢ (x - A) * ∑ m ∈ range N, E m * lam p P m x = ∑ x_1 ∈ range (N + 1), (if x_1 = 0 then 0 else E (x_1 - 1)) / (2 * p) * lam p P x_1 x + ∑ x_1 ∈ range (N + 1), (P - A) * E x_1 * lam p P x_1 x + ∑ m ∈ range N, ↑m * E m * lam p P (m - 1) x
  rw [sum_range_succ', sum_range_succ]; simp only [h N le_rfl, if_true, zero_div, zero_mul, mul_zero, add_zero, ← sum_add_distrib, mul_sum]
  --> ⊢ ∑ i ∈ range N, (x - A) * (E i * lam p P i x) = ∑ x_1 ∈ range N, ((if x_1 + 1 = 0 then 0 else E (x_1 + 1 - 1)) / (2 * p) * lam p P (x_1 + 1) x + (P - A) * E x_1 * lam p P x_1 x + ↑x_1 * E x_1 * lam p P (x_1 - 1) x)
  congr! 1; simp [lam, hg_succ]; field_simp; /-> a✝ : x✝ ∈ range N  ⊢ (x - A) * E x✝ * hg (2 * p) (2 * p) p P x✝ x = E x✝ * (hg (2 * p) (2 * p) p P x✝ x * (x - P) - ↑x✝ * hg (2 * p) (2 * p) p P (x✝ - 1) x + hg (2 * p) (2 * p) p P x✝ x * (P - A) + ↑x✝ * hg (2 * p) (2 * p) p P (x✝ - 1) x) -/ ring
end

section
/-! ### Inner products and Parseval frames -/
section
variable {α ι κ : Type} [MeasureSpace α] {f g h : α → ℝ}

def ip (f g : α → ℝ) : ℝ := ∫ x, f x * g x
@[fun_prop] def L2 (f : α → ℝ) : Prop := MemLp f 2 volume

lemma L2.int (a : L2 f) (b : L2 g) : Integrable fun x => f x * g x := MemLp.integrable_mul a b
@[fun_prop] lemma L2.add (a : L2 f) (b : L2 g) : L2 fun x => f x + g x := MemLp.add a b
@[fun_prop] lemma L2.sub (a : L2 f) (b : L2 g) : L2 fun x => f x - g x := MemLp.sub a b
@[fun_prop] lemma L2.cm (a : L2 f) (c : ℝ) : L2 fun x => c * f x := MemLp.const_mul a c
@[fun_prop] lemma L2.sum {F : ι → α → ℝ} (s : Finset ι) (a : ∀ i, L2 (F i)) : L2 fun x => ∑ i ∈ s, F i x := memLp_finset_sum _ fun i _ => a i

lemma ip_comm (f g : α → ℝ) : ip f g = ip g f := by simp only [ip, mul_comm]
lemma ip_nonneg (f : α → ℝ) : 0 ≤ ip f f := integral_nonneg fun _ => mul_self_nonneg _
lemma ip_add (a : L2 f) (b : L2 g) (c : L2 h) : ip (fun x => f x + g x) h = ip f h + ip g h := by
  simp only [ip, add_mul]; exact integral_add (a.int c) (b.int c)
lemma ip_sub (a : L2 f) (b : L2 g) (c : L2 h) : ip (fun x => f x - g x) h = ip f h - ip g h := by
  simp only [ip, sub_mul]; exact integral_sub (a.int c) (b.int c)
lemma ip_cm (c : ℝ) (f g : α → ℝ) : ip (fun x => c * f x) g = c * ip f g := by simp only [ip, mul_assoc, integral_const_mul]
lemma ip_add' (a : L2 f) (b : L2 g) (c : L2 h) : ip h (fun x => f x + g x) = ip h f + ip h g := by simp only [ip_comm h, ip_add a b c]
lemma ip_sub' (a : L2 f) (b : L2 g) (c : L2 h) : ip h (fun x => f x - g x) = ip h f - ip h g := by simp only [ip_comm h, ip_sub a b c]
lemma ip_cm' (c : ℝ) (f g : α → ℝ) : ip g (fun x => c * f x) = c * ip g f := by simp only [ip_comm g, ip_cm]
lemma ip_sum {F : ι → α → ℝ} (s : Finset ι) (a : ∀ i, L2 (F i)) (b : L2 g) : ip (fun x => ∑ i ∈ s, F i x) g = ∑ i ∈ s, ip (F i) g := by
  simp only [ip, sum_mul]; /-> ⊢ ∫ (x : α), ∑ i ∈ s, F i x * g x = ∑ i ∈ s, ∫ (x : α), F i x * g x -/ exact integral_finset_sum _ fun i _ => (a i).int b
lemma ip_sum' {F : ι → α → ℝ} (s : Finset ι) (a : ∀ i, L2 (F i)) (b : L2 g) : ip g (fun x => ∑ i ∈ s, F i x) = ∑ i ∈ s, ip g (F i) := by
  simp only [ip_comm g, ip_sum s a b]

/-- A linear combination. -/
def lc (n : ℕ) (c : ℕ → ℝ) (F : ℕ → α → ℝ) (x : α) : ℝ := ∑ i ∈ range n, c i * F i x
@[fun_prop] lemma L2.lc {F : ℕ → α → ℝ} (n c) (a : ∀ i, L2 (F i)) : L2 (lc n c F) := L2.sum _ fun i => (a i).cm _
lemma ip_lc {F : ℕ → α → ℝ} (n c) (a : ∀ i, L2 (F i)) (b : L2 g) : ip (lc n c F) g = ∑ i ∈ range n, c i * ip (F i) g :=
  (ip_sum _ (fun i => (a i).cm _) b).trans (by simp only [ip_cm])
lemma ip_lc' {F : ℕ → α → ℝ} (n c) (a : ∀ i, L2 (F i)) (b : L2 g) : ip g (lc n c F) = ∑ i ∈ range n, c i * ip g (F i) := by
  simp only [ip_comm g, ip_lc n c a b]

lemma inner_ip (u : Lp ℝ 2 (volume : Measure α)) (b : L2 g) : inner ℝ u (MemLp.toLp g b) = ip u g := by
  rw [MeasureTheory.L2.inner_def]; apply integral_congr_ae
  --> ⊢ (fun a => inner ℝ (↑↑u a) (↑↑(MemLp.toLp g b) a)) =ᵐ[volume] fun a => ↑↑u a * g a
  filter_upwards [MemLp.coeFn_toLp b] with x hx; /-> x : α;  hx : ↑↑(MemLp.toLp g b) x = g x  ⊢ inner ℝ (↑↑u x) (↑↑(MemLp.toLp g b) x) = ↑↑u x * g x -/ simp [hx, mul_comm]
lemma inner_ip2 (a : L2 f) (b : L2 g) : inner ℝ (MemLp.toLp f a) (MemLp.toLp g b) = ip f g := by
  rw [inner_ip _ b]; apply integral_congr_ae; filter_upwards [MemLp.coeFn_toLp a] with x hx; simp [hx]
lemma ip_sq_le (a : L2 f) (b : L2 g) : ip f g ^ 2 ≤ ip f f * ip g g := by
  rw [← inner_ip2 a b, ← inner_ip2 a a, ← inner_ip2 b b, sq]; exact real_inner_mul_inner_self_le _ _

def Frame (e : ι → α → ℝ) : Prop := (∀ a, L2 (e a)) ∧ ∀ f, L2 f → HasSum (fun a => ip (e a) f ^ 2) (ip f f)

lemma Frame.polar {e : ι → α → ℝ} (F : Frame e) (a : L2 f) (b : L2 g) : HasSum (fun i => ip (e i) f * ip (e i) g) (ip f g) := by
  have := (((F.2 _ (a.add b)).sub (F.2 _ a)).sub (F.2 _ b)).div_const 2
  --> this : HasSum (fun i => ((ip (e i) fun x => f x + g x) ^ 2 - ip (e i) f ^ 2 - ip (e i) g ^ 2) / 2) (((ip (fun x => f x + g x) fun x => f x + g x) - ip f f - ip g g) / 2)
  simp only [ip_add' a b (F.1 _), ip_add a b (a.add b), ip_add' a b a, ip_add' a b b, ip_comm g f] at this
  --> this : HasSum (fun i => ((ip (e i) f + ip (e i) g) ^ 2 - ip (e i) f ^ 2 - ip (e i) g ^ 2) / 2) ((ip f f + ip f g + (ip f g + ip g g) - ip f f - ip g g) / 2)
  rw [show ip f g = (ip f f + ip f g + (ip f g + ip g g) - ip f f - ip g g) / 2 by ring]
  --> ⊢ HasSum (fun i => ip (e i) f * ip (e i) g) ((ip f f + ip f g + (ip f g + ip g g) - ip f f - ip g g) / 2)
  exact this.congr_fun fun i => by ring

lemma frame_of_complete [DecidableEq ι] {e : ι → α → ℝ} (l : ∀ a, L2 (e a)) (o : ∀ a b, ip (e a) (e b) = if a = b then 1 else 0)
    (c : ∀ f, L2 f → (∀ a, ip (e a) f = 0) → f =ᵐ[volume] 0) : Frame e := by
  have on : Orthonormal ℝ fun a => MemLp.toLp (e a) (l a) := orthonormal_iff_ite.2 fun a b => by rw [inner_ip2 (l a) (l b), o]
  refine ⟨l, fun f hf => ?_⟩
  --> f : α → ℝ;  hf : L2 f  ⊢ HasSum (fun a => ip (e a) f ^ 2) (ip f f)
  have := (HilbertBasis.mkOfOrthogonalEqBot on (by
    --> ⊢ (Submodule.span ℝ (Set.range fun a => MemLp.toLp (e a) ⋯))ᗮ = ⊥
    rw [Submodule.eq_bot_iff]; intro u hu
    --> u : ↥(Lp ℝ 2 volume);  hu : u ∈ (Submodule.span ℝ (Set.range fun a => MemLp.toLp (e a) ⋯))ᗮ  ⊢ u = 0
    refine Lp.eq_zero_iff_ae_eq_zero.2 (c _ (Lp.memLp u) fun a => ?_)
    --> a : ι  ⊢ ip (e a) ↑↑u = 0
    rw [ip_comm, ← inner_ip _ (l a), real_inner_comm]; exact hu _ (Submodule.subset_span ⟨a, rfl⟩))).hasSum_inner_mul_inner (MemLp.toLp f hf) (MemLp.toLp f hf)
  --> this : HasSum (fun i => inner ℝ (MemLp.toLp f hf) ((HilbertBasis.mkOfOrthogonalEqBot on ⋯) i) * inner ℝ ((HilbertBasis.mkOfOrthogonalEqBot on ⋯) i) (MemLp.toLp f hf)) (inner ℝ (MemLp.toLp f hf) (MemLp.toLp f hf))
  rw [inner_ip2 hf hf, HilbertBasis.coe_mkOfOrthogonalEqBot] at this
  --> this : HasSum (fun i => inner ℝ (MemLp.toLp f hf) (MemLp.toLp (e i) ⋯) * inner ℝ (MemLp.toLp (e i) ⋯) (MemLp.toLp f hf)) (ip f f)
  exact this.congr_fun fun a => by rw [inner_ip2 hf (l a), inner_ip2 (l a) hf, ip_comm f, sq]

open scoped MatrixOrder in
/-- Functions whose Gram matrix is at most the identity are part of a Parseval frame. -/
lemma frame_extend {n : ℕ} (g : Fin n → EuclideanSpace ℝ (Fin 3) → ℝ) (l : ∀ p, L2 (g p))
    (h : ∀ y : Fin n → ℝ, 0 ≤ ∑ p, ∑ q, y p * ((if p = q then 1 else 0) - ip (g p) (g q)) * y q) :
    ∃ (ι : Type) (_ : Countable ι) (e : ι → _ → ℝ) (m : Fin n → ι), m.Injective ∧ Frame e ∧ ∀ p, e (m p) = g p := by
  classical
  have P : (Matrix.of fun p q => (if p = q then 1 else 0) - ip (g p) (g q)).PosSemidef := by
    refine .of_dotProduct_mulVec_nonneg ?_ fun y => ?_
    --> ⊢ (Matrix.of fun p q => (if p = q then 1 else 0) - ip (g p) (g q)).IsHermitian
    · ext p q; /-> p q : Fin n  ⊢ ….conjTranspose p q = Matrix.of (fun p q => (if p = q then 1 else 0) - ip (g p) (g q)) p q -/ simp [ip_comm (g p), eq_comm]
    --> y : Fin n → ℝ
    --> ⊢ 0 ≤ star y ⬝ᵥ (Matrix.of fun p q => (if p = q then 1 else 0) - ip (g p) (g q)).mulVec y
    · simpa only [dotProduct, Matrix.mulVec, mul_sum, mul_assoc, star_trivial, Matrix.of_apply] using h y
  obtain ⟨W, hW⟩ := CStarAlgebra.nonneg_iff_eq_star_mul_self.1 P.nonneg
  --> W : Matrix (Fin n) (Fin n) ℝ
  --> hW : (Matrix.of fun p q => (if p = q then 1 else 0) - ip (g p) (g q)) = star W * W
  let H := WithLp 2 (Lp ℝ 2 (volume : Measure (EuclideanSpace ℝ (Fin 3))) × EuclideanSpace ℝ (Fin n))
  let v p : H := .toLp 2 (MemLp.toLp _ (l p), .toLp 2 fun k => W k p)
  have on : Orthonormal ℝ v := orthonormal_iff_ite.2 fun p q => by
    --> p q : Fin n  ⊢ inner ℝ (v p) (v q) = if p = q then 1 else 0
    have := congr_fun₂ hW p q
    --> this : Matrix.of (fun p q => (if p = q then 1 else 0) - ip (g p) (g q)) p q = (star W * W) p q
    simp only [Matrix.of_apply, Matrix.mul_apply, Matrix.star_apply, star_trivial] at this
    --> this : (if p = q then 1 else 0) - ip (g p) (g q) = ∑ x, W x p * W x q
    change inner ℝ (MemLp.toLp _ (l p)) (MemLp.toLp _ (l q)) + ∑ k, W k q * W k p = _
    --> ⊢ inner ℝ (MemLp.toLp (g p) ⋯) (MemLp.toLp (g q) ⋯) + ∑ k, W k q * W k p = if p = q then 1 else 0
    simp only [inner_ip2 (l p) (l q), mul_comm (W _ q)]; /-> ⊢ ip (g p) (g q) + ∑ x, W x p * W x q = if p = q then 1 else 0 -/ linarith
  obtain ⟨w, b, hw, hb⟩ := on.toSubtypeRange.exists_hilbertBasis_extension
  --> w : Set H;  b : HilbertBasis ↑w ℝ H;  hw : Set.range v ⊆ w;  hb : ⇑b = Subtype.val
  let m p : w := ⟨v p, hw ⟨p, rfl⟩⟩
  have inj : m.Injective := fun p q e => on.linearIndependent.injective (congr_arg Subtype.val e)
  have : Fact ((2 : ENNReal) ≠ ⊤) := ⟨by simp⟩
  have cnt : Countable w := by
    refine Pairwise.countable_of_isOpen_disjoint (s := fun i => Metric.ball (b i) (1 / 2)) (fun i j ne => Metric.ball_disjoint_ball ?_) (fun _ => Metric.isOpen_ball) fun _ => by simp
    --> i j : ↑w;  ne : i ≠ j  ⊢ 1 / 2 + 1 / 2 ≤ dist (b i) (b j)
    have := norm_sub_sq_real (b i) (b j)
    --> this : ‖b i - b j‖ ^ 2 = ‖b i‖ ^ 2 - 2 * inner ℝ (b i) (b j) + ‖b j‖ ^ 2
    rw [b.orthonormal.1, b.orthonormal.1, b.orthonormal.2 ne] at this; rw [dist_eq_norm]; /-> this : ‖b i - b j‖ ^ 2 = 1 ^ 2 - 2 * 0 + 1 ^ 2  ⊢ 1 / 2 + 1 / 2 ≤ ‖b i - b j‖ -/ nlinarith [norm_nonneg (b i - b j)]
  let e := Function.extend m g fun a => ⇑(a.1.fst)
  have he a : L2 (e a) ∧ ∀ f (hf : L2 f), ip (e a) f = inner ℝ a.1.fst (MemLp.toLp f hf) := by
    by_cases ha : ∃ p, m p = a
    --> ha : ∃ p, m p = a
    · obtain ⟨p, rfl⟩ := ha; simp only [e, inj.extend_apply]; /-> p : Fin n  ⊢ L2 (g p) ∧ ∀ (f : EuclideanSpace ℝ (Fin 3) → ℝ) (hf : L2 f), ip (g p) f = inner ℝ (WithLp.fst ↑(m p)) (MemLp.toLp f hf) -/ exact ⟨l p, fun f hf => (inner_ip2 (l p) hf).symm⟩
    --> ha : ¬∃ p, m p = a
    · simp only [e, Function.extend_apply' _ _ _ ha]; /-> ⊢ L2 ↑↑(WithLp.fst ↑a) ∧ ∀ (f : EuclideanSpace ℝ (Fin 3) → ℝ) (hf : L2 f), ip (↑↑(WithLp.fst ↑a)) f = … -/ exact ⟨Lp.memLp _, fun f hf => (inner_ip _ hf).symm⟩
  refine ⟨w, cnt, e, m, inj, ⟨fun a => (he a).1, fun f hf => ?_⟩, fun p => inj.extend_apply ..⟩
  --> f : EuclideanSpace ℝ (Fin 3) → ℝ;  hf : L2 f  ⊢ HasSum (fun a => ip (e a) f ^ 2) (ip f f)
  have k (x : H) : inner ℝ x (.toLp 2 (MemLp.toLp f hf, 0)) = inner ℝ x.fst (MemLp.toLp f hf) := by
    change inner ℝ x.fst _ + inner ℝ x.snd 0 = _; /-> ⊢ inner ℝ (WithLp.fst x) ….fst + inner ℝ (WithLp.snd x) 0 = … -/ simp
  have := b.hasSum_inner_mul_inner (.toLp 2 (MemLp.toLp f hf, 0)) (.toLp 2 (MemLp.toLp f hf, 0))
  --> this : HasSum (fun i => inner ℝ (WithLp.toLp 2 (MemLp.toLp f hf, 0)) (b i) * inner ℝ (b i) (WithLp.toLp 2 (MemLp.toLp f hf, 0))) (inner ℝ (WithLp.toLp 2 (MemLp.toLp f hf, 0)) (WithLp.toLp 2 (MemLp.toLp f hf, 0)))
  rw [k] at this; rw [← inner_ip2 hf hf]
  --> this : HasSum … (inner ℝ ….fst (MemLp.toLp f hf))
  --> ⊢ HasSum (fun a => ip (e a) f ^ 2) (inner ℝ (MemLp.toLp f hf) (MemLp.toLp f hf))
  exact this.congr_fun fun a => by rw [real_inner_comm (b a), k, (he a).2 f hf, hb, sq]

variable [SigmaFinite (volume : Measure α)] {n : ℕ}

lemma mp_cons : ∃ T : α × (Fin n → α) ≃ᵐ (Fin (n + 1) → α), MeasurePreserving T (volume.prod volume) volume ∧ ∀ p, T p = Fin.cons p.1 p.2 :=
  ⟨_, (volume_preserving_piFinSuccAbove (fun _ => α) 0).symm, fun p => by simp [Fin.consEquiv]⟩

lemma int_cons {F : (Fin (n + 1) → α) → ℝ} (h : Integrable F) :
    Integrable (fun p : α × (Fin n → α) => F (Fin.cons p.1 p.2)) (volume.prod volume) ∧
    Integrable (fun z => ∫ x, F (Fin.cons x z)) ∧ ∫ x, F x = ∫ z, ∫ x, F (Fin.cons x z) := by
  obtain ⟨T, m, e⟩ := mp_cons (α := α) (n := n)
  --> T : α × (Fin n → α) ≃ᵐ (Fin (n + 1) → α);  m : MeasurePreserving (⇑T) (volume.prod volume) volume
  --> e : ∀ (p : α × (Fin n → α)), T p = Fin.cons p.1 p.2
  have i : Integrable (fun p : α × (Fin n → α) => F (Fin.cons p.1 p.2)) (volume.prod volume) := by
    simp only [← e]; /-> ⊢ Integrable (fun p => F (T p)) (volume.prod volume) -/ exact m.integrable_comp_of_integrable h
  refine ⟨i, i.integral_prod_right, ?_⟩
  --> ⊢ ∫ (x : Fin (n + 1) → α), F x = ∫ (z : Fin n → α) (x : α), F (Fin.cons x z)
  rw [← m.integral_comp']; simp only [e]; /-> ⊢ ∫ (x : α × (Fin n → α)), F (Fin.cons x.1 x.2) ∂volume.prod volume = … -/ exact integral_prod_symm _ i

/-- Integrates the first particle against `f`. -/
def ann (f : α → ℝ) (F : (Fin (n + 1) → α) → ℝ) (z : Fin n → α) : ℝ := ip f fun x => F (Fin.cons x z)

lemma L2.cons {F : (Fin (n + 1) → α) → ℝ} (b : L2 F) : MemLp (fun p : α × (Fin n → α) => F (Fin.cons p.1 p.2)) 2 (volume.prod volume) := by
  obtain ⟨T, m, e⟩ := mp_cons (α := α) (n := n); simp only [← e]; /-> T : α × (Fin n → α) ≃ᵐ (Fin (n + 1) → α);  m : MeasurePreserving (⇑T) (volume.prod volume) volume;  e : ∀ (p : α × (Fin n → α)), T p = Fin.cons p.1 p.2  ⊢ MemLp (fun p => F (T p)) 2 (volume.prod volume) -/ exact MemLp.comp_measurePreserving b m

lemma L2.slice {F : (Fin (n + 1) → α) → ℝ} (b : L2 F) : ∀ᵐ z, L2 fun x => F (Fin.cons x z) := by
  filter_upwards [b.cons.integrable_sq.prod_left_ae, b.cons.1.prodMk_right] with z h1 h2
  exact (memLp_two_iff_integrable_sq h2).2 h1

lemma L2.ann {F : (Fin (n + 1) → α) → ℝ} (a : L2 f) (b : L2 F) : L2 (ann f F) := by
  have m : AEStronglyMeasurable (LB.ann f F) := ((a.1.comp_fst.mul b.cons.1).prod_swap).integral_prod_right'
  refine (memLp_two_iff_integrable_sq m).2 (((int_cons (b.int b)).2.1.const_mul (ip f f)).mono' (m.pow 2) ?_)
  --> ⊢ ∀ᵐ (a : Fin n → α), ‖LB.ann f F a ^ 2‖ ≤ ip f f * ∫ (x : α), F (Fin.cons x a) * F (Fin.cons x a)
  filter_upwards [b.slice] with z hz
  --> z : Fin n → α;  hz : L2 fun x => F (Fin.cons x z)
  --> ⊢ ‖LB.ann f F z ^ 2‖ ≤ ip f f * ∫ (x : α), F (Fin.cons x z) * F (Fin.cons x z)
  rw [Real.norm_of_nonneg (sq_nonneg _)]; /-> ⊢ LB.ann f F z ^ 2 ≤ ip f f * ∫ (x : α), F (Fin.cons x z) * F (Fin.cons x z) -/ exact ip_sq_le a hz

lemma L2.tens {β : Type} [MeasureSpace β] [SigmaFinite (volume : Measure β)] {g : β → ℝ} (a : L2 f) (b : L2 g) : L2 fun p : α × β => f p.1 * g p.2 :=
  (memLp_two_iff_integrable_sq (a.1.comp_fst.mul b.1.comp_snd)).2 (by simpa only [Pi.mul_apply, mul_pow] using (MemLp.integrable_sq a).mul_prod (MemLp.integrable_sq b))

def tp (e : Fin n → α → ℝ) (x : Fin n → α) : ℝ := ∏ i, e i (x i)

lemma L2.tp {e : Fin n → α → ℝ} (a : ∀ i, L2 (e i)) : L2 (tp e) := by
  refine (memLp_two_iff_integrable_sq (aestronglyMeasurable_fun_prod _ fun i _ =>
    (a i).1.comp_quasiMeasurePreserving (Measure.quasiMeasurePreserving_eval (fun _ => volume) i))).2 ?_
  --> ⊢ Integrable (fun x => (∏ i, (e i ∘ Function.eval i) x) ^ 2) (Measure.pi fun x => volume)
  simp only [← prod_pow]; /-> ⊢ Integrable (fun x => ∏ x_1, (e x_1 ∘ Function.eval x_1) x ^ 2) (Measure.pi fun x => volume) -/ exact Integrable.fintype_prod (f := fun i x => e i x ^ 2) fun i => MemLp.integrable_sq (a i)

lemma ip_tp {e : Fin (n + 1) → α → ℝ} {F} (a : ∀ i, L2 (e i)) (b : L2 F) : ip (tp e) F = ip (tp fun i : Fin n => e i.succ) (ann (e 0) F) := by
  rw [ip, (int_cons ((L2.tp a).int b)).2.2]; simp only [ip, ann, tp, Fin.prod_univ_succ, Fin.cons_zero, Fin.cons_succ, ← integral_const_mul]
  --> ⊢ ∫ (z : Fin n → α) (x : α), (e 0 x * ∏ x, e x.succ (z x)) * F (Fin.cons x z) = ∫ (x : Fin n → α) (a : α), (∏ x_1, e x_1.succ (x x_1)) * (e 0 a * F (Fin.cons a x))
  congr! 4; /-> x✝¹ : Fin n → α;  x✝ : α  ⊢ (e 0 x✝ * ∏ x, e x.succ (x✝¹ x)) * F (Fin.cons x✝ x✝¹) = (∏ x, e x.succ (x✝¹ x)) * (e 0 x✝ * F (Fin.cons x✝ x✝¹)) -/ ring

lemma Frame.pi [Countable ι] {e : Fin n → ι → α → ℝ} (F : ∀ i, Frame (e i)) : Frame fun a : Fin n → ι => tp fun i => e i (a i) := by
  refine ⟨fun a => L2.tp fun i => (F i).1 _, ?_⟩
  --> ⊢ ∀ (f : (Fin n → α) → ℝ), L2 f → HasSum (fun a => ip ((fun a => tp fun i => e i (a i)) a) f ^ 2) (ip f f)
  induction n with
  | zero =>
    --> e : Fin 0 → ι → α → ℝ;  F : ∀ (i : Fin 0), Frame (e i)
    --> ⊢ ∀ (f : (Fin 0 → α) → ℝ), L2 f → HasSum (fun a => ip ((fun a => tp fun i => e i (a i)) a) f ^ 2) (ip f f)
    intro f _; have := hasSum_fintype fun a : Fin 0 → ι => ip (tp fun i => e i (a i)) f ^ 2
    --> f : (Fin 0 → α) → ℝ;  a✝ : L2 f
    --> this : HasSum (fun a => ip (tp fun i => e i (a i)) f ^ 2) (∑ b, ip (tp fun i => e i (b i)) f ^ 2)
    simpa [ip, tp, Measure.volume_pi_eq_dirac (fun i : Fin 0 => (i.elim0 : α)), sq] using this
  | succ n ih =>
    --> ih : ∀ {e : Fin n → ι → α → ℝ}, (∀ (i : Fin n), Frame (e i)) → ∀ (f : (Fin n → α) → ℝ), L2 f → HasSum (fun a => ip ((fun a => tp fun i => e i (a i)) a) f ^ 2) (ip f f)
    --> e : Fin (n + 1) → ι → α → ℝ;  F : ∀ (i : Fin (n + 1)), Frame (e i)
    --> ⊢ ∀ (f : (Fin (n + 1) → α) → ℝ), L2 f → HasSum (fun a => ip ((fun a => tp fun i => e i (a i)) a) f ^ 2) (ip f f)
    intro f hf
    --> f : (Fin (n + 1) → α) → ℝ;  hf : L2 f
    have l a := ((F 0).1 a).ann hf
    --> l : ∀ (a : ι), L2 (ann (e 0 a) f)
    have s : ∀ᵐ z, HasSum (fun a => ann (e 0 a) f z * ann (e 0 a) f z) (∫ x, f (Fin.cons x z) * f (Fin.cons x z)) := by
      filter_upwards [hf.slice] with z hz; /-> z : Fin n → α;  hz : L2 fun x => f (Fin.cons x z) -/ exact ((F 0).2 _ hz).congr_fun fun a => (sq _).symm
    have h1 : HasSum (fun a => ip (ann (e 0 a) f) (ann (e 0 a) f)) (ip f f) := by
      rw [ip, (int_cons (hf.int hf)).2.2]
      --> ⊢ HasSum … (∫ (z : Fin n → α) (x : α), f (Fin.cons x z) * f (Fin.cons x z))
      exact hasSum_integral_of_dominated_convergence (fun a z => ann (e 0 a) f z * ann (e 0 a) f z) (fun a => ((l a).int (l a)).1)
        (fun a => .of_forall fun z => by simp) (s.mono fun _ h => h.summable) ((int_cons (hf.int hf)).2.1.congr (s.mono fun _ h => h.tsum_eq.symm)) s
    have h2 a := ih (fun i => F i.succ) _ (l a)
    --> h2 : ∀ (a : ι), HasSum (fun a_1 => ip ((fun a => tp fun i => e i.succ (a i)) a_1) (ann (e 0 a) f) ^ 2) (ip (ann (e 0 a) f) (ann (e 0 a) f))
    let G (p : ι × (Fin n → ι)) := ip (tp fun i => e i.succ (p.2 i)) (ann (e 0 p.1) f) ^ 2
    have h3 : Summable G := (summable_prod_of_nonneg fun _ => sq_nonneg _).2 ⟨fun a => (h2 a).summable, h1.summable.congr fun a => (h2 a).tsum_eq.symm⟩
    rw [h1.unique (h3.hasSum.prod_fiberwise h2), ← (Fin.consEquiv fun _ => ι).hasSum_iff]
    --> ⊢ HasSum (… ∘ ⇑(Fin.consEquiv fun x => ι)) (∑' (b : ι × (Fin n → ι)), G b)
    exact h3.hasSum.congr_fun fun p => by simp only [Function.comp]; rw [ip_tp (fun i => (F i).1 _) hf]; /-> p : ι × (Fin n → ι)  ⊢ ip (tp fun i => e i.succ ((Fin.consEquiv fun x => ι) p i.succ)) (ann (e 0 ((Fin.consEquiv fun x => ι) p 0)) f) ^ 2 = G p -/ simp [G]
end

/-! ### The Hermite functions are a basis -/

lemma ae_zero_of_moments {F : ℝ → ℝ} (i : ∀ t, Integrable fun x => Real.exp (t * x) * F x) (h : ∀ n : ℕ, ∫ x, x ^ n * F x = 0) : F =ᵐ[volume] 0 := by
  have i0 : Integrable F := by simpa using i 0
  have ft (t : ℝ) : ∫ x : ℝ, F x • Complex.exp (t * x * Complex.I) = 0 := by
    have b (x : ℝ) : HasSum (fun n : ℕ => |t * x| ^ n / n.factorial * |F x|) (Real.exp |t * x| * |F x|) := by
      rw [Real.exp_eq_exp_ℝ]; /-> ⊢ HasSum (fun n => |t * x| ^ n / ↑n.factorial * |F x|) (NormedSpace.exp |t * x| * |F x|) -/ exact (NormedSpace.expSeries_div_hasSum_exp |t * x|).mul_right |F x|
    have := i0.1
    --> this : AEStronglyMeasurable F volume
    have := hasSum_integral_of_dominated_convergence (μ := volume) (F := fun (n : ℕ) (x : ℝ) => (x ^ n * F x) • ((t * Complex.I) ^ n / n.factorial))
      (f := fun x : ℝ => F x • Complex.exp (t * x * Complex.I)) (fun n x => |t * x| ^ n / n.factorial * |F x|) (fun n => by fun_prop)
      (fun n => .of_forall fun x => le_of_eq (by simp; ring)) (.of_forall fun x => (b x).summable) (by
        --> ⊢ Integrable (fun a => ∑' (n : ℕ), |t * a| ^ n / ↑n.factorial * |F a|) volume
        simp only [(b _).tsum_eq]; refine ((i t).abs.add (i (-t)).abs).mono' (by fun_prop) (.of_forall fun x => ?_)
        --> x : ℝ
        --> ⊢ ‖Real.exp |t * x| * |F x|‖ ≤ ((fun a => |Real.exp (t * a) * F a|) + fun a => |Real.exp (-t * a) * F a|) x
        have := mul_le_mul_of_nonneg_right (Real.exp_abs_le (t * x)) (abs_nonneg (F x)); /-> this : Real.exp |t * x| * |F x| ≤ (Real.exp (t * x) + Real.exp (-(t * x))) * |F x| -/ simpa [add_mul] using this)
      (.of_forall fun x => by
        --> x : ℝ
        --> ⊢ HasSum (fun n => (x ^ n * F x) • ((↑t * Complex.I) ^ n / ↑n.factorial)) (F x • Complex.exp (↑t * ↑x * Complex.I))
        rw [Complex.exp_eq_exp_ℂ]; /-> ⊢ HasSum … (F x • NormedSpace.exp (↑t * ↑x * Complex.I)) -/ exact ((NormedSpace.expSeries_div_hasSum_exp (t * x * Complex.I : ℂ)).const_smul (F x)).congr_fun fun n => by simp; /-> n : ℕ  ⊢ ↑x ^ n * ↑(F x) * ((↑t * Complex.I) ^ n / ↑n.factorial) = ↑(F x) * ((↑t * ↑x * Complex.I) ^ n / ↑n.factorial) -/ ring)
    --> this : HasSum (fun n => ∫ (a : ℝ), (a ^ n * F a) • ((↑t * Complex.I) ^ n / ↑n.factorial)) (∫ (a : ℝ), F a • Complex.exp (↑t * ↑a * Complex.I))
    simp only [integral_smul_const, h, zero_smul] at this; /-> this : HasSum (fun n => 0) (∫ (a : ℝ), F a • Complex.exp (↑t * ↑a * Complex.I)) -/ exact this.unique hasSum_zero
  have := isFiniteMeasure_withDensity_ofReal i0.2
  --> this : IsFiniteMeasure (volume.withDensity fun x => ENNReal.ofReal (F x))
  have := isFiniteMeasure_withDensity_ofReal i0.fun_neg.2
  --> this : IsFiniteMeasure (volume.withDensity fun x => ENNReal.ofReal (-F x))
  have m1 := i0.1.aemeasurable.ennreal_ofReal; have m2 := i0.fun_neg.1.aemeasurable.ennreal_ofReal
  --> m1 : AEMeasurable (fun x => ENNReal.ofReal (F x)) volume
  --> m2 : AEMeasurable (fun x => ENNReal.ofReal (-F x)) volume
  have e : volume.withDensity (fun x => .ofReal (F x)) = volume.withDensity fun x => .ofReal (-F x) := by
    apply Measure.ext_of_charFun; ext t
    --> t : ℝ  ⊢ charFun … t = charFun (volume.withDensity fun x => ENNReal.ofReal (-F x)) t
    have k {G : ℝ → ℝ} (g : Integrable G) : Integrable fun x : ℝ => max (G x) 0 • Complex.exp (t * x * Complex.I) :=
      g.pos_part.smul_bdd (f := fun x : ℝ => Complex.exp (t * x * Complex.I)) 1 (by fun_prop) (.of_forall fun x => by simp [Complex.norm_exp])
    rw [charFun_apply_real, charFun_apply_real, integral_withDensity_eq_integral_toReal_smul₀ m1 (by simp), integral_withDensity_eq_integral_toReal_smul₀ m2 (by simp)]
    --> ⊢ ∫ (x : ℝ), (ENNReal.ofReal (F x)).toReal • Complex.exp (↑t * ↑x * Complex.I) = ∫ (x : ℝ), (ENNReal.ofReal (-F x)).toReal • Complex.exp (↑t * ↑x * Complex.I)
    simp only [ENNReal.toReal_ofReal']
    --> ⊢ ∫ (x : ℝ), max (F x) 0 • Complex.exp (↑t * ↑x * Complex.I) = ∫ (x : ℝ), max (-F x) 0 • Complex.exp (↑t * ↑x * Complex.I)
    rw [← sub_eq_zero, ← integral_sub (k i0) (k i0.fun_neg)]; /-> ⊢ ∫ (a : ℝ), max (F a) 0 • Complex.exp (↑t * ↑a * Complex.I) - max (-F a) 0 • Complex.exp (↑t * ↑a * Complex.I) = 0 -/ simpa only [← sub_smul, max_zero_sub_max_neg_zero_eq_self] using ft t
  filter_upwards [(withDensity_eq_iff_of_sigmaFinite m1 m2).1 e] with x hx
  --> x : ℝ;  hx : ENNReal.ofReal (F x) = ENNReal.ofReal (-F x)  ⊢ F x = 0 x
  have := congr_arg ENNReal.toReal hx; simp only [ENNReal.toReal_ofReal'] at this
  --> this : max (F x) 0 = max (-F x) 0
  rw [← max_zero_sub_max_neg_zero_eq_self (F x), this]; /-> ⊢ max (-F x) 0 - max (-F x) 0 = 0 x -/ simp

lemma hermite_frame {al : ℝ} (h : 0 < al) (A : ℝ) :
    Frame fun (n : ℕ) x => (Real.sqrt (n.factorial * Real.sqrt (Real.pi / (al ^ 2 / 2))))⁻¹ * hg al 1 (al ^ 2 / 4) A n x := by
  have ha : 0 < al ^ 2 / 4 := by positivity
  have pg n := pg_hg al 1 (al ^ 2 / 4) A n
  --> pg : ∀ (n : ℕ), PG (al ^ 2 / 4) (hg al 1 (al ^ 2 / 4) A n)
  have l n : L2 (hg al 1 (al ^ 2 / 4) A n) := (pg n).l2 ha
  have st m n : ip (hg al 1 (al ^ 2 / 4) A (m + 1)) (hg al 1 (al ^ 2 / 4) A n) = n * ip (hg al 1 (al ^ 2 / 4) A m) (hg al 1 (al ^ 2 / 4) A (n - 1)) := by
    have i1 := ((l m).int (l (n - 1))).const_mul n; have i2 := (l (m + 1)).int (l n)
    --> i1 : Integrable (fun x => ↑n * (hg al 1 (al ^ 2 / 4) A m x * hg al 1 (al ^ 2 / 4) A (n - 1) x)) volume
    --> i2 : Integrable (fun x => hg al 1 (al ^ 2 / 4) A (m + 1) x * hg al 1 (al ^ 2 / 4) A n x) volume
    have := integral_eq_zero_of_hasDerivAt_of_integrable (fun x => ((hg_deriv ..).fun_mul (hg_deriv ..)).congr_deriv (by simp only [Pi.sub_apply, hg_succ]; /-> x : ℝ  ⊢ (long) -/ ring))
      ((i1.sub i2).const_mul al) ((l m).int (l n))
    --> this : ∫ (x : ℝ), al * ((fun x => ↑n * (hg al 1 (al ^ 2 / 4) A m x * hg al 1 (al ^ 2 / 4) A (n - 1) x)) - fun x => hg al 1 (al ^ 2 / 4) A (m + 1) x * hg al 1 (al ^ 2 / 4) A n x) x = 0
    rw [integral_const_mul, integral_sub' i1 i2, integral_const_mul] at this
    --> this : al * ((↑n * ∫ (a : ℝ), hg al 1 (al ^ 2 / 4) A m a * hg al 1 (al ^ 2 / 4) A (n - 1) a) - ∫ (a : ℝ), hg al 1 (al ^ 2 / 4) A (m + 1) a * hg al 1 (al ^ 2 / 4) A n a) = 0
    exact (sub_eq_zero.1 ((mul_eq_zero.1 this).resolve_left h.ne')).symm
  have o m n : ip (hg al 1 (al ^ 2 / 4) A m) (hg al 1 (al ^ 2 / 4) A n) = if m = n then n.factorial * Real.sqrt (Real.pi / (al ^ 2 / 2)) else 0 := by
    induction m generalizing n with
    | zero =>
      --> ⊢ ip (hg al 1 (al ^ 2 / 4) A 0) (hg al 1 (al ^ 2 / 4) A n) = if 0 = n then … else 0
      rcases n with _ | n
      --> ⊢ ip (hg al 1 (al ^ 2 / 4) A 0) (hg al 1 (al ^ 2 / 4) A 0) = if 0 = 0 then ↑(Nat.factorial 0) * √(Real.pi / (al ^ 2 / 2)) else 0
      · rw [← integral_gaussian, ← integral_sub_right_eq_self (fun x : ℝ => Real.exp (-(al ^ 2 / 2) * x ^ 2)) A]
        --> ⊢ … = if 0 = 0 then ↑(Nat.factorial 0) * ∫ (x : ℝ), Real.exp (-(al ^ 2 / 2) * (x - A) ^ 2) ∂volume else 0
        simp [ip, hg, herm, ← Real.exp_add]; congr! 3; /-> ⊢ -(al ^ 2 / 4 * (x✝ - A) ^ 2) + -(al ^ 2 / 4 * (x✝ - A) ^ 2) = -(al ^ 2 / 2 * (x✝ - A) ^ 2) -/ ring
      --> ⊢ ip (hg al 1 (al ^ 2 / 4) A 0) (hg al 1 (al ^ 2 / 4) A (n + 1)) = if 0 = n + 1 then ↑(n + 1).factorial * √(Real.pi / (al ^ 2 / 2)) else 0
      · rw [ip_comm, st]; /-> ⊢ ↑0 * ip (hg al 1 (al ^ 2 / 4) A n) (hg al 1 (al ^ 2 / 4) A (0 - 1)) = … -/ simp
    --> ih : ∀ (n : ℕ), ip (hg al 1 (al ^ 2 / 4) A m) (hg al 1 (al ^ 2 / 4) A n) = if m = n then ↑n.factorial * √(Real.pi / (al ^ 2 / 2)) else 0
    --> ⊢ ip (hg al 1 (al ^ 2 / 4) A (m + 1)) (hg al 1 (al ^ 2 / 4) A n) = if m + 1 = n then … else 0
    | succ m ih => rw [st, ih]; /-> ⊢ (↑n * if m = n - 1 then ↑(n - 1).factorial * √(Real.pi / (al ^ 2 / 2)) else 0) = … -/ rcases n with _ | n <;> simp [Nat.factorial_succ, mul_assoc]
  have pos (n : ℕ) : 0 < n.factorial * Real.sqrt (Real.pi / (al ^ 2 / 2)) := by positivity
  refine frame_of_complete (fun n => (l n).cm _) (fun m n => ?_) fun f hf z => ?_
  --> m n : ℕ
  --> ⊢ (ip (fun x => (√(↑m.factorial * √(Real.pi / (al ^ 2 / 2))))⁻¹ * hg al 1 (al ^ 2 / 4) A m x) fun x => …) = if m = n then 1 else 0
  · rw [ip_cm, ip_cm', o]; split_ifs with e
    --> e : m = n  ⊢ … * (… * (↑n.factorial * √(Real.pi / (al ^ 2 / 2)))) = 1
    · rw [e, ← mul_assoc, ← mul_inv, Real.mul_self_sqrt (pos n).le, inv_mul_cancel₀ (pos n).ne']
    --> e : ¬m = n
    --> ⊢ (√(↑m.factorial * √(Real.pi / (al ^ 2 / 2))))⁻¹ * ((√(↑n.factorial * √(Real.pi / (al ^ 2 / 2))))⁻¹ * 0) = 0
    · simp
  --> f : ℝ → ℝ;  hf : L2 f
  --> z : ∀ (a : ℕ), ip (fun x => (√(↑a.factorial * √(Real.pi / (al ^ 2 / 2))))⁻¹ * hg al 1 (al ^ 2 / 4) A a x) f = 0
  --> ⊢ f =ᵐ[volume] 0
  have pk (k : ℕ) n : PG (al ^ 2 / 4) fun x => x ^ k * hg al 1 (al ^ 2 / 4) A n x := by
    simpa using PG.mul (s := 0) (F := fun x => x ^ k) ⟨.X ^ k, 0, 0, by simp⟩ (pg n)
  have lk k n : L2 _ := (pk k n).l2 ha
  --> lk : ∀ (k n : ℕ), L2 fun x => x ^ k * hg al 1 (al ^ 2 / 4) A n x
  have zz (k : ℕ) n : ip (fun x => x ^ k * hg al 1 (al ^ 2 / 4) A n x) f = 0 := by
    induction k generalizing n with
    --> ⊢ ip (fun x => x ^ 0 * hg al 1 (al ^ 2 / 4) A n x) f = 0
    | zero => have := z n; rw [ip_cm] at this; /-> this : (√(↑n.factorial * √(Real.pi / (al ^ 2 / 2))))⁻¹ * ip (hg al 1 (al ^ 2 / 4) A n) f = 0 -/ simpa using (mul_eq_zero.1 this).resolve_left (by have := pos n; /-> this : 0 < ↑n.factorial * √(Real.pi / (al ^ 2 / 2))  ⊢ ¬(√(↑n.factorial * √(Real.pi / (al ^ 2 / 2))))⁻¹ = 0 -/ positivity)
    | succ k ih =>
      --> ih : ∀ (n : ℕ), ip (fun x => x ^ k * hg al 1 (al ^ 2 / 4) A n x) f = 0
      --> ⊢ ip (fun x => x ^ (k + 1) * hg al 1 (al ^ 2 / 4) A n x) f = 0
      have := ip_add (((lk k n).cm A).add ((lk k (n + 1)).cm (1 / al))) ((lk k (n - 1)).cm (n / al)) hf
      --> this : ip (fun x => A * (x ^ k * hg al 1 (al ^ 2 / 4) A n x) + 1 / al * (x ^ k * hg al 1 (al ^ 2 / 4) A (n + 1) x) + ↑n / al * (x ^ k * hg al 1 (al ^ 2 / 4) A (n - 1) x)) f = ip (fun x => A * (x ^ k * hg al 1 (al ^ 2 / 4) A n x) + 1 / al * (x ^ k * hg al 1 (al ^ 2 / 4) A (n + 1) x)) f + ip (fun x => ↑n / al * (x ^ k * hg al 1 (al ^ 2 / 4) A (n - 1) x)) f
      rw [ip_add ((lk k n).cm A) ((lk k (n + 1)).cm (1 / al)) hf] at this; simp only [ip_cm, ih, mul_zero, add_zero] at this
      --> this : ip (fun x => A * (x ^ k * hg al 1 (al ^ 2 / 4) A n x) + 1 / al * (x ^ k * hg al 1 (al ^ 2 / 4) A (n + 1) x) + ↑n / al * (x ^ k * hg al 1 (al ^ 2 / 4) A (n - 1) x)) f = 0
      rw [← this]; congr! 2; rw [hg_succ]; field_simp; /-> ⊢ x✝ ^ (k + 1) * al * hg al 1 (al ^ 2 / 4) A n x✝ = x✝ ^ k * (al * hg al 1 (al ^ 2 / 4) A n x✝ * A + (al * hg al 1 (al ^ 2 / 4) A n x✝ * (x✝ - A) - ↑n * hg al 1 (al ^ 2 / 4) A (n - 1) x✝) + ↑n * hg al 1 (al ^ 2 / 4) A (n - 1) x✝) -/ ring
  filter_upwards [ae_zero_of_moments (F := fun x => hg al 1 (al ^ 2 / 4) A 0 x * f x) (fun t => by
    --> t : ℝ  ⊢ Integrable (fun x => Real.exp (t * x) * (hg al 1 (al ^ 2 / 4) A 0 x * f x)) volume
    simpa only [mul_assoc] using L2.int ((PG.mul (s := 0) (F := fun x => Real.exp (t * x)) ⟨1, t, 0, by simp⟩ (pg 0)).l2 (by linarith)) hf)
    fun n => by simpa only [ip, mul_assoc] using zz n 0] with x hx
  --> x : ℝ;  hx : hg al 1 (al ^ 2 / 4) A 0 x * f x = 0 x  ⊢ f x = 0 x
  simpa [hg, herm] using hx
end

section
/-! ### Inequalities for the kinetic energy of one electron -/

abbrev R3 := EuclideanSpace ℝ (Fin 3)
def pr (f : Fin 3 → ℝ → ℝ) (x : R3) : ℝ := ∏ d, f d (x d)
def d2 (c : Fin 3 → ℝ) (x : R3) : ℝ := ∑ d, (x d - c d) ^ 2
lemma d2_nonneg (c x) : 0 ≤ d2 c x := sum_nonneg fun _ _ => sq_nonneg _
lemma le_d2 (c x d) : (x d - c d) ^ 2 ≤ d2 c x := single_le_sum (f := fun d => (x d - c d) ^ 2) (fun _ _ => sq_nonneg _) (mem_univ d)
@[fun_prop] lemma d2_cont (c) : Continuous (d2 c) := by unfold d2; /-> ⊢ Continuous fun x => ∑ d, (x.ofLp d - c d) ^ 2 -/ fun_prop

lemma int_toLp (F : R3 → ℝ) : ∫ x, F x = ∫ x : Fin 3 → ℝ, F (.toLp 2 x) :=
  ((PiLp.volume_preserving_toLp (Fin 3)).integral_comp (MeasurableEquiv.toLp 2 _).measurableEmbedding F).symm
lemma int_pr (f) : ∫ x, pr f x = ∏ d, ∫ x, f d x := by rw [int_toLp]; /-> ⊢ ∫ (x : Fin 3 → ℝ), pr f (WithLp.toLp 2 x) = ∏ d, ∫ (x : ℝ), f d x -/ exact integral_fintype_prod_volume_eq_prod f
lemma ip_pr (f g) : ip (pr f) (pr g) = ∏ d, ip (f d) (g d) := by simp only [ip, ← int_pr]; /-> ⊢ ∫ (x : R3), pr f x * pr g x = ∫ (x : R3), pr (fun d x => f d x * g d x) x -/ simp only [pr, prod_mul_distrib]
lemma L2.pr {f} (h : ∀ d, L2 (f d)) : L2 (pr f) := MemLp.comp_measurePreserving (g := LB.tp f) (L2.tp h) (PiLp.volume_preserving_ofLp (Fin 3))

section
variable {α ι : Type} [MeasureSpace α] {f g : α → ℝ} {a b : ℝ}
/-- `f` is integrable, with integral at least `a`. -/
def Ge (f : α → ℝ) (a : ℝ) : Prop := Integrable f ∧ a ≤ ∫ x, f x
def Is (f : α → ℝ) (a : ℝ) : Prop := Integrable f ∧ ∫ x, f x = a
lemma Is.ge (h : Is f a) : Ge f a := ⟨h.1, h.2.ge⟩
lemma L2.is (h : L2 f) (k : L2 g) : Is (fun x => f x * g x) (ip f g) := ⟨h.int k, rfl⟩
lemma Is.add (h : Is f a) (k : Is g b) : Is (fun x => f x + g x) (a + b) := ⟨h.1.add k.1, by rw [integral_add h.1 k.1, h.2, k.2]⟩
lemma Is.cm (h : Is f a) (c : ℝ) : Is (fun x => c * f x) (c * a) := ⟨h.1.const_mul c, by rw [integral_const_mul, h.2]⟩
lemma Is.sum {F : ι → α → ℝ} {A : ι → ℝ} (s : Finset ι) (h : ∀ i, Is (F i) (A i)) : Is (fun x => ∑ i ∈ s, F i x) (∑ i ∈ s, A i) :=
  ⟨integrable_finset_sum _ fun i _ => (h i).1, by rw [integral_finset_sum _ fun i _ => (h i).1]; /-> ⊢ ∑ i ∈ s, ∫ (a : α), F i a = ∑ i ∈ s, A i -/ simp only [(h _).2]⟩
lemma Is.eq (h : Is f a) (k : Is g b) (e : ∀ x, f x = g x) : a = b := by rw [← h.2, ← k.2, funext e]
lemma Ge.add (h : Ge f a) (k : Ge g b) : Ge (fun x => f x + g x) (a + b) := ⟨h.1.add k.1, by rw [integral_add h.1 k.1]; linarith [h.2, k.2]⟩
lemma Ge.cm (h : Ge f a) {c : ℝ} (p : 0 ≤ c) : Ge (fun x => c * f x) (c * a) := ⟨h.1.const_mul c, by rw [integral_const_mul]; gcongr; exact h.2⟩
lemma Ge.sum {F : ι → α → ℝ} {A : ι → ℝ} (s : Finset ι) (h : ∀ i ∈ s, Ge (F i) (A i)) : Ge (fun x => ∑ i ∈ s, F i x) (∑ i ∈ s, A i) :=
  ⟨integrable_finset_sum _ fun i m => (h i m).1, by rw [integral_finset_sum _ fun i m => (h i m).1]; /-> ⊢ ∑ i ∈ s, A i ≤ ∑ i ∈ s, ∫ (a : α), F i a -/ exact sum_le_sum fun i m => (h i m).2⟩
lemma Ge.le (h : Ge f a) (k : Is g b) (e : ∀ x, f x ≤ g x) : a ≤ b := k.2 ▸ h.2.trans (integral_mono h.1 k.1 e)
lemma Ge.congr (h : Ge f a) (e : ∀ x, f x = g x) (l : b ≤ a) : Ge g b := funext e ▸ ⟨h.1, l.trans h.2⟩

def Bd [TopologicalSpace α] (f : α → ℝ) : Prop := Continuous f ∧ ∃ C, ∀ x, |f x| ≤ C
lemma Bd.l2 [TopologicalSpace α] [OpensMeasurableSpace α] (h : Bd f) (k : L2 g) : L2 fun x => f x * g x := by
  obtain ⟨c, C, h⟩ := h
  --> c : Continuous f;  C : ℝ;  h : ∀ (x : α), |f x| ≤ C
  exact MemLp.of_le_mul (c := C) k (c.measurable.aestronglyMeasurable.mul k.1) (.of_forall fun x => by rw [norm_mul]; gcongr; /-> x : α  ⊢ ‖f x‖ ≤ C -/ exact h x)
end

/-- `v` is the partial derivative of `u` along the axis `d`. -/
def PD (d : Fin 3) (u v : R3 → ℝ) : Prop := ∀ x, HasDerivAt (fun t : ℝ => u (x + t • EuclideanSpace.single d 1)) (v x) 0

lemma PD.mul {d u v f g} (a : PD d u v) (b : PD d f g) : PD d (fun x => u x * f x) fun x => v x * f x + u x * g x :=
  fun x => ((a x).fun_mul (b x)).congr_deriv (by simp)
lemma PD.congr {d u v w} (a : PD d u v) (e : ∀ x, v x = w x) : PD d u w := funext e ▸ a
lemma pd_coord (d e) (c : ℝ) : PD d (fun x => x e - c) fun _ => if e = d then 1 else 0 := fun x => by
  --> ⊢ HasDerivAt (fun t => (fun x => x.ofLp e - c) (x + t • EuclideanSpace.single d 1)) ((fun x => if e = d then 1 else 0) x) 0
  simpa using (((hasDerivAt_id' (0 : ℝ)).mul_const (if e = d then (1 : ℝ) else 0)).const_add (x e)).sub_const c
lemma pd_d2 (d c) : PD d (d2 c) fun x => 2 * (x d - c d) := fun x =>
  (HasDerivAt.fun_sum fun e _ => (pd_coord d e (c e) x).fun_pow 2).congr_deriv (by simp)
lemma pr_split (f d x) : pr f x = f d (x d) * ∏ e ∈ univ.erase d, f e (x e) := (mul_prod_erase _ (fun e => f e (x e)) (mem_univ d)).symm
lemma pr_if (f g : Fin 3 → ℝ → ℝ) (d x) : pr (fun e => if e = d then g e else f e) x = g d (x d) * ∏ e ∈ univ.erase d, f e (x e) := by
  rw [pr_split _ d, if_pos rfl]; congr 1; /-> ⊢ ∏ e ∈ univ.erase d, (if e = d then g e else f e) (x.ofLp e) = ∏ e ∈ univ.erase d, f e (x.ofLp e) -/ exact prod_congr rfl fun e m => by rw [if_neg (ne_of_mem_erase m)]
lemma pd_pr {f g : Fin 3 → ℝ → ℝ} (d) (h : ∀ x, HasDerivAt (f d) (g d x) x) : PD d (pr f) (pr fun e => if e = d then g e else f e) := fun x => by
  --> ⊢ HasDerivAt (fun t => pr f (x + t • EuclideanSpace.single d 1)) (pr (fun e => if e = d then g e else f e) x) 0
  rw [pr_if]
  --> ⊢ HasDerivAt … (g d (x.ofLp d) * ∏ e ∈ univ.erase d, f e (x.ofLp e)) 0
  refine (((h (x d + 0)).comp_const_add (x d) 0).mul_const (∏ e ∈ univ.erase d, f e (x e))).congr_deriv (by simp) |>.congr_of_eventuallyEq (.of_forall fun t => ?_)
  --> t : (fun x => ℝ) d  ⊢ … t = (fun y => f d (x.ofLp d + y) * ∏ e ∈ univ.erase d, f e (x.ofLp e)) t
  simp only [pr_split _ d]; congr 1
  --> ⊢ f d ((x + t • EuclideanSpace.single d 1).ofLp d) = f d (x.ofLp d + t)
  · simp
  --> ⊢ ∏ x_1 ∈ univ.erase d, f x_1 ((x + t • EuclideanSpace.single d 1).ofLp x_1) = ∏ x_1 ∈ univ.erase d, f x_1 (x.ofLp x_1)
  · exact prod_congr rfl fun e m => by simp [ne_of_mem_erase m]

structure H1 (d : Fin 3) (u v : R3 → ℝ) : Prop where
  l : L2 u
  m : L2 v
  d : PD d u v

lemma H1.parts {d u v f g} (a : H1 d u v) (b : H1 d f g) : ip u g = -ip v f :=
  integral_bilinear_hasLineDerivAt_right_eq_neg_left_of_integrable (B := ContinuousLinearMap.mul ℝ ℝ) (v := EuclideanSpace.single d 1)
    (a.m.int b.l) (a.l.int b.m) (a.l.int b.l) (fun x _ => a.d x) (fun x _ => b.d x)
lemma H1.null {d u v f g} (a : H1 d u v) (b : H1 d f g) : Is (fun x => u x * g x + v x * f x) 0 := by
  simpa [a.parts b] using (a.l.is b.m).add (a.m.is b.l)
lemma H1.bd {d u v f g} (a : H1 d u v) (b : Bd f) (c : Bd g) (p : PD d f g) : H1 d (fun x => f x * u x) fun x => g x * u x + f x * v x :=
  ⟨b.l2 a.l, (c.l2 a.l).add (b.l2 a.m), p.mul a.d⟩
lemma H1.sub {d u v f g} (a : H1 d u v) (b : H1 d f g) : H1 d (fun x => u x - f x) fun x => v x - g x :=
  ⟨a.l.sub b.l, a.m.sub b.m, fun x => (a.d x).sub (b.d x)⟩
lemma H1.cm {d u v} (a : H1 d u v) (c : ℝ) : H1 d (fun x => c * u x) fun x => c * v x := ⟨a.l.cm c, a.m.cm c, fun x => (a.d x).const_mul c⟩
lemma H1.sum {d} {u v : ℕ → R3 → ℝ} (s : Finset ℕ) (a : ∀ i, H1 d (u i) (v i)) : H1 d (fun x => ∑ i ∈ s, u i x) fun x => ∑ i ∈ s, v i x :=
  ⟨L2.sum s fun i => (a i).l, L2.sum s fun i => (a i).m, fun x => HasDerivAt.fun_sum fun i _ => (a i).d x⟩

section
variable {α : Type} [TopologicalSpace α] {f g : α → ℝ}
lemma Bd.const (c : ℝ) : Bd fun _ : α => c := ⟨continuous_const, _, fun _ => le_rfl⟩
lemma Bd.add (a : Bd f) (b : Bd g) : Bd fun x => f x + g x := by
  obtain ⟨a, A, h⟩ := a; obtain ⟨b, B, k⟩ := b; exact ⟨a.add b, A + B, fun x => (abs_add_le _ _).trans (add_le_add (h x) (k x))⟩
lemma Bd.mul (a : Bd f) (b : Bd g) : Bd fun x => f x * g x := by
  obtain ⟨a, A, h⟩ := a; obtain ⟨b, B, k⟩ := b
  exact ⟨a.mul b, A * B, fun x => by rw [abs_mul]; exact mul_le_mul (h x) (k x) (abs_nonneg _) ((abs_nonneg _).trans (h x))⟩
lemma Bd.cm (a : Bd f) (c : ℝ) : Bd fun x => c * f x := (Bd.const c).mul a
lemma Bd.sum {F : ℕ → α → ℝ} (n) (a : ∀ i, Bd (F i)) : Bd fun x => ∑ i ∈ range n, F i x := by
  induction n with
  --> ⊢ Bd fun x => ∑ i ∈ range 0, F i x
  | zero => exact Bd.const 0
  --> ih : Bd fun x => ∑ i ∈ range n, F i x  ⊢ Bd fun x => ∑ i ∈ range (n + 1), F i x
  | succ n ih => simpa only [sum_range_succ] using ih.add (a n)
lemma Bd.exp (c : Continuous f) (p : ∀ x, 0 ≤ f x) {t : ℝ} (h : 0 ≤ t) : Bd fun x => Real.exp (-t * f x) :=
  ⟨by fun_prop, 1, fun x => by simpa using mul_nonneg h (p x)⟩
end

lemma bd_decay {j : R3 → ℝ} {c s C} (k : Continuous j) (hs : 0 < s) (p : ∀ x, 0 ≤ j x) (h : ∀ x, (d2 c x + s) * j x ≤ C) (d) :
    Bd j ∧ Bd (fun x => (x d - c d) * j x) ∧ Bd fun x => (x d - c d) ^ 2 * j x := by
  have a x : j x ≤ C / s := by rw [le_div_iff₀ hs]; /-> ⊢ j x * s ≤ C -/ nlinarith [h x, p x, d2_nonneg c x]
  have b x : (x d - c d) ^ 2 * j x ≤ C := by nlinarith [h x, p x, le_d2 c x d]
  refine ⟨⟨k, C / s, fun x => by rw [abs_of_nonneg (p x)]; exact a x⟩, ⟨by fun_prop, C + C / s, fun x => abs_le.2 ⟨?_, ?_⟩⟩,
    by fun_prop, C, fun x => by rw [abs_of_nonneg (mul_nonneg (sq_nonneg _) (p x))]; /-> x : R3  ⊢ (x.ofLp d - c d) ^ 2 * j x ≤ C -/ exact b x⟩
  --> x : R3  ⊢ -(C + C / s) ≤ (fun x => (x.ofLp d - c d) * j x) x
  · nlinarith [a x, b x, p x, mul_nonneg (sq_nonneg (x d - c d + 1 / 2)) (p x)]
  --> x : R3  ⊢ (fun x => (x.ofLp d - c d) * j x) x ≤ C + C / s
  · nlinarith [a x, b x, p x, mul_nonneg (sq_nonneg (x d - c d - 1 / 2)) (p x)]

lemma hardy {u} {v : Fin 3 → R3 → ℝ} (h : ∀ d, H1 d u (v d)) (c) {s : ℝ} (hs : 0 < s) :
    Ge (fun x => (∑ d, v d x * v d x) / 2 - 1 / (d2 c x + s) / 8 * (u x * u x)) 0 := by
  have p x : 0 < d2 c x + s := by linarith [d2_nonneg c x]
  have B := bd_decay (j := fun x => (d2 c x + s)⁻¹) (c := c) (C := 1) (Continuous.inv₀ (by fun_prop) fun x => (p x).ne') hs (fun x => (inv_pos.2 (p x)).le) fun x => mul_inv_le_one
  --> B : ∀ (d : Fin 3), (Bd fun x => (d2 c x + s)⁻¹) ∧ (Bd fun x => (x.ofLp d - c d) * (d2 c x + s)⁻¹) ∧ Bd fun x => (x.ofLp d - c d) ^ 2 * (d2 c x + s)⁻¹
  have N d := ((h d).bd (B d).2.1 ((B d).1.add (((B d).2.1.mul (B d).2.1).cm (-2))) fun x =>
    ((pd_coord d d (c d) x).fun_mul (((pd_d2 d c x).add_const s).fun_inv (p _).ne')).congr_deriv (by have := (p x).ne'; simp; /-> d : Fin 3;  x : R3;  this : d2 c x + s ≠ 0  ⊢ (x.ofLp d - c d) * (-(2 * (x.ofLp d - c d)) / (d2 c x + s) ^ 2) = -(2 * ((x.ofLp d - c d) * (d2 c x + s)⁻¹ * ((x.ofLp d - c d) * (d2 c x + s)⁻¹))) -/ field_simp))
  --> N : ∀ (d : Fin 3), H1 d (fun x => (x.ofLp d - c d) * (d2 c x + s)⁻¹ * u x) fun x => ((d2 c x + s)⁻¹ + -2 * ((x.ofLp d - c d) * (d2 c x + s)⁻¹ * ((x.ofLp d - c d) * (d2 c x + s)⁻¹))) * u x + (x.ofLp d - c d) * (d2 c x + s)⁻¹ * v d x
  have I := ((Is.sum univ fun d => (h d).m.is (h d).m).cm (1 / 2)).add ((((B 0).1.l2 (h 0).l).is (h 0).l).cm (-1 / 8))
  --> I : Is (fun x => 1 / 2 * ∑ i, v i x * v i x + -1 / 8 * ((d2 c x + s)⁻¹ * u x * u x)) (1 / 2 * ∑ i, ip (v i) (v i) + -1 / 8 * ip (fun x => (d2 c x + s)⁻¹ * u x) u)
  refine I.ge.congr (fun x => by ring) (le_trans (by simp) (((Is.sum univ fun d => (N d).null (h d)).cm (-1 / 4)).ge.le I fun x => ?_))
  --> x : R3
  --> ⊢ -1 / 4 * ∑ i, ((x.ofLp i - c i) * (d2 c x + s)⁻¹ * u x * v i x + (((d2 c x + s)⁻¹ + -2 * ((x.ofLp i - c i) * (d2 c x + s)⁻¹ * ((x.ofLp i - c i) * (d2 c x + s)⁻¹))) * u x + (x.ofLp i - c i) * (d2 c x + s)⁻¹ * v i x) * u x) ≤ 1 / 2 * ∑ i, v i x * v i x + -1 / 8 * ((d2 c x + s)⁻¹ * u x * u x)
  have e : (d2 c x + s) * (d2 c x + s)⁻¹ = 1 := mul_inv_cancel₀ (p x).ne'
  generalize (d2 c x + s)⁻¹ = w at *
  --> w : ℝ;  e : (d2 c x + s) * w = 1
  --> ⊢ -1 / 4 * ∑ i, ((x.ofLp i - c i) * w * u x * v i x + ((w + -2 * ((x.ofLp i - c i) * w * ((x.ofLp i - c i) * w))) * u x + (x.ofLp i - c i) * w * v i x) * u x) ≤ 1 / 2 * ∑ i, v i x * v i x + -1 / 8 * (w * u x * u x)
  have k : 0 ≤ (∑ d, (v d x + (x d - c d) * w * u x / 2) ^ 2) / 2 + 5 / 8 * s * (w * u x) ^ 2 := by positivity
  simp only [d2, Fin.sum_univ_three] at e k ⊢
  --> e : ((x.ofLp 0 - c 0) ^ 2 + (x.ofLp 1 - c 1) ^ 2 + (x.ofLp 2 - c 2) ^ 2 + s) * w = 1
  --> k : 0 ≤ ((v 0 x + (x.ofLp 0 - c 0) * w * u x / 2) ^ 2 + (v 1 x + (x.ofLp 1 - c 1) * w * u x / 2) ^ 2 + (v 2 x + (x.ofLp 2 - c 2) * w * u x / 2) ^ 2) / 2 + 5 / 8 * s * (w * u x) ^ 2
  --> ⊢ (long)
  linear_combination k + (5 / 8 * w * u x ^ 2) * e

/-- Away from its lowest `N` shells, an oscillator's energy is at least that of the next shell. Here it is seen through a Gaussian window. -/
lemma oscillator {u} {v : Fin 3 → R3 → ℝ} (h : ∀ d, H1 d u (v d)) (c) {al a om ta : ℝ} (hal : 0 < al) (ho : om = al ^ 2 / 2) (ht : ta = 2 * a - om) (tp0 : 0 < ta) (N : ℕ) :
    Ge (fun x => Real.exp (-ta * d2 c x) * ((∑ d, v d x * v d x) / 2) - (om * N + 1.5 * (om - ta) - (om * om - ta * ta) / 2 * d2 c x) * Real.exp (-ta * d2 c x) * (u x * u x))
    (-∑ i ∈ range N, ∑ j ∈ range N, ∑ k ∈ range N, om * (N - (i + j + k) : ℕ) / (i.factorial * j.factorial * k.factorial * Real.sqrt (Real.pi / om) ^ 3) *
      ip (pr fun d => hg al 1 a (c d) (![i, j, k] d)) u ^ 2) := by
  obtain ⟨j, hj⟩ : ∃ j : R3 → ℝ, j = fun x => Real.exp (-(ta / 2) * d2 c x) := ⟨_, rfl⟩
  have B := bd_decay (j := j) (c := c) (s := 2 / ta) (C := 2 / ta) (by rw [hj]; fun_prop) (by positivity) (fun x => by rw [hj]; positivity) fun x => by
    --> x : R3  ⊢ (d2 c x + 2 / ta) * j x ≤ 2 / ta
    simp only [hj, neg_mul, Real.exp_neg]; rw [mul_inv_le_iff₀ (Real.exp_pos _)]
    --> ⊢ d2 c x + 2 / ta ≤ 2 / ta * Real.exp (ta / 2 * d2 c x)
    exact le_trans (le_of_eq (by field_simp)) (mul_le_mul_of_nonneg_left (Real.add_one_le_exp _) (by positivity))
  --> B : ∀ (d : Fin 3), Bd j ∧ (Bd fun x => (x.ofLp d - c d) * j x) ∧ Bd fun x => (x.ofLp d - c d) ^ 2 * j x
  have pj d : PD d j fun x => -ta * ((x d - c d) * j x) := fun x => by
    --> d : Fin 3;  x : R3
    --> ⊢ HasDerivAt (fun t => j (x + t • EuclideanSpace.single d 1)) ((fun x => -ta * ((x.ofLp d - c d) * j x)) x) 0
    rw [hj]; /-> ⊢ HasDerivAt (fun t => (fun x => Real.exp (-(ta / 2) * d2 c x)) (x + t • EuclideanSpace.single d 1)) ((fun x => -ta * ((x.ofLp d - c d) * (fun x => Real.exp (-(ta / 2) * d2 c x)) x)) x) 0 -/ exact ((pd_d2 d c x).const_mul (-(ta / 2))).exp.congr_deriv (by simp; /-> ⊢ Real.exp (-(ta / 2 * d2 c x)) * (ta / 2 * (2 * (x.ofLp d - c d))) = ta * ((x.ofLp d - c d) * Real.exp (-(ta / 2 * d2 c x))) -/ ring)
  have V d := (h d).bd (B d).1 ((B d).2.1.cm _) (pj d)
  --> V : ∀ (d : Fin 3), H1 d (fun x => j x * u x) fun x => -ta * ((x.ofLp d - c d) * j x) * u x + j x * v d x
  have W d := (h d).bd (B d).2.1 ((B d).1.add ((B d).2.2.cm (-ta))) (((pd_coord d d (c d)).mul (pj d)).congr fun x => by simp; /-> d : Fin 3;  x : R3  ⊢ (x.ofLp d - c d) * (ta * ((x.ofLp d - c d) * j x)) = ta * ((x.ofLp d - c d) ^ 2 * j x) -/ ring)
  --> W : ∀ (d : Fin 3), H1 d (fun x => (x.ofLp d - c d) * j x * u x) fun x => (j x + -ta * ((x.ofLp d - c d) ^ 2 * j x)) * u x + (x.ofLp d - c d) * j x * v d x
  let A d x := j x * v d x + (om - ta) * ((x d - c d) * j x * u x)
  have lA d : L2 (A d) := ((B d).1.l2 (h d).m).add ((W d).l.cm _)
  let e (b : Fin 3 → ℕ) := pr fun d => hg al 1 (al ^ 2 / 4) (c d) (b d)
  have l1 A n : L2 (hg al 1 (al ^ 2 / 4) A n) := (pg_hg ..).l2 (by positivity)
  have le b : L2 (e b) := L2.pr fun d => l1 _ _
  let nr (b : Fin 3 → ℕ) : ℝ := (b 0).factorial * (b 1).factorial * (b 2).factorial * Real.sqrt (Real.pi / om) ^ 3
  have op : 0 < om := by rw [ho]; /-> ⊢ 0 < al ^ 2 / 2 -/ positivity
  have nrp b : 0 < nr b := by positivity
  have par {f} (hf : L2 f) : HasSum (fun b => ip (e b) f ^ 2 / nr b) (ip f f) := by
    rw [ip, int_toLp]
    --> ⊢ HasSum (fun b => ip (e b) f ^ 2 / nr b) (∫ (x : Fin 3 → ℝ), f (WithLp.toLp 2 x) * f (WithLp.toLp 2 x))
    refine ((Frame.pi fun d => hermite_frame hal (c d)).2 _ (MemLp.comp_measurePreserving hf (PiLp.volume_preserving_toLp (Fin 3)))).congr_fun fun b => ?_
    --> b : Fin 3 → ℕ
    --> ⊢ ip (e b) f ^ 2 / nr b = ip ((fun a => tp fun i x => (√(↑(a i).factorial * √(Real.pi / (al ^ 2 / 2))))⁻¹ * hg al 1 (al ^ 2 / 4) (c i) (a i) x) b) (f ∘ WithLp.toLp 2) ^ 2
    unfold tp; simp only [prod_mul_distrib]; rw [ip_cm, mul_pow, ← prod_pow, ip, int_toLp, div_eq_inv_mul]; congr 1
    --> ⊢ (nr b)⁻¹ = ∏ x, (√(↑(b x).factorial * √(Real.pi / (al ^ 2 / 2))))⁻¹ ^ 2
    have k (n : ℕ) := Real.sq_sqrt (x := n.factorial * Real.sqrt (Real.pi / om)) (by positivity)
    --> k : ∀ (n : ℕ), √(↑n.factorial * √(Real.pi / om)) ^ 2 = ↑n.factorial * √(Real.pi / om)
    simp only [← ho, inv_pow, k, Fin.prod_univ_three, nr]; /-> ⊢ (↑(b 0).factorial * ↑(b 1).factorial * ↑(b 2).factorial * √(Real.pi / om) ^ 3)⁻¹ = (↑(b 0).factorial * √(Real.pi / om))⁻¹ * (↑(b 1).factorial * √(Real.pi / om))⁻¹ * (↑(b 2).factorial * √(Real.pi / om))⁻¹ -/ ring
  let w b := ip (e b) (fun x => j x * u x) ^ 2 / nr b
  have lad d : HasSum (fun b => al ^ 2 * b d * w b) (ip (A d) (A d)) := by
    let up (b : Fin 3 → ℕ) k := if k = d then b k + 1 else b k
    have inj : up.Injective := fun x y E => funext fun k => by have := congr_fun E k; simp only [up] at this; /-> x y : Fin 3 → ℕ;  E : up x = up y;  k : Fin 3;  this : (if k = d then x k + 1 else x k) = if k = d then y k + 1 else y k  ⊢ x k = y k -/ split_ifs at this <;> omega
    refine (inj.hasSum_iff fun b hb => ?_).1 ((par (lA d)).congr_fun fun b => ?_)
    --> b : Fin 3 → ℕ;  hb : b ∉ Set.range up  ⊢ al ^ 2 * ↑(b d) * w b = 0
    · have : b d = 0 := by
        by_contra ne; refine hb ⟨fun k => if k = d then b k - 1 else b k, funext fun k => ?_⟩
        --> ne : ¬b d = 0;  k : Fin 3  ⊢ up (fun k => if k = d then b k - 1 else b k) k = b k
        simp only [up]; split_ifs with E; subst E; omega; /-> E : ¬k = d  ⊢ b k = b k -/ rfl
      simp [this]
    --> b : Fin 3 → ℕ  ⊢ ((fun b => al ^ 2 * ↑(b d) * w b) ∘ up) b = ip (e b) (A d) ^ 2 / nr b
    have D : H1 d (e b) _ := ⟨le b, L2.pr fun k => by split_ifs; /-> k : Fin 3;  h✝ : k = d  ⊢ L2 fun x => ↑(b k) * (al - 2 * (al ^ 2 / 4) / al) * hg al 1 (al ^ 2 / 4) (c k) (b k - 1) x - 2 * (al ^ 2 / 4) / al * hg al 1 (al ^ 2 / 4) (c k) (b k + 1) x -/ exacts [((l1 _ _).cm _).sub ((l1 _ _).cm _), l1 _ _],
      pd_pr (g := fun k x => b k * (al - 2 * (al ^ 2 / 4) / al) * hg al 1 (al ^ 2 / 4) (c k) (b k - 1) x - 2 * (al ^ 2 / 4) / al * hg al 1 (al ^ 2 / 4) (c k) (b k + 1) x) d (hg_ladder hal.ne' _ _ _)⟩
    --> D : H1 d (e b) (pr fun e => if e = d then fun x => ↑(b e) * (al - 2 * (al ^ 2 / 4) / al) * hg al 1 (al ^ 2 / 4) (c e) (b e - 1) x - 2 * (al ^ 2 / 4) / al * hg al 1 (al ^ 2 / 4) (c e) (b e + 1) x else hg al 1 (al ^ 2 / 4) (c e) (b e))
    have E := ((le b).is (lA d)).eq ((D.null (V d)).add (((le (up b)).is (V d).l).cm al)) fun x => by
      --> x : R3
      --> ⊢ e b x * A d x = e b x * (-ta * ((x.ofLp d - c d) * j x) * u x + j x * v d x) + pr (fun e => if e = d then fun x => ↑(b e) * (al - 2 * (al ^ 2 / 4) / al) * hg al 1 (al ^ 2 / 4) (c e) (b e - 1) x - 2 * (al ^ 2 / 4) / al * hg al 1 (al ^ 2 / 4) (c e) (b e + 1) x else hg al 1 (al ^ 2 / 4) (c e) (b e)) x * (j x * u x) + al * (e (up b) x * (j x * u x))
      have : e (up b) = pr fun k => if k = d then hg al 1 (al ^ 2 / 4) (c k) (b k + 1) else hg al 1 (al ^ 2 / 4) (c k) (b k) := by simp only [e, up, apply_ite]
      rw [this, pr_if, pr_if]; simp only [e, pr_split _ d, A, hg_succ, ho]; field_simp; ring
    --> E : ip (e b) (A d) = 0 + al * ip (e (up b)) fun x => j x * u x
    have F : nr (up b) = (b d + 1) * nr b := by fin_cases d <;> simp [nr, up, Nat.factorial_succ] <;> ring
    have := (nrp b).ne'
    --> this : nr b ≠ 0
    simp only [Function.comp, w, E, F]; simp only [up, if_true]; push_cast; field_simp; /-> ⊢ al ^ 2 * (ip (e fun k => if k = d then b d + 1 else b k) fun x => j x * u x) ^ 2 = (0 + al * ip (e fun k => if k = d then b d + 1 else b k) fun x => j x * u x) ^ 2 -/ ring
  have S := (hasSum_sum (s := univ) fun d _ => lad d).mul_left (1 / 2) |>.add ((par (V 0).l).mul_left (-(om * N)))
  --> S : HasSum (fun b => 1 / 2 * ∑ i, al ^ 2 * ↑(b i) * w b + -(om * ↑N) * ((ip (e b) fun x => j x * u x) ^ 2 / nr b)) (1 / 2 * ∑ i, ip (A i) (A i) + -(om * ↑N) * ip (fun x => j x * u x) fun x => j x * u x)
  have Fs : HasSum (fun b => om * (N - (b 0 + b 1 + b 2) : ℕ) * w b) (∑ p ∈ range N ×ˢ range N ×ˢ range N, om * (N - (p.1 + p.2.1 + p.2.2) : ℕ) * w ![p.1, p.2.1, p.2.2]) := by
    let T : ℕ × ℕ × ℕ ≃ (Fin 3 → ℕ) := ⟨fun p => ![p.1, p.2.1, p.2.2], fun b => (b 0, b 1, b 2), fun _ => rfl, fun b => by ext i; /-> b : Fin 3 → ℕ;  i : Fin (Nat.succ 2)  ⊢ (fun p => ![p.1, p.2.1, p.2.2]) ((fun b => (b 0, b 1, b 2)) b) i = b i -/ fin_cases i <;> rfl⟩
    refine T.hasSum_iff.1 (hasSum_sum_of_ne_finset_zero (f := fun p : ℕ × ℕ × ℕ => om * (N - (p.1 + p.2.1 + p.2.2) : ℕ) * w ![p.1, p.2.1, p.2.2]) fun p hp => ?_)
    --> p : ℕ × ℕ × ℕ;  hp : p ∉ range N ×ˢ range N ×ˢ range N
    --> ⊢ om * ↑(N - (p.1 + p.2.1 + p.2.2)) * w ![p.1, p.2.1, p.2.2] = 0
    simp only [mem_product, mem_range] at hp; rw [show N - (p.1 + p.2.1 + p.2.2) = 0 by omega]; /-> hp : ¬(p.1 < N ∧ p.2.1 < N ∧ p.2.2 < N)  ⊢ om * ↑0 * w ![p.1, p.2.1, p.2.2] = 0 -/ simp
  have P := (S.add Fs).nonneg fun b => by
    --> b : Fin 3 → ℕ
    --> ⊢ 0 ≤ 1 / 2 * ∑ i, al ^ 2 * ↑(b i) * w b + -(om * ↑N) * ((ip (e b) fun x => j x * u x) ^ 2 / nr b) + om * ↑(N - (b 0 + b 1 + b 2)) * w b
    have w0 : 0 ≤ om * w b := by have := nrp b; /-> this : 0 < nr b -/ positivity
    have : (N : ℝ) ≤ b 0 + b 1 + b 2 + (N - (b 0 + b 1 + b 2) : ℕ) := by norm_cast; /-> ⊢ N ≤ b 0 + b 1 + b 2 + (N - (b 0 + b 1 + b 2)) -/ omega
    rw [Fin.sum_univ_three, show al ^ 2 = 2 * om by linarith]; change 0 ≤ _ + _ * w b + _; /-> ⊢ 0 ≤ 1 / 2 * (2 * om * ↑(b 0) * w b + 2 * om * ↑(b 1) * w b + 2 * om * ↑(b 2) * w b) + -(om * ↑N) * w b + om * ↑(N - (b 0 + b 1 + b 2)) * w b -/ nlinarith
  --> P : 0 ≤ (1 / 2 * ∑ i, ip (A i) (A i) + -(om * ↑N) * ip (fun x => j x * u x) fun x => j x * u x) + ∑ p ∈ range N ×ˢ range N ×ˢ range N, om * ↑(N - (p.1 + p.2.1 + p.2.2)) * w ![p.1, p.2.1, p.2.2]
  refine ((((Is.sum univ fun d => (lA d).is (lA d)).cm (1 / 2)).add (((V 0).l.is (V 0).l).cm (-(om * N)))).add ((Is.sum univ fun d => (W d).null (V d)).cm (-(om - ta) / 2))).ge.congr (fun x => ?_) ?_
  --> x : R3
  --> ⊢ 1 / 2 * ∑ i, A i x * A i x + -(om * ↑N) * (j x * u x * (j x * u x)) + -(om - ta) / 2 * ∑ i, ((x.ofLp i - c i) * j x * u x * (-ta * ((x.ofLp i - c i) * j x) * u x + j x * v i x) + ((j x + -ta * ((x.ofLp i - c i) ^ 2 * j x)) * u x + (x.ofLp i - c i) * j x * v i x) * (j x * u x)) = …
  · rw [show Real.exp (-ta * d2 c x) = j x * j x by simp only [hj, ← Real.exp_add]; congr 1; /-> ⊢ -ta * d2 c x = -(ta / 2) * d2 c x + -(ta / 2) * d2 c x -/ ring]
    --> ⊢ … = j x * j x * ((∑ d, v d x * v d x) / 2) - … * (j x * j x) * (u x * u x)
    simp only [A, d2, Fin.sum_univ_three]; ring
  --> ⊢ -… ≤ (1 / 2 * ∑ i, ip (A i) (A i) + -(om * ↑N) * ip (fun x => j x * u x) fun x => j x * u x) + -(om - ta) / 2 * ∑ i, 0
  have ew b : ip (pr fun d => hg al 1 a (c d) (b d)) u = ip (e b) fun x => j x * u x := by
    simp only [ip, ← mul_assoc]; congr! 3 with x
    --> x : R3  ⊢ pr (fun d => hg al 1 a (c d) (b d)) x = e b x * j x
    simp only [e, pr, hj, d2, mul_sum, Real.exp_sum, ← prod_mul_distrib, hg, mul_assoc, ← Real.exp_add]; congr! 3; rw [ht, ho]; /-> x✝ : Fin 3;  a✝ : x✝ ∈ univ  ⊢ -a * (x.ofLp x✝ - c x✝) ^ 2 = -(al ^ 2 / 4) * (x.ofLp x✝ - c x✝) ^ 2 + -((2 * a - al ^ 2 / 2) / 2) * (x.ofLp x✝ - c x✝) ^ 2 -/ ring
  simp only [sum_product] at P; rw [sum_const_zero, mul_zero, add_zero, neg_le_iff_add_nonneg]
  --> P : 0 ≤ … + ∑ x ∈ range N, ∑ x_1 ∈ range N, ∑ x_2 ∈ range N, om * ↑(N - (x + x_1 + x_2)) * w ![x, x_1, x_2]
  --> ⊢ 0 ≤ … + ∑ i ∈ range N, ∑ j ∈ range N, ∑ k ∈ range N, om * ↑(N - (i + j + k)) / (↑i.factorial * ↑j.factorial * ↑k.factorial * √(Real.pi / om) ^ 3) * ip (pr fun d => hg al 1 a (c d) (![i, j, k] d)) u ^ 2
  refine P.trans (le_of_eq ?_); congr 1; refine sum_congr rfl fun i _ => sum_congr rfl fun k _ => sum_congr rfl fun l _ => ?_
  --> i : ℕ;  x✝² : i ∈ range N;  k : ℕ;  x✝¹ : k ∈ range N;  l : ℕ;  x✝ : l ∈ range N
  --> ⊢ om * ↑(N - (i + k + l)) * w ![i, k, l] = om * ↑(N - (i + k + l)) / (↑i.factorial * ↑k.factorial * ↑l.factorial * √(Real.pi / om) ^ 3) * ip (pr fun d => hg al 1 a (c d) (![i, k, l] d)) u ^ 2
  rw [ew]; simp only [w, nr, Matrix.cons_val]; /-> ⊢ om * ↑(N - (i + k + l)) * ((ip (e ![i, k, l]) fun x => j x * u x) ^ 2 / …) = om * ↑(N - (i + k + l)) / (↑i.factorial * ↑k.factorial * ↑l.factorial * √(Real.pi / om) ^ 3) * (ip (e ![i, k, l]) fun x => j x * u x) ^ 2 -/ ring
end

section
/-! ### Fermions in finitely many modes, and the conditions on their moments -/

def dl {α : Type} [DecidableEq α] (a b : α) : ℝ := if a = b then 1 else 0
lemma three_mul' (x : ℝ) : 3 * x = x + x + x := by ring
lemma dl_comm {α : Type} [DecidableEq α] (a b : α) : dl a b = dl b a := by simp only [dl, eq_comm]

section
variable {J : Type} [Fintype J] [DecidableEq J] {k : ℕ}
abbrev Fk (J : Type) (k : ℕ) := (Fin k → J) → ℝ
def an (x : J) : Fk J (k + 1) →ₗ[ℝ] Fk J k := ⟨⟨fun F l => F (Fin.cons x l), fun _ _ => rfl⟩, fun _ _ => rfl⟩
def glue {j : ℕ} (T : J → Fk J j →ₗ[ℝ] Fk J k) : Fk J j →ₗ[ℝ] Fk J (k + 1) := LinearMap.pi fun l => LinearMap.proj (Fin.tail l) ∘ₗ T (l 0)
lemma an_glue {j : ℕ} (T : J → Fk J j →ₗ[ℝ] Fk J k) (x F) : an x (glue T F) = T x F := by ext l; /-> l : Fin k → J  ⊢ (an x) ((glue T) F) l = (T x) F l -/ simp [an, glue]
def cr : {k : ℕ} → J → Fk J k →ₗ[ℝ] Fk J (k + 1)
  | 0, p => glue fun x => dl x p • LinearMap.id
  | _ + 1, p => glue fun x => dl x p • LinearMap.id - cr p ∘ₗ an x
lemma an_cr0 (x p : J) (F : Fk J 0) : an x (cr p F) = dl x p • F := by rw [cr, an_glue]; /-> ⊢ (dl x p • LinearMap.id) F = dl x p • F -/ rfl
lemma an_cr (x p : J) (F : Fk J (k + 1)) : an x (cr p F) = dl x p • F - cr p (an x F) := by rw [cr, an_glue]; /-> ⊢ (dl x p • LinearMap.id - cr p ∘ₗ an x) F = dl x p • F - (cr p) ((an x) F) -/ rfl

def Anti : {k : ℕ} → Fk J k → Prop
  | 0, _ => True
  | 1, _ => True
  | _ + 2, F => (∀ x y, an x (an y F) = -an y (an x F)) ∧ ∀ x, Anti (an x F)

lemma Anti.an {F : Fk J (k + 1)} (h : Anti F) (x) : Anti (an x F) := by cases k; trivial; /-> F : Fk J (n✝ + 1 + 1) -/ exact h.2 x
lemma Anti.comb {F G : Fk J k} (f : Anti F) (g : Anti G) (c : ℝ) : Anti (c • F - G) := by
  induction k using Nat.twoStepInduction with
  --> F G : Fk J 0
  | zero => trivial
  --> F G : Fk J 1
  | one => trivial
  --> a✝ : ∀ {F G : Fk J k}, Anti F → Anti G → Anti (c • F - G)
  --> ih : ∀ {F G : Fk J (k + 1)}, Anti F → Anti G → Anti (c • F - G);  F G : Fk J (k + 2)
  | more k _ ih => exact ⟨fun x y => by simp only [map_sub, map_smul, f.1 x y, g.1 x y]; module, fun x => ih (f.2 x) (g.2 x)⟩
lemma Anti.cr {F : Fk J k} (h : Anti F) (p) : Anti (cr p F) := by
  induction k with
  --> F : Fk J 0
  | zero => trivial
  | succ k ih =>
    --> ih : ∀ {F : Fk J k}, Anti F → Anti ((LB.cr p) F);  F : Fk J (k + 1)
    refine ⟨fun x y => ?_, fun x => by rw [an_cr]; /-> x : J  ⊢ Anti (dl x p • F - (LB.cr p) ((LB.an x) F)) -/ exact h.comb (ih (h.an x)) _⟩
    --> x y : J  ⊢ (LB.an x) ((LB.an y) ((LB.cr p) F)) = -(LB.an y) ((LB.an x) ((LB.cr p) F))
    cases k
    --> ih : ∀ {F : Fk J 0}, Anti F → Anti ((LB.cr p) F);  F : Fk J (0 + 1)
    · simp only [an_cr, an_cr0, map_sub, map_smul]; /-> ⊢ dl y p • (LB.an x) F - dl x p • (LB.an y) F = -(dl x p • (LB.an y) F - dl y p • (LB.an x) F) -/ module
    --> ih : ∀ {F : Fk J (n✝ + 1)}, Anti F → Anti ((LB.cr p) F);  F : Fk J (n✝ + 1 + 1)
    · simp only [an_cr, map_sub, map_smul, h.1 x y, map_neg]; /-> ⊢ dl y p • (LB.an x) F - (dl x p • (LB.an y) F - -(LB.cr p) ((LB.an y) ((LB.an x) F))) = -(dl x p • (LB.an y) F - (dl y p • (LB.an x) F - (LB.cr p) ((LB.an y) ((LB.an x) F)))) -/ module

def dot : Fk J k →ₗ[ℝ] Fk J k →ₗ[ℝ] ℝ := (k.factorial : ℝ)⁻¹ • dotProductBilin ℝ ℝ
lemma dot_def (F G : Fk J k) : dot F G = (k.factorial : ℝ)⁻¹ * ∑ l, F l * G l := rfl
lemma dot_comm (F G : Fk J k) : dot F G = dot G F := by simp only [dot_def, mul_comm]
lemma dot_an (F G : Fk J (k + 1)) : ∑ x, dot (an x F) (an x G) = (k + 1) * dot F G := by
  simp only [dot_def, ← mul_sum]; rw [← (Fin.consEquiv fun _ => J).sum_comp, Fintype.sum_prod_type, ← mul_assoc]
  --> ⊢ (↑k.factorial)⁻¹ * ∑ i, ∑ l, (an i) F l * (an i) G l = (↑k + 1) * (↑(k + 1).factorial)⁻¹ * ∑ x, ∑ y, F ((Fin.consEquiv fun x => J) (x, y)) * G ((Fin.consEquiv fun x => J) (x, y))
  congr 1; rw [Nat.factorial_succ]; push_cast; /-> ⊢ (↑k.factorial)⁻¹ = (↑k + 1) * ((↑k + 1) * ↑k.factorial)⁻¹ -/ field_simp

lemma dot_cr (p) (F : Fk J k) {G} (h : Anti G) : dot (cr p F) G = dot F (an p G) := by
  induction k with
  --> F : Fk J 0;  G : Fk J (0 + 1)
  | zero => have := dot_an (cr p F) G; simp only [an_cr0, map_smul, LinearMap.smul_apply] at this; /-> this : ∑ x, dl x p • (dot F) ((an x) G) = (↑0 + 1) * (dot ((cr p) F)) G -/ simpa [dl] using this.symm
  | succ k ih =>
    --> ih : ∀ (F : Fk J k) {G : Fk J (k + 1)}, Anti G → (dot ((cr p) F)) G = (dot F) ((an p) G)
    --> F : Fk J (k + 1);  G : Fk J (k + 1 + 1)
    have := dot_an (cr p F) G
    --> this : ∑ x, (dot ((an x) ((cr p) F))) ((an x) G) = (↑(k + 1) + 1) * (dot ((cr p) F)) G
    simp only [an_cr, map_sub, map_smul, LinearMap.smul_apply, LinearMap.sub_apply, ih _ (h.2 _), h.1 p, map_neg, sub_neg_eq_add, sum_add_distrib, dot_an] at this
    --> this : ∑ x, dl x p • (dot F) ((an x) G) + (↑k + 1) * (dot F) ((an p) G) = (↑(k + 1) + 1) * (dot ((cr p) F)) G
    simp [dl] at this
    --> this : (dot F) ((an p) G) + (↑k + 1) * (dot F) ((an p) G) = (↑k + 1 + 1) * (dot ((cr p) F)) G
    exact mul_left_cancel₀ (a := (k + 1 + 1 : ℝ)) (by positivity) (by linarith)
lemma dot_cr' (p) (F : Fk J k) {G} (h : Anti G) : dot G (cr p F) = dot (an p G) F := by rw [dot_comm, dot_cr _ _ h, dot_comm]
lemma cr_cr (p q) {F G : Fk J (k + 1)} (f : Anti F) (h : Anti G) : dot (cr p F) (cr q G) = dl p q * dot F G - dot (an q F) (an p G) := by
  rw [dot_cr _ _ (h.cr q), an_cr, map_sub, map_smul, dot_cr' _ _ f]; /-> ⊢ dl p q • (dot F) G - (dot ((an q) F)) ((an p) G) = dl p q * (dot F) G - (dot ((an q) F)) ((an p) G) -/ rfl

def Psd {κ : Type} [Fintype κ] (Z : κ → κ → ℝ) : Prop := ∀ v : κ → ℝ, 0 ≤ ∑ x, ∑ y, v x * Z x y * v y
def Ker (Z : ℕ → ℕ → ℝ) : Prop := (∀ i j, Z i j = Z j i) ∧ ∀ {κ : Type} [Fintype κ] (f : κ → ℕ), Psd fun x y => Z (f x) (f y)

lemma psd_dot {κ S : Type} [Fintype κ] {Z : κ → κ → ℝ} (h : Psd Z) (s : Finset S) (u : κ → S → Fk J k) : 0 ≤ ∑ x, ∑ y, Z x y * ∑ σ ∈ s, dot (u x σ) (u y σ) := by
  have : 0 ≤ ∑ σ ∈ s, ∑ l, (k.factorial : ℝ)⁻¹ * ∑ x, ∑ y, u x σ l * Z x y * u y σ l := sum_nonneg fun _ _ => sum_nonneg fun _ _ => mul_nonneg (by positivity) (h _)
  refine this.trans (le_of_eq ?_); simp only [dot_def, mul_sum, ← sum_product' s univ]
  --> ⊢ ∑ x ∈ s ×ˢ univ, ∑ x_1, ∑ i, (↑k.factorial)⁻¹ * (u x_1 x.1 x.2 * Z x_1 i * u i x.1 x.2) = ∑ x, ∑ x_1, ∑ i ∈ s ×ˢ univ, Z x x_1 * ((↑k.factorial)⁻¹ * (u x i.1 i.2 * u x_1 i.1 i.2))
  rw [sum_comm]; congr! 1; rw [sum_comm]; congr! 2; /-> x✝² : κ;  a✝² : x✝² ∈ univ;  x✝¹ : κ;  a✝¹ : x✝¹ ∈ univ;  x✝ : S × (Fin k → J);  a✝ : x✝ ∈ s ×ˢ univ  ⊢ (↑k.factorial)⁻¹ * (u x✝² x✝.1 x✝.2 * Z x✝² x✝¹ * u x✝¹ x✝.1 x✝.2) = Z x✝² x✝¹ * ((↑k.factorial)⁻¹ * (u x✝² x✝.1 x✝.2 * u x✝¹ x✝.1 x✝.2)) -/ ring

lemma ker_dot {κ μ S : Type} [Fintype κ] [Fintype μ] [Fintype S] {Z} (h : Ker Z) (f : κ → ℕ) (g : μ → ℕ) (u : κ → S → Fk J k) (w : μ → S → Fk J k) :
    0 ≤ ∑ x, ∑ y, Z (f x) (f y) * ∑ σ, dot (u x σ) (u y σ) + 2 * ∑ x, ∑ y, Z (f x) (g y) * ∑ σ, dot (u x σ) (w y σ) + ∑ x, ∑ y, Z (g x) (g y) * ∑ σ, dot (w x σ) (w y σ) := by
  have := psd_dot (h.2 (Sum.elim f g)) univ (Sum.elim u w)
  --> this : 0 ≤ ∑ x, ∑ y, Z (Sum.elim f g x) (Sum.elim f g y) * ∑ σ, (dot (Sum.elim u w x σ)) (Sum.elim u w y σ)
  simp only [Fintype.sum_sum_type, Sum.elim_inl, Sum.elim_inr, sum_add_distrib] at this
  --> this : 0 ≤ ∑ a₁, ∑ a₁_1, Z (f a₁) (f a₁_1) * ∑ σ, (dot (u a₁ σ)) (u a₁_1 σ) + ∑ a₂, ∑ a₁, Z (g a₂) (f a₁) * ∑ σ, (dot (w a₂ σ)) (u a₁ σ) + (∑ a₁, ∑ a₂, Z (f a₁) (g a₂) * ∑ σ, (dot (u a₁ σ)) (w a₂ σ) + ∑ a₂, ∑ a₂_1, Z (g a₂) (g a₂_1) * ∑ σ, (dot (w a₂ σ)) (w a₂_1 σ))
  rw [sum_comm (γ := μ) (α := κ)] at this; simp only [h.1 (g _) (f _), dot_comm (w _ _) (u _ _)] at this; /-> this : 0 ≤ … + ∑ x, ∑ x_1, Z (f x) (g x_1) * ∑ x_2, (dot (u x x_2)) (w x_1 x_2) + (∑ x, ∑ x_1, Z (f x) (g x_1) * ∑ x_2, (dot (u x x_2)) (w x_1 x_2) + …) -/ linarith

variable (Ψ : Fk J 6)
def g1 (p q : J) : ℝ := dot (an p Ψ) (an q Ψ)
def g2 (p q r s : J) : ℝ := dot (an q (an p Ψ)) (an s (an r Ψ))
variable {Ψ} (h : Anti Ψ)
include h
lemma g2_l (p q r s) : g2 Ψ p q r s = -g2 Ψ q p r s := by simp [g2, h.1 q p]
lemma g2_r (p q r s) : g2 Ψ p q r s = -g2 Ψ p q s r := by simp [g2, h.1 s r]
lemma gG (p q P Q) : dot (cr p (an q Ψ)) (cr P (an Q Ψ)) = dl p P * g1 Ψ q Q + g2 Ψ q P p Q := by
  rw [cr_cr _ _ (h.an _) (h.an _), g2_r h]; /-> ⊢ dl p P * (dot ((an q) Ψ)) ((an Q) Ψ) - (dot ((an P) ((an q) Ψ))) ((an p) ((an Q) Ψ)) = dl p P * g1 Ψ q Q + -g2 Ψ q P Q p -/ rfl
lemma gA (p q r P) : dot (cr p (an q (an r Ψ))) (an P Ψ) = g2 Ψ r q P p := dot_cr _ _ (h.an _)
lemma gB (p q r P) : dot (cr r (cr q (an p Ψ))) (cr P Ψ) = dl r P * g1 Ψ q p - dl q P * g1 Ψ r p - g2 Ψ r q P p := by
  rw [dot_comm, cr_cr _ _ h ((h.an _).cr _), an_cr, map_sub, map_smul, dot_cr' _ _ h, dot_cr' _ _ (h.an _), g2_r h, dl_comm r, dl_comm q]
  --> ⊢ dl P r * (dot ((an q) Ψ)) ((an p) Ψ) - (dl P q • (dot ((an r) Ψ)) ((an p) Ψ) - (dot ((an q) ((an r) Ψ))) ((an P) ((an p) Ψ))) = dl P r * g1 Ψ q p - dl P q * g1 Ψ r p - -g2 Ψ r q p P
  simp only [g1, g2, smul_eq_mul]; /-> ⊢ … - (dl P q * (dot ((an r) Ψ)) ((an p) Ψ) - …) = dl P r * (dot ((an q) Ψ)) ((an p) Ψ) - dl P q * (dot ((an r) Ψ)) ((an p) Ψ) - -(dot ((an q) ((an r) Ψ))) ((an P) ((an p) Ψ)) -/ ring
lemma gT (p q r P Q R) : dot (cr p (an q (an r Ψ))) (cr P (an Q (an R Ψ))) + dot (cr r (cr q (an p Ψ))) (cr R (cr Q (an P Ψ))) =
    dl p P * g2 Ψ r q R Q + (dl r R * dl q Q - dl q R * dl r Q) * g1 Ψ P p + dl r R * g2 Ψ P q Q p - dl q Q * g2 Ψ P r p R - dl q R * g2 Ψ P r Q p - dl r Q * g2 Ψ P q R p := by
  have c x y z : an x (an y (an z Ψ)) = an y (an z (an x Ψ)) := by rw [(h.2 z).1, h.1 x z]; /-> ⊢ -(an y) (-(an z) ((an x) Ψ)) = (an y) ((an z) ((an x) Ψ)) -/ simp
  rw [dot_comm (cr r _), cr_cr R r ((h.an _).cr _) ((h.an _).cr _), gG h, g2_r h P r Q p, g2_r h P q R p]
  --> ⊢ … + (dl R r * (dl Q q * g1 Ψ P p + g2 Ψ P q Q p) - (dot ((an r) ((cr Q) ((an P) Ψ)))) ((an R) ((cr q) ((an p) Ψ)))) = … - dl q R * -g2 Ψ P r p Q - dl r Q * -g2 Ψ P q p R
  simp only [an_cr, map_sub, map_smul, LinearMap.smul_apply, LinearMap.sub_apply, cr_cr _ _ ((h.an _).an _) ((h.an _).an _), dot_cr _ _ (h.an _), dot_cr' _ _ (h.an _),
    c P q r, c p Q R, g1, g2, smul_eq_mul, dl_comm R, dl_comm Q q]
  ring
end

section
variable {ι : Type} [Fintype ι] [DecidableEq ι] (Ψ : Fk (ι × Bool) 6)
def ga (p q : ι) : ℝ := ∑ σ, g1 Ψ (p, σ) (q, σ)
def Ga (p q r s : ι) : ℝ := ∑ σ, ∑ τ, g2 Ψ (p, σ) (q, τ) (r, σ) (s, τ)

structure FState : Prop where
  swap : ∀ i j, i ≠ j → ∀ l, Ψ (l ∘ Equiv.swap i j) = -Ψ l
  spin : ∀ l, ∑ j : Fin 5, Ψ (fun i => ((l i).1, (l (Equiv.swap 0 j.succ i)).2)) = Ψ l

lemma cons_swap {α : Type} {k} (x : α) (l : Fin k → α) (i j) : (Fin.cons x (l ∘ Equiv.swap i j) : _ → α) = Fin.cons x l ∘ Equiv.swap i.succ j.succ :=
  Matrix.cons_swap ..

lemma anti_of_swap {J : Type} [Fintype J] [DecidableEq J] {k} {F : Fk J k} (h : ∀ i j, i ≠ j → ∀ l, F (l ∘ Equiv.swap i j) = -F l) : Anti F := by
  induction k using Nat.twoStepInduction with
  --> F : Fk J 0;  h : ∀ (i j : Fin 0), i ≠ j → ∀ (l : Fin 0 → J), F (l ∘ ⇑(Equiv.swap i j)) = -F l
  | zero => trivial
  --> F : Fk J 1;  h : ∀ (i j : Fin 1), i ≠ j → ∀ (l : Fin 1 → J), F (l ∘ ⇑(Equiv.swap i j)) = -F l
  | one => trivial
  | more k _ ih =>
    --> a✝ : ∀ {F : Fk J k}, (∀ (i j : Fin k), i ≠ j → ∀ (l : Fin k → J), F (l ∘ ⇑(Equiv.swap i j)) = -F l) → Anti F
    --> ih : ∀ {F : Fk J (k + 1)}, (∀ (i j : Fin (k + 1)), i ≠ j → ∀ (l : Fin (k + 1) → J), F (l ∘ ⇑(Equiv.swap i j)) = -F l) → Anti F
    --> F : Fk J (k + 2)
    --> h : ∀ (i j : Fin (k + 2)), i ≠ j → ∀ (l : Fin (k + 2) → J), F (l ∘ ⇑(Equiv.swap i j)) = -F l
    refine ⟨fun x y => funext fun l => Eq.trans (congr_arg F ?_) (h 0 1 (by simp) _), fun x => ih fun i j ne l => Eq.trans (congr_arg F (cons_swap ..)) (h _ _ (by simpa) _)⟩
    --> x y : J;  l : Fin k → J  ⊢ Fin.cons y (Fin.cons x l) = Fin.cons x (Fin.cons y l) ∘ ⇑(Equiv.swap 0 1)
    exact (Matrix.cons_cons_comp_swap_zero_one x y l).symm

variable {Ψ} (H : FState Ψ)
lemma trace1 : ∑ b, ga Ψ b b = 6 * dot Ψ Ψ := by
  have := dot_an Ψ Ψ; rw [Fintype.sum_prod_type] at this; /-> this : ∑ x, ∑ y, (dot ((an (x, y)) Ψ)) ((an (x, y)) Ψ) = (↑5 + 1) * (dot Ψ) Ψ -/ exact this.trans (by norm_num)
lemma trace2 (p r) : ∑ b, Ga Ψ p b r b = 5 * ga Ψ p r := by
  simp only [Ga, ga, mul_sum]; rw [sum_comm]; congr! 1 with σ
  --> σ : Bool;  a✝ : σ ∈ univ  ⊢ ∑ x, ∑ τ, g2 Ψ (p, σ) (x, τ) (r, σ) (x, τ) = 5 * g1 Ψ (p, σ) (r, σ)
  have := dot_an (an (p, σ) Ψ) (an (r, σ) Ψ); rw [Fintype.sum_prod_type] at this; /-> this : ∑ x, ∑ y, (dot ((an (x, y)) ((an (p, σ)) Ψ))) ((an (x, y)) ((an (r, σ)) Ψ)) = (↑4 + 1) * (dot ((an (p, σ)) Ψ)) ((an (r, σ)) Ψ) -/ exact this.trans (by norm_num [g1])
lemma Ga_comm (p q r s) : Ga Ψ p q r s = Ga Ψ r s p q := sum_congr rfl fun _ _ => sum_congr rfl fun _ _ => dot_comm _ _
lemma dl_pair (p q : ι) (σ τ : Bool) : dl (p, σ) (q, τ) = if σ = τ then dl p q else 0 := by by_cases e : σ = τ <;> simp [dl, e]
include H
lemma FState.anti : Anti Ψ := anti_of_swap H.swap
lemma Ga_swap (p q r s) : Ga Ψ p q r s = Ga Ψ q p s r := by
  rw [Ga, sum_comm, Ga]; congr! 2; /-> x✝¹ : Bool;  a✝¹ : x✝¹ ∈ univ;  x✝ : Bool;  a✝ : x✝ ∈ univ  ⊢ g2 Ψ (p, x✝) (q, x✝¹) (r, x✝) (s, x✝¹) = g2 Ψ (q, x✝¹) (p, x✝) (s, x✝¹) (r, x✝) -/ rw [g2_l H.anti, g2_r H.anti, neg_neg]
lemma trace3 (p r) : ∑ b, Ga Ψ p b b r = -ga Ψ p r := by
  let sp (j : Fin 6) (l : Fin 6 → ι × Bool) i := ((l i).1, (l (Equiv.swap 0 j i)).2)
  let M (j : Fin 5) σ := ∑ l : Fin 5 → ι × Bool, Ψ (Fin.cons (p, σ) l) * Ψ (sp j.succ (Fin.cons (r, σ) l))
  have a j σ : M j σ = M 0 σ := by
    by_cases e : j = 0; /-> e : j = 0 -/ rw [e]
    --> e : ¬j = 0
    refine Fintype.sum_bijective (· ∘ Equiv.swap 0 j) (Equiv.swap 0 j).bijective.comp_right _ _ fun l => ?_
    --> l : Fin 5 → ι × Bool
    --> ⊢ Ψ (Fin.cons (p, σ) l) * Ψ (sp j.succ (Fin.cons (r, σ) l)) = Ψ (Fin.cons (p, σ) (l ∘ ⇑(Equiv.swap 0 j))) * Ψ (sp (Fin.succ 0) (Fin.cons (r, σ) (l ∘ ⇑(Equiv.swap 0 j))))
    have k l : sp (Fin.succ 0) (l ∘ Equiv.swap (Fin.succ 0) j.succ) = sp j.succ l ∘ Equiv.swap (Fin.succ 0) j.succ := by
      ext1 i; simp only [sp, Function.comp]; congr 3; clear * -; revert i j; /-> ⊢ ∀ (j : Fin 5) (i : Fin 6), (Equiv.swap (Fin.succ 0) j.succ) ((Equiv.swap 0 (Fin.succ 0)) i) = (Equiv.swap 0 j.succ) ((Equiv.swap (Fin.succ 0) j.succ) i) -/ decide
    have ne : Fin.succ 0 ≠ j.succ := fun E => e (Fin.succ_injective _ E).symm
    simp only [cons_swap, k, H.swap _ _ ne, neg_mul_neg]
  simp only [Ga, ga, ← sum_neg_distrib]; rw [sum_comm]; congr! 1 with σ
  --> σ : Bool;  a✝ : σ ∈ univ  ⊢ ∑ x, ∑ τ, g2 Ψ (p, σ) (x, τ) (x, σ) (r, τ) = -g1 Ψ (p, σ) (r, σ)
  have b : ∑ j, M j σ = 120 * g1 Ψ (p, σ) (r, σ) := by
    rw [sum_comm]; simp only [← mul_sum, sp, H.spin, g1, dot_def, ← mul_assoc]; /-> ⊢ ∑ x, Ψ (Fin.cons (p, σ) x) * Ψ (Fin.cons (r, σ) x) = 120 * (↑(Nat.factorial 5))⁻¹ * ∑ l, (an (p, σ)) Ψ l * (an (r, σ)) Ψ l -/ norm_num [Nat.factorial, an]
  have c : M 0 σ = -24 * ∑ b, ∑ τ, g2 Ψ (p, σ) (b, τ) (b, σ) (r, τ) := by
    simp only [M]; rw [← (Fin.consEquiv fun _ => ι × Bool).sum_comp]; simp only [Fintype.sum_prod_type, mul_sum]; congr! 2 with b _ τ
    --> b : ι;  a✝¹ : b ∈ univ;  τ : Bool;  a✝ : τ ∈ univ
    --> ⊢ ∑ y, Ψ (Fin.cons (p, σ) ((Fin.consEquiv fun x => ι × Bool) ((b, τ), y))) * Ψ (sp (Fin.succ 0) (Fin.cons (r, σ) ((Fin.consEquiv fun x => ι × Bool) ((b, τ), y)))) = -24 * g2 Ψ (p, σ) (b, τ) (b, σ) (r, τ)
    rw [g2_r H.anti, g2, dot_def, neg_mul_neg, ← mul_assoc, show (24 : ℝ) * ((Nat.factorial 4 : ℕ) : ℝ)⁻¹ = 1 by norm_num [Nat.factorial], one_mul]
    --> ⊢ … = ∑ l, (an (b, τ)) ((an (p, σ)) Ψ) l * (an (b, σ)) ((an (r, τ)) Ψ) l
    refine sum_congr rfl fun l _ => congr_arg₂ (· * ·) rfl (congr_arg Ψ (funext fun i => ?_)); /-> l : Fin 4 → ι × Bool;  x✝ : l ∈ univ;  i : Fin 6  ⊢ sp (Fin.succ 0) (Fin.cons (r, σ) ((Fin.consEquiv fun x => ι × Bool) ((b, τ), l))) i = Fin.cons (r, τ) (Fin.cons (b, σ) l) i -/ fin_cases i <;> rfl
  simp only [a, sum_const, card_univ, Fintype.card_fin, nsmul_eq_mul] at b; push_cast at b; /-> b : 5 * M 0 σ = 120 * g1 Ψ (p, σ) (r, σ) -/ linarith

def eG (Ψ : Fk (ι × Bool) 6) (p q : ι) : Fk (ι × Bool) 6 := ∑ σ, cr (p, σ) (an (q, σ) Ψ)
def sG (Ψ : Fk (ι × Bool) 6) (p q : ι) (σ : Bool × Bool) : Fk (ι × Bool) 6 := cr (p, σ.1) (an (q, σ.2) Ψ) - (if σ.1 = σ.2 then 1 / 2 else 0 : ℝ) • eG Ψ p q
macro "spins" : tactic => `(tactic| simp only [Fintype.sum_prod_type, Fintype.sum_bool, dl_pair, ga, Ga, if_true, Bool.true_eq_false, Bool.false_eq_true, if_false,
  map_add, map_sub, map_smul, LinearMap.add_apply, LinearMap.sub_apply, LinearMap.smul_apply, smul_eq_mul])
lemma fG0 (p q P Q) : dot (eG Ψ p q) (eG Ψ P Q) = dl p P * ga Ψ q Q + Ga Ψ q P p Q := by
  simp only [eG]; spins; simp only [gG H.anti]; spins; ring
lemma fG1 (p q P Q) : ∑ σ, dot (sG Ψ p q σ) (sG Ψ P Q σ) = 1 / 2 * (3 * (dl p P * ga Ψ q Q) - 2 * Ga Ψ q P Q p - Ga Ψ q P p Q) := by
  simp only [sG, eG]; spins; simp only [gG H.anti, g2_r H.anti _ _ (Q, _) (p, _)]; spins; ring
def dG (Ψ : Fk (ι × Bool) 6) (s : ℝ) (p q : ι) (σ : Bool × Bool) : Fk (ι × Bool) 4 := an (q, σ.2) (an (p, σ.1) Ψ) + s • an (p, σ.2) (an (q, σ.1) Ψ)
lemma fD {s : ℝ} (e : s * s = 1) (p q P Q) : ∑ σ, dot (dG Ψ s p q σ) (dG Ψ s P Q σ) = 2 * (Ga Ψ p q P Q + s * Ga Ψ p q Q P) := by
  trans Ga Ψ p q P Q + s * Ga Ψ p q Q P + s * Ga Ψ q p P Q + s * s * Ga Ψ q p Q P
  --> ⊢ … = Ga Ψ p q P Q + s * Ga Ψ p q Q P + s * Ga Ψ q p P Q + s * s * Ga Ψ q p Q P
  · simp only [dG]; spins; simp only [g2]; ring
  --> ⊢ Ga Ψ p q P Q + s * Ga Ψ p q Q P + s * Ga Ψ q p P Q + s * s * Ga Ψ q p Q P = …
  · rw [Ga_swap H q p, Ga_swap H q p, e]; /-> ⊢ Ga Ψ p q P Q + s * Ga Ψ p q Q P + s * Ga Ψ p q Q P + 1 * Ga Ψ p q P Q = 2 * (Ga Ψ p q P Q + s * Ga Ψ p q Q P) -/ ring

macro "reorder " f:term : tactic => `(tactic| (
  simp only [← Fintype.sum_prod_type']
  refine Fintype.sum_bijective ?e (Finite.injective_iff_bijective.1 ?i) _ _ ?h
  case e => exact $f
  case i => intro x y; simp +contextual [Prod.ext_iff]
  case h => exact fun _ => rfl))
macro "spread" loc:(Lean.Parser.Tactic.location)? : tactic => `(tactic| simp only [Fintype.sum_prod_type, mul_add, mul_sub, add_mul, sub_mul, sum_add_distrib, sum_sub_distrib,
  dl, ite_mul, mul_ite, one_mul, zero_mul, mul_zero, sum_ite_irrel, sum_const_zero, sum_ite_eq, mem_univ, if_true, sum_mul, two_mul, three_mul'] $(loc)?)

variable {n : ℕ} {m : Fin n → ι} (inj : m.Injective) {Z : ℕ → ℕ → ℝ} (K : Ker Z)
def Lf (Ψ : Fk (ι × Bool) 6) (m : Fin n → ι) (c0 : ℝ) (c1 : Fin n → Fin n → ℝ) (c2 : Fin n → Fin n → Fin n → Fin n → ℝ) : ℝ :=
  c0 * dot Ψ Ψ + ∑ p, ∑ q, c1 p q * ga Ψ (m p) (m q) + ∑ p, ∑ q, ∑ r, ∑ s, c2 p q r s * Ga Ψ (m p) (m q) (m r) (m s)
include inj K

lemma condG (i j : Fin n → Fin n → ℕ) (o : ℕ) : 0 ≤ Lf Ψ m (Z o o) (fun a b => 2 * Z (i b a) o + ∑ k, (Z (i k a) (i k b) + 3 * Z (j k a) (j k b)))
    fun a b c d => Z (i c a) (i b d) - Z (j c a) (j b d) - 2 * Z (j d a) (j b c) := by
  have h0 := ker_dot K (fun x : Fin n × Fin n => i x.1 x.2) (fun _ : Unit => o) (fun x (_ : Unit) => eG Ψ (m x.1) (m x.2)) fun _ _ => Ψ
  --> h0 : 0 ≤ ∑ x, ∑ y, Z (i x.1 x.2) (i y.1 y.2) * ∑ σ, (dot (eG Ψ (m x.1) (m x.2))) (eG Ψ (m y.1) (m y.2)) + 2 * ∑ x, ∑ y, Z (i x.1 x.2) o * ∑ σ, (dot (eG Ψ (m x.1) (m x.2))) Ψ + ∑ x, ∑ y, Z o o * ∑ σ, (dot Ψ) Ψ
  have h1 := psd_dot (K.2 fun x : Fin n × Fin n => j x.1 x.2) univ fun x => sG Ψ (m x.1) (m x.2)
  --> h1 : 0 ≤ ∑ x, ∑ y, Z (j x.1 x.2) (j y.1 y.2) * ∑ σ, (dot (sG Ψ (m x.1) (m x.2) σ)) (sG Ψ (m y.1) (m y.2) σ)
  have e p q : dot (eG Ψ p q) Ψ = ga Ψ q p := by simp only [eG, map_sum, LinearMap.sum_apply, dot_cr _ _ H.anti]; /-> ⊢ ∑ x, (dot ((an (q, x)) Ψ)) ((an (p, x)) Ψ) = ga Ψ q p -/ rfl
  have d p q : dl (m p) (m q) = dl p q := by simp only [dl, inj.eq_iff]
  simp only [Fintype.sum_unique (ι := Unit), fG0 H, e, d] at h0; simp only [fG1 H, d, mul_left_comm _ (1 / 2 : ℝ), ← mul_sum] at h1
  --> h0 : 0 ≤ ∑ x, ∑ x_1, Z (i x.1 x.2) (i x_1.1 x_1.2) * (dl x.1 x_1.1 * ga Ψ (m x.2) (m x_1.2) + Ga Ψ (m x.2) (m x_1.1) (m x.1) (m x_1.2)) + 2 * ∑ x, Z (i x.1 x.2) o * ga Ψ (m x.2) (m x.1) + Z o o * (dot Ψ) Ψ
  --> h1 : 0 ≤ 1 / 2 * ∑ i, ∑ i_1, Z (j i.1 i.2) (j i_1.1 i_1.2) * (3 * (dl i.1 i_1.1 * ga Ψ (m i.2) (m i_1.2)) - 2 * Ga Ψ (m i.2) (m i_1.1) (m i_1.2) (m i.1) - Ga Ψ (m i.2) (m i_1.1) (m i.1) (m i_1.2))
  replace h1 := nonneg_of_mul_nonneg_right h1 (by norm_num)
  --> h1 : 0 ≤ ∑ i, ∑ i_1, Z (j i.1 i.2) (j i_1.1 i_1.2) * (3 * (dl i.1 i_1.1 * ga Ψ (m i.2) (m i_1.2)) - 2 * Ga Ψ (m i.2) (m i_1.1) (m i_1.2) (m i.1) - Ga Ψ (m i.2) (m i_1.1) (m i.1) (m i_1.2))
  have r1 (i : Fin n → Fin n → ℕ) : ∑ k, ∑ a, ∑ b, Z (i k a) (i k b) * ga Ψ (m a) (m b) = ∑ a, ∑ b, ∑ k, Z (i k a) (i k b) * ga Ψ (m a) (m b) := by reorder fun (k, a, b) => (a, b, k)
  have r2 (i : Fin n → Fin n → ℕ) : ∑ c, ∑ a, ∑ b, ∑ d, Z (i c a) (i b d) * Ga Ψ (m a) (m b) (m c) (m d) = ∑ a, ∑ b, ∑ c, ∑ d, Z (i c a) (i b d) * Ga Ψ (m a) (m b) (m c) (m d) := by
    reorder fun (c, a, b, d) => (a, b, c, d)
  have r3 : ∑ d, ∑ a, ∑ b, ∑ c, Z (j d a) (j b c) * Ga Ψ (m a) (m b) (m c) (m d) = ∑ a, ∑ b, ∑ c, ∑ d, Z (j d a) (j b c) * Ga Ψ (m a) (m b) (m c) (m d) := by
    reorder fun (d, a, b, c) => (a, b, c, d)
  have r4 := sum_comm (s := univ) (t := univ) (f := fun b a => Z (i b a) o * ga Ψ (m a) (m b))
  --> r4 : ∑ x, ∑ y, Z (i x y) o * ga Ψ (m y) (m x) = ∑ y, ∑ x, Z (i x y) o * ga Ψ (m y) (m x)
  unfold Lf; spread at h0 h1 ⊢; /-> h0 : 0 ≤ ∑ x, ∑ x_1, ∑ x_2, Z (i x x_1) (i x x_2) * ga Ψ (m x_1) (m x_2) + ∑ x, ∑ x_1, ∑ x_2, ∑ x_3, Z (i x x_1) (i x_2 x_3) * Ga Ψ (m x_1) (m x_2) (m x) (m x_3) + (∑ x, ∑ x_1, Z (i x x_1) o * ga Ψ (m x_1) (m x) + ∑ x, ∑ x_1, Z (i x x_1) o * ga Ψ (m x_1) (m x)) + Z o o * (dot Ψ) Ψ  ⊢ (long) -/ linarith only [h0, h1, r1 i, r1 j, r2 i, r2 j, r3, r4]

set_option maxHeartbeats 1000000 in
lemma condT (t : Fin n → Fin n → Fin n → ℕ) (u v : Fin n → ℕ) : 0 ≤ Lf Ψ m (2 * ∑ k, Z (v k) (v k))
    (fun a b => Z (u a) (u b) - Z (v a) (v b) + ∑ k, (2 * (2 * Z (t b a k) (v k) - Z (t b k a) (v k)) + ∑ l, (2 * Z (t b k l) (t a k l) - Z (t b k l) (t a l k))))
    fun a b c d => 2 * (Z (t d b a) (u c) - Z (t d b a) (v c)) +
      ∑ k, (Z (t k b a) (t k d c) + 2 * Z (t d b k) (t a c k) - Z (t c k b) (t a k d) - Z (t d k b) (t a c k) - Z (t d b k) (t a k c)) := by
  obtain ⟨X, hX⟩ : ∃ X : ι → ι → ι → Bool → Fk (ι × Bool) 5, X = fun p q r σ => ∑ τ, cr (p, τ) (an (q, τ) (an (r, σ) Ψ)) := ⟨_, rfl⟩
  obtain ⟨Y, hY⟩ : ∃ Y : ι → ι → ι → Bool → Fk (ι × Bool) 7, Y = fun p q r σ => ∑ τ, cr (r, σ) (cr (q, τ) (an (p, τ) Ψ)) := ⟨_, rfl⟩
  have h0 := ker_dot K (fun x : Fin n × Fin n × Fin n => t x.1 x.2.1 x.2.2) u (fun x => X (m x.1) (m x.2.1) (m x.2.2)) fun x σ => an (m x, σ) Ψ
  --> h0 : 0 ≤ ∑ x, ∑ y, Z (t x.1 x.2.1 x.2.2) (t y.1 y.2.1 y.2.2) * ∑ σ, (dot (X (m x.1) (m x.2.1) (m x.2.2) σ)) (X (m y.1) (m y.2.1) (m y.2.2) σ) + 2 * ∑ x, ∑ y, Z (t x.1 x.2.1 x.2.2) (u y) * ∑ σ, (dot (X (m x.1) (m x.2.1) (m x.2.2) σ)) ((an (m y, σ)) Ψ) + ∑ x, ∑ y, Z (u x) (u y) * ∑ σ, (dot ((an (m x, σ)) Ψ)) ((an (m y, σ)) Ψ)
  have h1 := ker_dot K (fun x : Fin n × Fin n × Fin n => t x.1 x.2.1 x.2.2) v (fun x => Y (m x.1) (m x.2.1) (m x.2.2)) fun x σ => cr (m x, σ) Ψ
  --> h1 : 0 ≤ ∑ x, ∑ y, Z (t x.1 x.2.1 x.2.2) (t y.1 y.2.1 y.2.2) * ∑ σ, (dot (Y (m x.1) (m x.2.1) (m x.2.2) σ)) (Y (m y.1) (m y.2.1) (m y.2.2) σ) + 2 * ∑ x, ∑ y, Z (t x.1 x.2.1 x.2.2) (v y) * ∑ σ, (dot (Y (m x.1) (m x.2.1) (m x.2.2) σ)) ((cr (m y, σ)) Ψ) + ∑ x, ∑ y, Z (v x) (v y) * ∑ σ, (dot ((cr (m x, σ)) Ψ)) ((cr (m y, σ)) Ψ)
  have e1 p q r P Q R : ∑ σ, dot (Y p q r σ) (Y P Q R σ) = dl p P * Ga Ψ r q R Q + 2 * (dl q Q * (dl r R * ga Ψ P p)) - dl r Q * (dl q R * ga Ψ P p) + 2 * (dl r R * Ga Ψ P q Q p)
      - dl q Q * Ga Ψ P r p R - dl q R * Ga Ψ P r Q p - dl r Q * Ga Ψ P q R p - ∑ σ, dot (X p q r σ) (X P Q R σ) := by
    simp only [hX, hY]; spins; simp only [fun p q r P Q R => eq_sub_of_add_eq' (gT H.anti p q r P Q R)]; spins; ring
  have e2 p q r P : ∑ σ, dot (X p q r σ) (an (P, σ) Ψ) = Ga Ψ r q P p := by simp only [hX]; spins; simp only [gA H.anti]
  have e3 p q r P : ∑ σ, dot (Y p q r σ) (cr (P, σ) Ψ) = 2 * (dl r P * ga Ψ q p) - dl q P * ga Ψ r p - Ga Ψ r q P p := by
    simp only [hY]; spins; simp only [gB H.anti]; spins; ring
  have e4 p P : ∑ σ, dot (an (p, σ) Ψ) (an (P, σ) Ψ) = ga Ψ p P := rfl
  have e5 p P : ∑ σ, dot (cr (p, σ) Ψ) (cr (P, σ) Ψ) = 2 * (dl p P * dot Ψ Ψ) - ga Ψ p P := by
    simp only [dot_comm (cr (p, _) Ψ)]; simp only [cr_cr _ _ H.anti H.anti]; spins; simp only [g1, dl_comm P]; /-> ⊢ dl p P * (dot Ψ) Ψ - (dot ((an (p, true)) Ψ)) ((an (P, true)) Ψ) + (dl p P * (dot Ψ) Ψ - (dot ((an (p, false)) Ψ)) ((an (P, false)) Ψ)) = 2 * (dl p P * (dot Ψ) Ψ) - ((dot ((an (p, true)) Ψ)) ((an (P, true)) Ψ) + (dot ((an (p, false)) Ψ)) ((an (P, false)) Ψ)) -/ ring
  have d p q : dl (m p) (m q) = dl p q := by simp only [dl, inj.eq_iff]
  simp only [e1, e2, e3, e4, e5, d] at h0 h1
  --> h0 : 0 ≤ … + 2 * ∑ x, ∑ x_1, Z (t x.1 x.2.1 x.2.2) (u x_1) * Ga Ψ (m x.2.2) (m x.2.1) (m x_1) (m x.1) + ∑ x, ∑ x_1, Z (u x) (u x_1) * ga Ψ (m x) (m x_1)
  have r1 (F : Fin n → Fin n → Fin n → Fin n → Fin n → ℝ) : ∑ k, ∑ b, ∑ a, ∑ d, ∑ c, F a b c d k = ∑ a, ∑ b, ∑ c, ∑ d, ∑ k, F a b c d k := by reorder fun (k, b, a, d, c) => (a, b, c, d, k)
  have r2 (F : Fin n → Fin n → Fin n → Fin n → Fin n → ℝ) : ∑ d, ∑ b, ∑ k, ∑ a, ∑ c, F a b c d k = ∑ a, ∑ b, ∑ c, ∑ d, ∑ k, F a b c d k := by reorder fun (d, b, k, a, c) => (a, b, c, d, k)
  have r3 (F : Fin n → Fin n → Fin n → Fin n → Fin n → ℝ) : ∑ c, ∑ k, ∑ b, ∑ a, ∑ d, F a b c d k = ∑ a, ∑ b, ∑ c, ∑ d, ∑ k, F a b c d k := by reorder fun (c, k, b, a, d) => (a, b, c, d, k)
  have r4 (F : Fin n → Fin n → Fin n → Fin n → Fin n → ℝ) : ∑ d, ∑ k, ∑ b, ∑ a, ∑ c, F a b c d k = ∑ a, ∑ b, ∑ c, ∑ d, ∑ k, F a b c d k := by reorder fun (d, k, b, a, c) => (a, b, c, d, k)
  have r5 (F : Fin n → Fin n → Fin n → Fin n → ℝ) : ∑ d, ∑ b, ∑ a, ∑ c, F a b c d = ∑ a, ∑ b, ∑ c, ∑ d, F a b c d := by reorder fun (d, b, a, c) => (a, b, c, d)
  have r6 (F : Fin n → Fin n → Fin n → Fin n → ℝ) : ∑ b, ∑ c, ∑ d, ∑ a, F a b c d = ∑ a, ∑ b, ∑ c, ∑ d, F a b c d := by reorder fun (b, c, d, a) => (a, b, c, d)
  have r7 (F : Fin n → Fin n → Fin n → ℝ) : ∑ b, ∑ a, ∑ c, F a b c = ∑ a, ∑ b, ∑ c, F a b c := sum_comm
  have r8 (F : Fin n → Fin n → Fin n → ℝ) : ∑ b, ∑ c, ∑ a, F a b c = ∑ a, ∑ b, ∑ c, F a b c := by reorder fun (b, c, a) => (a, b, c)
  unfold Lf; spread at h0 h1 ⊢
  --> h0 : 0 ≤ ∑ x, ∑ x_1, ∑ x_2, ∑ x_3, ∑ x_4, ∑ x_5, Z (t x x_1 x_2) (t x_3 x_4 x_5) * ∑ x_6, (dot (X (m x) (m x_1) (m x_2) x_6)) (X (m x_3) (m x_4) (m x_5) x_6) + (∑ x, ∑ x_1, ∑ x_2, ∑ x_3, Z (t x x_1 x_2) (u x_3) * Ga Ψ (m x_2) (m x_1) (m x_3) (m x) + ∑ x, ∑ x_1, ∑ x_2, ∑ x_3, Z (t x x_1 x_2) (u x_3) * Ga Ψ (m x_2) (m x_1) (m x_3) (m x)) + …
  --> ⊢ (long)
  linarith only [h0, h1, r1 fun a b c d k => Z (t k b a) (t k d c) * Ga Ψ (m a) (m b) (m c) (m d), r2 fun a b c d k => Z (t d b k) (t a c k) * Ga Ψ (m a) (m b) (m c) (m d),
    r3 fun a b c d k => Z (t c k b) (t a k d) * Ga Ψ (m a) (m b) (m c) (m d), r4 fun a b c d k => Z (t d k b) (t a c k) * Ga Ψ (m a) (m b) (m c) (m d),
    r2 fun a b c d k => Z (t d b k) (t a k c) * Ga Ψ (m a) (m b) (m c) (m d), r5 fun a b c d => Z (t d b a) (u c) * Ga Ψ (m a) (m b) (m c) (m d),
    r5 fun a b c d => Z (t d b a) (v c) * Ga Ψ (m a) (m b) (m c) (m d), r6 fun a b k l => Z (t b k l) (t a k l) * ga Ψ (m a) (m b), r6 fun a b k l => Z (t b k l) (t a l k) * ga Ψ (m a) (m b),
    r7 fun a b k => Z (t b a k) (v k) * ga Ψ (m a) (m b), r8 fun a b k => Z (t b k a) (v k) * ga Ψ (m a) (m b)]

/-- The conditions that involve the electrons outside the orbitals. -/
lemma condO {S : Fin n → Fin n → ℝ} (hS : Psd S) (t u v : Fin n → ℕ) {x y ν : ℝ} (hx : 0 ≤ x) (hy : 0 ≤ y) {A B : Fin n → Fin n → ℝ}
    (hν : ν = 2 * x + 3 * y + ∑ k, (Z (u k) (u k) + 3 * Z (v k) (v k)))
    (hA : ∀ a b, A a b = (S a b + Z (t a) (t b) - (x + y) * dl a b) / 2 - 2 * Z (v a) (v b))
    (hB : ∀ a b, B a b = (S a b - Z (t a) (t b) - (x - y) * dl a b) / 2 + Z (u a) (u b) - Z (v a) (v b)) :
    0 ≤ Lf Ψ m (6 * ν) (fun a b => 5 * A a b - B a b - ν * dl a b) fun a b c d => -(dl b d * A a c + dl b c * B a d) := by
  let O := (univ.image m)ᶜ
  have sp (f : ι → ℝ) : ∑ b ∈ O, f b = ∑ b, f b - ∑ q, f (m q) := by rw [← sum_compl_add_sum (univ.image m), sum_image inj.injOn]; /-> ⊢ ∑ b ∈ O, f b = ∑ i ∈ (image m univ)ᶜ, f i + ∑ x, f (m x) - ∑ q, f (m q) -/ simp [O]
  obtain ⟨α, hα⟩ : ∃ α : Fin n → Fin n → ℝ, ∀ p r, ∑ b ∈ O, Ga Ψ (m p) b (m r) b = α p r := ⟨_, fun _ _ => rfl⟩
  obtain ⟨β, hβ⟩ : ∃ β : Fin n → Fin n → ℝ, ∀ p r, ∑ b ∈ O, Ga Ψ (m p) b b (m r) = β p r := ⟨_, fun _ _ => rfl⟩
  obtain ⟨N, hN⟩ : ∃ N, ∑ b ∈ O, ga Ψ b b = N := ⟨_, rfl⟩
  have d p q : dl (m p) (m q) = dl p q := by simp only [dl, inj.eq_iff]
  have h1 {S : Fin n → Fin n → ℝ} (hS : Psd S) {s : ℝ} (e : s * s = 1) : 0 ≤ ∑ a, ∑ b, S a b * (2 * (α a b + s * β a b)) := by
    simpa only [sum_product, fD H e, ← mul_sum, sum_add_distrib, hα, hβ] using psd_dot hS (O ×ˢ univ) fun p b => dG Ψ s (m p) b.1 b.2
  have h2 {s : ℝ} (e : s * s = 1) : 0 ≤ (5 - s) * N - ∑ a, ∑ b, dl a b * (α a b + s * β a b) := by
    have : 0 ≤ ∑ a ∈ O, ∑ b ∈ O, (Ga Ψ a b a b + s * Ga Ψ a b b a) := sum_nonneg fun a _ => sum_nonneg fun b _ => by
      --> a : ι;  x✝¹ : a ∈ O;  b : ι;  x✝ : b ∈ O  ⊢ 0 ≤ Ga Ψ a b a b + s * Ga Ψ a b b a
      have := psd_dot (Z := fun _ _ : Unit => 1) (fun v => by simp [mul_self_nonneg]) univ fun _ => dG Ψ s a b
      --> this : 0 ≤ ∑ x, ∑ y, 1 * ∑ σ, (dot (dG Ψ s a b σ)) (dG Ψ s a b σ)
      simp only [fD H e] at this; /-> this : 0 ≤ ∑ x, ∑ x, 1 * (2 * (Ga Ψ a b a b + s * Ga Ψ a b b a)) -/ simpa using this
    rw [sum_congr rfl fun a _ => sp _, sum_sub_distrib, sum_comm (α := Fin n)] at this
    --> this : 0 ≤ ∑ x ∈ O, ∑ b, (Ga Ψ x b x b + s * Ga Ψ x b b x) - ∑ y, ∑ x ∈ O, (Ga Ψ x (m y) x (m y) + s * Ga Ψ x (m y) (m y) x)
    simp only [sum_add_distrib, ← mul_sum, trace2, trace3 H, sum_neg_distrib, hN] at this
    --> this : 0 ≤ 5 * N + s * -N - (∑ x, ∑ x_1 ∈ O, Ga Ψ x_1 (m x) x_1 (m x) + s * ∑ i, ∑ i_1 ∈ O, Ga Ψ i_1 (m i) (m i) i_1)
    have k q : ∑ b ∈ O, Ga Ψ b (m q) b (m q) = α q q ∧ ∑ b ∈ O, Ga Ψ b (m q) (m q) b = β q q := by
      rw [← hα, ← hβ]; /-> ⊢ ∑ b ∈ O, Ga Ψ b (m q) b (m q) = ∑ b ∈ O, Ga Ψ (m q) b (m q) b ∧ ∑ b ∈ O, Ga Ψ b (m q) (m q) b = ∑ b ∈ O, Ga Ψ (m q) b b (m q) -/ constructor <;> exact sum_congr rfl fun _ _ => Ga_swap H ..
    simp only [k] at this; simp only [dl, ite_mul, one_mul, zero_mul, sum_ite_eq, mem_univ, if_true, sum_add_distrib, ← mul_sum]; /-> this : 0 ≤ 5 * N + s * -N - (∑ x, α x x + s * ∑ x, β x x)  ⊢ 0 ≤ (5 - s) * N - (∑ x, α x x + s * ∑ i, β i i) -/ linarith
  have k p r : ∑ b ∈ O, Ga Ψ b (m r) b (m p) = α p r ∧ ∑ b ∈ O, Ga Ψ b (m r) (m p) b = β p r := by
    rw [← hα, ← hβ]; /-> ⊢ ∑ b ∈ O, Ga Ψ b (m r) b (m p) = ∑ b ∈ O, Ga Ψ (m p) b (m r) b ∧ ∑ b ∈ O, Ga Ψ b (m r) (m p) b = ∑ b ∈ O, Ga Ψ (m p) b b (m r) -/ exact ⟨sum_congr rfl fun _ _ => by rw [Ga_comm, Ga_swap H], sum_congr rfl fun _ _ => Ga_comm ..⟩
  have h3 := psd_dot (K.2 u) O fun p b => eG Ψ (m p) b
  --> h3 : 0 ≤ ∑ x, ∑ y, Z (u x) (u y) * ∑ σ ∈ O, (dot (eG Ψ (m x) σ)) (eG Ψ (m y) σ)
  have h4 := psd_dot (K.2 v) (O ×ˢ univ) fun p b => sG Ψ (m p) b.1 b.2
  --> h4 : 0 ≤ ∑ x, ∑ y, Z (v x) (v y) * ∑ σ ∈ O ×ˢ univ, (dot (sG Ψ (m x) σ.1 σ.2)) (sG Ψ (m y) σ.1 σ.2)
  simp only [sum_product, fG0 H, fG1 H, ← mul_sum, sum_add_distrib, sum_sub_distrib, k, hN, d] at h3 h4
  --> h3 : 0 ≤ ∑ x, ∑ x_1, Z (u x) (u x_1) * (dl x x_1 * N + β x x_1)
  --> h4 : 0 ≤ ∑ x, ∑ x_1, Z (v x) (v x_1) * (1 / 2 * (3 * (dl x x_1 * N) - 2 * α x x_1 - β x x_1))
  have e1 : Lf Ψ m (6 * ν) (fun a b => 5 * A a b - B a b - ν * dl a b) (fun a b c d => -(dl b d * A a c + dl b c * B a d)) = ν * N + ∑ a, ∑ b, (A a b * α a b + B a b * β a b) := by
    simp only [← hα, ← hβ, ← hN, sp, trace1, trace2, trace3 H, Lf, neg_mul, sum_neg_distrib, mul_sub, mul_sum, mul_neg]; spread
    simp only [sum_comm (f := fun b c => A _ c * Ga Ψ _ (m b) (m c) (m b)), sum_comm (f := fun b c => B _ c * Ga Ψ _ (m b) (m b) (m c)), sum_neg_distrib, mul_one, mul_assoc, mul_left_comm _ (5 : ℝ)]; ring
  have e2 : ∑ a, ∑ b, (A a b * α a b + B a b * β a b) + N * ∑ a, ∑ b, dl a b * (Z (u a) (u b) + 3 * Z (v a) (v b)) =
      1 / 4 * ∑ a, ∑ b, S a b * (2 * (α a b + 1 * β a b)) + 1 / 4 * ∑ a, ∑ b, Z (t a) (t b) * (2 * (α a b + -1 * β a b)) - x / 2 * ∑ a, ∑ b, dl a b * (α a b + 1 * β a b)
      - y / 2 * ∑ a, ∑ b, dl a b * (α a b + -1 * β a b) + ∑ a, ∑ b, Z (u a) (u b) * (dl a b * N + β a b) + 2 * ∑ a, ∑ b, Z (v a) (v b) * (1 / 2 * (3 * (dl a b * N) - 2 * α a b - β a b)) := by
    simp only [mul_sum, ← sum_add_distrib, ← sum_sub_distrib, hA, hB]; congr! 2; /-> x✝¹ : Fin n;  a✝¹ : x✝¹ ∈ univ;  x✝ : Fin n;  a✝ : x✝ ∈ univ  ⊢ (long) -/ ring
  have e3 : ∑ a, ∑ b, dl a b * (Z (u a) (u b) + 3 * Z (v a) (v b)) = ν - 2 * x - 3 * y := by
    simp only [dl, ite_mul, one_mul, zero_mul, sum_ite_eq, mem_univ, if_true]; /-> ⊢ ∑ x, (Z (u x) (u x) + 3 * Z (v x) (v x)) = ν - 2 * x - 3 * y -/ linarith only [hν]
  have m1 : (-1 : ℝ) * -1 = 1 := by norm_num
  rw [e1]; rw [e3] at e2
  --> e2 : … + N * (ν - 2 * x - 3 * y) = …  ⊢ 0 ≤ ν * N + ∑ a, ∑ b, (A a b * α a b + B a b * β a b)
  linarith only [e2, h3, h4, h1 hS (mul_one 1), h1 (K.2 t) m1, mul_nonneg hx (h2 (mul_one 1)), mul_nonneg hy (h2 m1)]
end
end

section
/-! ### From six electrons in the continuum to one and two -/

def qf (n : ℕ) (M : ℕ → ℕ → ℝ) (x : ℕ → ℝ) : ℝ := ∑ i ∈ range n, ∑ j ∈ range n, x i * M i j * x j
def s4 (n : ℕ) (F : ℕ → ℕ → ℕ → ℕ → ℝ) : ℝ := ∑ p ∈ range n, ∑ q ∈ range n, ∑ r ∈ range n, ∑ s ∈ range n, F p q r s
abbrev Wf (k : ℕ) := (Fin k → Bool) → (Fin k → R3) → ℝ
def Cc {α : Type} [TopologicalSpace α] (f : α → ℝ) : Prop := Continuous f ∧ HasCompactSupport f
def Sm (f : (Fin 6 → R3) → ℝ) : Prop := ContDiff ℝ 1 f ∧ HasCompactSupport f
lemma Sm.cc {f} (h : Sm f) : Cc f := ⟨h.1.continuous, h.2⟩
lemma Sm.der {f} (h : Sm f) (v) : Cc fun x => fderiv ℝ f x v := ⟨(h.1.continuous_fderiv (by simp)).clm_apply continuous_const, h.2.fderiv_apply ℝ v⟩
section
variable {α : Type} [TopologicalSpace α] [MeasureSpace α] [OpensMeasurableSpace α] [IsFiniteMeasureOnCompacts (volume : Measure α)] {f g : α → ℝ}
lemma Cc.l2 (h : Cc f) : L2 f := h.1.memLp_of_hasCompactSupport h.2
lemma Cc.int (h : Cc f) (c : Continuous g) : Integrable fun x => g x * f x ^ 2 := by
  simp only [sq]; /-> ⊢ Integrable (fun x => g x * (f x * f x)) volume -/ exact (c.mul (h.1.mul h.1)).integrable_of_hasCompactSupport h.2.mul_left.mul_left
end
lemma Cc.comp {α β : Type} [TopologicalSpace α] [TopologicalSpace β] [T2Space β] {f : β → ℝ} (h : Cc f) {i : α → β} (r : β → α)
    (ci : Continuous i) (cr : Continuous r) (e : Function.LeftInverse r i) : Cc fun x => f (i x) := ⟨h.1.comp ci, h.2.comp_isClosedEmbedding (e.isClosedEmbedding cr ci)⟩

structure State (Ψ : Wf 6) : Prop where
  sm : ∀ σ, Sm (Ψ σ)
  perm : ∀ (π : Equiv.Perm (Fin 6)) σ x, Ψ (σ ∘ π) (x ∘ π) = (π.sign : ℤ) * Ψ σ x
  spin : ∀ σ x, ∑ j : Fin 5, Ψ (σ ∘ Equiv.swap 0 j.succ) x = Ψ σ x

lemma int_perm {k} (π : Equiv.Perm (Fin k)) (F : (Fin k → R3) → ℝ) : ∫ x : Fin k → R3, F (x ∘ π) = ∫ x, F x :=
  (volume_measurePreserving_piCongrLeft (fun _ => R3) π).symm.integral_comp' F

lemma swap2 {α : Type} {k} (x : Fin k → α) (i j) : (x ∘ Equiv.swap i j) ∘ Equiv.swap i j = x := by ext; /-> ⊢ ((x ∘ ⇑(Equiv.swap i j)) ∘ ⇑(Equiv.swap i j)) x✝ = x x✝ -/ simp

def tens {ι : Type} {k} (e : ι → R3 → ℝ) (Ψ : Wf k) : Fk (ι × Bool) k := fun l => ip (tp fun i => e (l i).1) (Ψ fun i => (l i).2)

lemma tens_an {ι : Type} {k} {e : ι → R3 → ℝ} {Ψ : Wf (k + 1)} (a : ∀ i, L2 (e i)) (b : ∀ σ, L2 (Ψ σ)) (p σ) :
    an (p, σ) (tens e Ψ) = tens e fun τ => ann (e p) (Ψ (Fin.cons σ τ)) := by
  ext l; refine (ip_tp (fun _ => a _) (b _)).trans ?_
  --> l : Fin k → ι × Bool
  --> ⊢ ip (tp fun i => e (Fin.cons (p, σ) l i.succ).1) (ann (e (Fin.cons (p, σ) l 0).1) (Ψ fun i => (Fin.cons (p, σ) l i).2)) = tens e (fun τ => ann (e p) (Ψ (Fin.cons σ τ))) l
  simp only [tens, Fin.cons_succ, Fin.cons_zero]; congr 3; ext i; /-> i : Fin (k + 1)  ⊢ (Fin.cons (p, σ) l i).2 = Fin.cons σ (fun i => (l i).2) i -/ cases i using Fin.cases <;> simp

open Filter Topology in
lemma tens_lim {ι : Type} [Countable ι] [DecidableEq ι] {k} {e : ι → R3 → ℝ} (F : Frame e) {Ψ Φ : Wf k} (a : ∀ σ, L2 (Ψ σ)) (b : ∀ σ, L2 (Φ σ)) :
    Tendsto (fun s : Finset ι => dot (tens (fun i : s => e i) Ψ) (tens (fun i : s => e i) Φ)) atTop (𝓝 ((k.factorial : ℝ)⁻¹ * ∑ σ, ip (Ψ σ) (Φ σ))) := by
  have t : Tendsto (fun s : Finset ι => Fintype.piFinset fun _ : Fin k => s) atTop atTop :=
    tendsto_atTop_finset_of_monotone (fun _ _ h => Fintype.piFinset_subset _ _ fun _ => h) fun x => ⟨univ.image x, by simp⟩
  --> t : Tendsto (fun s => Fintype.piFinset fun x => s) atTop atTop
  refine ((tendsto_finset_sum univ fun σ _ => Tendsto.comp ((Frame.pi fun _ => F).polar (a σ) (b σ)) t).const_mul _).congr fun s => ?_
  --> s : Finset ι
  --> ⊢ (↑k.factorial)⁻¹ * ∑ c, ((fun s => ∑ b ∈ s, (fun i => ip (tp fun i_1 => e (i i_1)) (Ψ c) * ip (tp fun i_1 => e (i i_1)) (Φ c)) b) ∘ fun s => Fintype.piFinset fun x => s) s = …
  rw [dot_def, ← (Equiv.arrowProdEquivProdArrow _ _ _).symm.sum_comp, Fintype.sum_prod_type_right]; congr 1
  --> ⊢ … = ∑ y, ∑ x, tens (fun i => e ↑i) Ψ ((Equiv.arrowProdEquivProdArrow (Fin k) (fun i => ↥s) fun i => Bool).symm (x, y)) * tens (fun i => e ↑i) Φ ((Equiv.arrowProdEquivProdArrow (Fin k) (fun i => ↥s) fun i => Bool).symm (x, y))
  refine sum_congr rfl fun σ _ => Eq.symm ?_; simp only [Function.comp]
  --> σ : Fin k → Bool;  x✝ : σ ∈ univ
  --> ⊢ ∑ x, tens (fun i => e ↑i) Ψ (… (x, σ)) * tens (fun i => e ↑i) Φ (… (x, σ)) = ∑ x ∈ Fintype.piFinset fun x => s, ip (tp fun i => e (x i)) (Ψ σ) * ip (tp fun i => e (x i)) (Φ σ)
  refine sum_bij (fun x _ i => (x i).1) ?_ ?_ ?_ ?_
  --> ⊢ ∀ a ∈ univ, (fun i => ↑(a i)) ∈ Fintype.piFinset fun x => s
  exacts [by simp, fun _ _ _ _ h => funext fun i => Subtype.ext (congr_fun h i), fun x h => ⟨fun i => ⟨x i, Fintype.mem_piFinset.1 h i⟩, by simp, rfl⟩, fun _ _ => rfl]

def Valid (n : ℕ) (c0 : ℝ) (c1 : ℕ → ℕ → ℝ) (c2 : ℕ → ℕ → ℕ → ℕ → ℝ) : Prop :=
  ∀ (ι : Type) [Fintype ι] [DecidableEq ι] (Ψ : Fk (ι × Bool) 6) (m : Fin n → ι), FState Ψ → m.Injective → 0 ≤ Lf Ψ m c0 (fun p q => c1 p q) fun p q r s => c2 p q r s

def Lc (n : ℕ) (c0 : ℝ) (c1 : ℕ → ℕ → ℝ) (c2 : ℕ → ℕ → ℕ → ℕ → ℝ) (g : ℕ → R3 → ℝ) (φ : (Fin 6 → R3) → ℝ) : ℝ :=
  c0 * ip φ φ + 6 * ∑ p ∈ range n, ∑ q ∈ range n, c1 p q * ip (ann (g p) φ) (ann (g q) φ) +
    30 * s4 n fun p q r s => c2 p q r s * ip (ann (g q) (ann (g p) φ)) (ann (g s) (ann (g r) φ))

def CValid (n : ℕ) (c0 : ℝ) (c1 : ℕ → ℕ → ℝ) (c2 : ℕ → ℕ → ℕ → ℕ → ℝ) : Prop :=
  ∀ Ψ, State Ψ → ∀ g : ℕ → R3 → ℝ, (∀ p, L2 (g p)) → (∀ y, 0 ≤ qf n (fun p q => dl p q - ip (g p) (g q)) y) → 0 ≤ ∑ σ, Lc n c0 c1 c2 g (Ψ σ)

lemma sum_cons {k} (F : (Fin (k + 1) → Bool) → ℝ) : ∑ σ, F σ = ∑ a, ∑ τ, F (Fin.cons a τ) := by
  rw [← (Fin.consEquiv fun _ => Bool).sum_comp, Fintype.sum_prod_type]; rfl

open Filter Topology in
lemma Valid.cont {n c0 c1 c2} (V : Valid n c0 c1 c2) : CValid n c0 c1 c2 := by
  classical
  intro Ψ S g lg G
  --> Ψ : Wf 6;  S : State Ψ;  g : ℕ → R3 → ℝ;  lg : ∀ (p : ℕ), L2 (g p)
  --> G : ∀ (y : ℕ → ℝ), 0 ≤ qf n (fun p q => dl p q - ip (g p) (g q)) y  ⊢ 0 ≤ ∑ σ, Lc n c0 c1 c2 g (Ψ σ)
  obtain ⟨ι, _, e, m, inj, F, em⟩ := frame_extend (fun p : Fin n => g p) (fun p => lg p) fun y => by
    --> y : Fin n → ℝ  ⊢ 0 ≤ ∑ p, ∑ q, y p * ((if p = q then 1 else 0) - ip (g ↑p) (g ↑q)) * y q
    simpa [qf, sum_range, dl, Fin.val_inj] using G fun i => if h : i < n then y ⟨i, h⟩ else 0
  --> ι : Type;  w✝ : Countable ι;  e : ι → EuclideanSpace ℝ (Fin 3) → ℝ;  m : Fin n → ι
  --> inj : Function.Injective m;  F : Frame e;  em : ∀ (p : Fin n), e (m p) = g ↑p
  have l σ := (S.sm σ).cc.l2
  --> l : ∀ (σ : Fin 6 → Bool), L2 (Ψ σ)
  have t0 := tens_lim F l l
  --> t0 : Tendsto (fun s => (dot (tens (fun i => e ↑i) Ψ)) (tens (fun i => e ↑i) Ψ)) atTop (𝓝 ((↑(Nat.factorial 6))⁻¹ * ∑ σ, ip (Ψ σ) (Ψ σ)))
  have t1 (p q : Fin n) := tendsto_finset_sum univ fun a _ => tens_lim F (fun τ => (lg p).ann (l (Fin.cons a τ))) fun τ => (lg q).ann (l (Fin.cons a τ))
  --> t1 : ∀ (p q : Fin n), Tendsto (fun b => ∑ c, (dot (tens (fun i => e ↑i) fun τ => ann (g ↑p) (Ψ (Fin.cons c τ)))) (tens (fun i => e ↑i) fun τ => ann (g ↑q) (Ψ (Fin.cons c τ)))) atTop (𝓝 (∑ c, (↑(Nat.factorial 5))⁻¹ * ∑ σ, ip (ann (g ↑p) (Ψ (Fin.cons c σ))) (ann (g ↑q) (Ψ (Fin.cons c σ)))))
  have t2 (p q r s : Fin n) := tendsto_finset_sum univ fun a _ => tendsto_finset_sum univ fun b _ =>
    tens_lim F (fun τ => (lg q).ann ((lg p).ann (l (Fin.cons a (Fin.cons b τ))))) fun τ => (lg s).ann ((lg r).ann (l (Fin.cons a (Fin.cons b τ))))
  --> t2 : ∀ (p q r s : Fin n), Tendsto (fun b => ∑ c, ∑ c_1, (dot (tens (fun i => e ↑i) fun τ => ann (g ↑q) (ann (g ↑p) (Ψ (Fin.cons c (Fin.cons c_1 τ)))))) (tens (fun i => e ↑i) fun τ => ann (g ↑s) (ann (g ↑r) (Ψ (Fin.cons c (Fin.cons c_1 τ)))))) atTop (𝓝 (∑ c, ∑ c_1, (↑(Nat.factorial 4))⁻¹ * ∑ σ, ip (ann (g ↑q) (ann (g ↑p) (Ψ (Fin.cons c (Fin.cons c_1 σ))))) (ann (g ↑s) (ann (g ↑r) (Ψ (Fin.cons c (Fin.cons c_1 σ)))))))
  have T := ((t0.const_mul c0).add (tendsto_finset_sum univ fun p _ => tendsto_finset_sum univ fun q _ => (t1 p q).const_mul (c1 p q))).add
    (tendsto_finset_sum univ fun p _ => tendsto_finset_sum univ fun q _ => tendsto_finset_sum univ fun r _ => tendsto_finset_sum univ fun s _ => (t2 p q r s).const_mul (c2 p q r s))
  have P := ge_of_tendsto (b := 0) T (eventually_atTop.2 ⟨univ.image m, fun s hs => by
    --> s : Finset ι;  hs : image m univ ⊆ s  ⊢ (long)
    have le (i : s) := F.1 i
    --> le : ∀ (i : ↥s), L2 (e ↑i)  ⊢ (long)
    have := V s (tens (fun i : s => e i) Ψ) (fun p => ⟨m p, hs (by simp)⟩) ⟨fun i j ne a => by
      --> i j : Fin 6;  ne : i ≠ j;  a : Fin 6 → ↥s × Bool
      --> ⊢ tens (fun i => e ↑i) Ψ (a ∘ ⇑(Equiv.swap i j)) = -tens (fun i => e ↑i) Ψ a
      simp only [tens, ip]; rw [← int_perm (Equiv.swap i j), ← integral_neg]; congr! 2 with x
      --> x : Fin 6 → R3
      --> ⊢ tp (fun i_1 => e ↑((a ∘ ⇑(Equiv.swap i j)) i_1).1) (x ∘ ⇑(Equiv.swap i j)) * Ψ (fun i_1 => ((a ∘ ⇑(Equiv.swap i j)) i_1).2) (x ∘ ⇑(Equiv.swap i j)) = -(tp (fun i => e ↑(a i).1) x * Ψ (fun i => (a i).2) x)
      have := S.perm (Equiv.swap i j) (fun i => (a i).2) x
      --> this : Ψ ((fun i => (a i).2) ∘ ⇑(Equiv.swap i j)) (x ∘ ⇑(Equiv.swap i j)) = ↑↑(Equiv.Perm.sign (Equiv.swap i j)) * Ψ (fun i => (a i).2) x
      rw [Equiv.Perm.sign_swap ne] at this; erw [this, tp, Equiv.prod_comp (Equiv.swap i j) fun i => e (a i).1 (x i)]; simp [tp], fun a => by
      --> a : Fin 6 → ↥s × Bool
      --> ⊢ (∑ j, tens (fun i => e ↑i) Ψ fun i => ((a i).1, (a ((Equiv.swap 0 j.succ) i)).2)) = tens (fun i => e ↑i) Ψ a
      simp only [tens]; rw [← ip_sum' _ (fun _ => l _) (L2.tp fun _ => le _)]; congr 1; exact funext (S.spin fun i => (a i).2)⟩ fun p q h => inj (congr_arg Subtype.val h)
    --> this : 0 ≤ Lf (tens (fun i => e ↑i) Ψ) (fun p => ⟨m p, ⋯⟩) c0 (fun p q => c1 ↑p ↑q) fun p q r s => c2 ↑p ↑q ↑r ↑s
    --> ⊢ (long)
    simpa only [Lf, ga, Ga, g1, g2, tens_an le l, em, tens_an le fun _ => (lg _).ann (l _)] using this⟩)
  --> P : 0 ≤ c0 * ((↑(Nat.factorial 6))⁻¹ * ∑ σ, ip (Ψ σ) (Ψ σ)) + ∑ c, ∑ c_1, c1 ↑c ↑c_1 * ∑ c_2, (↑(Nat.factorial 5))⁻¹ * ∑ σ, ip (ann (g ↑c) (Ψ (Fin.cons c_2 σ))) (ann (g ↑c_1) (Ψ (Fin.cons c_2 σ))) + ∑ c, ∑ c_1, ∑ c_2, ∑ c_3, c2 ↑c ↑c_1 ↑c_2 ↑c_3 * ∑ c_4, ∑ c_5, (↑(Nat.factorial 4))⁻¹ * ∑ σ, ip (ann (g ↑c_1) (ann (g ↑c) (Ψ (Fin.cons c_4 (Fin.cons c_5 σ))))) (ann (g ↑c_3) (ann (g ↑c_2) (Ψ (Fin.cons c_4 (Fin.cons c_5 σ)))))
  refine (mul_nonneg (by norm_num : (0 : ℝ) ≤ 720) P).trans (le_of_eq ?_)
  simp only [Lc, s4, sum_range, sum_add_distrib, mul_add, mul_sum, sum_comm (γ := Fin 6 → Bool) (α := Fin n)]
  refine congr_arg₂ _ (congr_arg₂ _ ?_ ?_) ?_
  --> ⊢ ∑ i, 720 * (c0 * ((↑(Nat.factorial 6))⁻¹ * ip (Ψ i) (Ψ i))) = ∑ x, c0 * ip (Ψ x) (Ψ x)
  · congr! 1; norm_num [Nat.factorial]; /-> x✝ : Fin 6 → Bool;  a✝ : x✝ ∈ univ  ⊢ 720 * (c0 * (1 / 720 * ip (Ψ x✝) (Ψ x✝))) = c0 * ip (Ψ x✝) (Ψ x✝) -/ ring
  --> ⊢ ∑ x, ∑ x_1, ∑ x_2, ∑ i, 720 * (c1 ↑x ↑x_1 * ((↑(Nat.factorial 5))⁻¹ * ip (ann (g ↑x) (Ψ (Fin.cons x_2 i))) (ann (g ↑x_1) (Ψ (Fin.cons x_2 i))))) = ∑ x, ∑ y, ∑ x_1, 6 * (c1 ↑x ↑y * ip (ann (g ↑x) (Ψ x_1)) (ann (g ↑y) (Ψ x_1)))
  · congr! 2; rw [sum_cons (k := 5)]; congr! 2; norm_num [Nat.factorial]; /-> x✝³ : Fin n;  a✝³ : x✝³ ∈ univ;  x✝² : Fin n;  a✝² : x✝² ∈ univ;  x✝¹ : Bool;  a✝¹ : x✝¹ ∈ univ;  x✝ : Fin 5 → Bool;  a✝ : x✝ ∈ univ  ⊢ 720 * (c1 ↑x✝³ ↑x✝² * (1 / 120 * ip (ann (g ↑x✝³) (Ψ (Fin.cons x✝¹ x✝))) (ann (g ↑x✝²) (Ψ (Fin.cons x✝¹ x✝))))) = 6 * (c1 ↑x✝³ ↑x✝² * ip (ann (g ↑x✝³) (Ψ (Fin.cons x✝¹ x✝))) (ann (g ↑x✝²) (Ψ (Fin.cons x✝¹ x✝)))) -/ ring
  --> ⊢ ∑ x, ∑ x_1, ∑ x_2, ∑ x_3, ∑ x_4, ∑ x_5, ∑ i, 720 * (c2 ↑x ↑x_1 ↑x_2 ↑x_3 * ((↑(Nat.factorial 4))⁻¹ * ip (ann (g ↑x_1) (ann (g ↑x) (Ψ (Fin.cons x_4 (Fin.cons x_5 i))))) (ann (g ↑x_3) (ann (g ↑x_2) (Ψ (Fin.cons x_4 (Fin.cons x_5 i))))))) = ∑ x, ∑ x_1, ∑ x_2, ∑ y, ∑ x_3, 30 * (c2 ↑x ↑x_1 ↑x_2 ↑y * ip (ann (g ↑x_1) (ann (g ↑x) (Ψ x_3))) (ann (g ↑y) (ann (g ↑x_2) (Ψ x_3))))
  · congr! 4; rw [sum_cons (k := 5)]; congr! 1; rw [sum_cons (k := 4)]; congr! 2; norm_num [Nat.factorial]; ring

lemma CValid.mask {n c0 c1 c2} (V : CValid n c0 c1 c2) (s : ℕ → ℝ) (e : ∀ p, s p * s p = 1) :
    CValid n c0 (fun p q => (1 + s p * s q) / 2 * c1 p q) fun p q r t => (1 + s p * s q * (s r * s t)) / 2 * c2 p q r t := by
  intro Ψ S g lg G
  --> Ψ : Wf 6;  S : State Ψ;  g : ℕ → R3 → ℝ;  lg : ∀ (p : ℕ), L2 (g p)
  --> G : ∀ (y : ℕ → ℝ), 0 ≤ qf n (fun p q => dl p q - ip (g p) (g q)) y
  --> ⊢ 0 ≤ ∑ σ, Lc n c0 … (fun p q r t => …) g (Ψ σ)
  have a := V Ψ S g lg G
  --> a : 0 ≤ ∑ σ, Lc n c0 c1 c2 g (Ψ σ)
  have b := V Ψ S (fun p x => s p * g p x) (fun p => (lg p).cm _) fun y => (G fun p => s p * y p).trans (le_of_eq (by
    --> y : ℕ → ℝ
    --> ⊢ (qf n (fun p q => dl p q - ip (g p) (g q)) fun p => s p * y p) = qf n (fun p q => dl p q - ip (fun x => s p * g p x) fun x => s q * g q x) y
    simp only [qf, ip_cm, ip_cm', dl]; congr! 2 with p _ q; split_ifs with h
    --> p : ℕ;  a✝¹ : p ∈ range n;  q : ℕ;  a✝ : q ∈ range n;  h : p = q
    --> ⊢ s p * y p * (1 - ip (g p) (g q)) * (s q * y q) = y p * (1 - s q * (s p * ip (g p) (g q))) * y q
    · subst h; /-> ⊢ s p * y p * (1 - ip (g p) (g p)) * (s p * y p) = y p * (1 - s p * (s p * ip (g p) (g p))) * y p -/ linear_combination y p * y p * e p
    --> p : ℕ;  a✝¹ : p ∈ range n;  q : ℕ;  a✝ : q ∈ range n;  h : ¬p = q
    --> ⊢ s p * y p * (0 - ip (g p) (g q)) * (s q * y q) = y p * (0 - s q * (s p * ip (g p) (g q))) * y q
    · ring))
  --> b : 0 ≤ ∑ σ, Lc n c0 c1 c2 (fun p x => s p * g p x) (Ψ σ)
  refine (div_nonneg (add_nonneg a b) zero_le_two).trans (le_of_eq ?_)
  --> ⊢ (∑ σ, Lc n c0 c1 c2 g (Ψ σ) + ∑ σ, Lc n c0 c1 c2 (fun p x => s p * g p x) (Ψ σ)) / 2 = …
  rw [← sum_add_distrib, sum_div]; congr! 1
  --> x✝ : Fin 6 → Bool;  a✝ : x✝ ∈ univ
  --> ⊢ (Lc n c0 c1 c2 g (Ψ x✝) + Lc n c0 c1 c2 (fun p x => s p * g p x) (Ψ x✝)) / 2 = Lc n c0 … … g (Ψ x✝)
  have k1 {k} (c : ℝ) f (F : (Fin (k + 1) → R3) → ℝ) : ann (fun x => c * f x) F = fun z => c * ann f F z := funext fun z => ip_cm ..
  have k2 {k} (c : ℝ) f (F : (Fin (k + 1) → R3) → ℝ) : ann f (fun x => c * F x) = fun z => c * ann f F z := funext fun z => ip_cm' ..
  have k {A B C D E F G : ℝ} (h : (B + D) / 2 = F) (k : (C + E) / 2 = G) : (A + 6 * B + 30 * C + (A + 6 * D + 30 * E)) / 2 = A + 6 * F + 30 * G := by linarith
  apply k <;> simp only [s4, k1, k2, ip_cm, ip_cm', ← sum_add_distrib, sum_div]
  --> ⊢ ∑ x ∈ range n, ∑ i ∈ range n, (c1 x i * ip (ann (g x) (Ψ x✝)) (ann (g i) (Ψ x✝)) + c1 x i * (s i * (s x * ip (ann (g x) (Ψ x✝)) (ann (g i) (Ψ x✝))))) / 2 = ∑ x ∈ range n, ∑ x_1 ∈ range n, (1 + s x * s x_1) / 2 * c1 x x_1 * ip (ann (g x) (Ψ x✝)) (ann (g x_1) (Ψ x✝))
  · congr! 2; /-> a✝² : x✝² ∈ univ;  a✝¹ : x✝¹ ∈ range n;  a✝ : x✝ ∈ range n  ⊢ (c1 x✝¹ x✝ * ip (ann (g x✝¹) (Ψ x✝²)) (ann (g x✝) (Ψ x✝²)) + c1 x✝¹ x✝ * (s x✝ * (s x✝¹ * ip (ann (g x✝¹) (Ψ x✝²)) (ann (g x✝) (Ψ x✝²))))) / 2 = (1 + s x✝¹ * s x✝) / 2 * c1 x✝¹ x✝ * ip (ann (g x✝¹) (Ψ x✝²)) (ann (g x✝) (Ψ x✝²)) -/ ring
  · congr! 4; ring

/-- In a singlet, two fifths of an electron's pairs are spatially symmetric. -/
lemma State.share {Ψ} (S : State Ψ) {f g : R3 → ℝ} (a : L2 f) (b : L2 g) :
    ∑ σ, ip (ann f fun x => 1 / 2 * (Ψ σ x - Ψ (σ ∘ Equiv.swap 0 1) x)) (ann g fun x => 1 / 2 * (Ψ σ x - Ψ (σ ∘ Equiv.swap 0 1) x)) = 2 / 5 * ∑ σ, ip (ann f (Ψ σ)) (ann g (Ψ σ)) := by
  have sl σ z : L2 fun x => Ψ σ (Fin.cons x z) := ((S.sm σ).cc.comp (· 0) (by fun_prop) (by fun_prop) fun _ => rfl).l2
  have la σ := a.ann (S.sm σ).cc.l2; have lb σ := b.ann (S.sm σ).cc.l2
  --> la : ∀ (σ : Fin 6 → Bool), L2 (ann f (Ψ σ));  lb : ∀ (σ : Fin 6 → Bool), L2 (ann g (Ψ σ))
  have lin {f} (a : L2 f) σ τ : (ann f fun x => 1 / 2 * (Ψ σ x - Ψ τ x)) = fun z => 1 / 2 * (ann f (Ψ σ) z - ann f (Ψ τ) z) := funext fun z => by
    --> a✝ : L2 f✝;  la : ∀ (σ : Fin 6 → Bool), L2 (ann f✝ (Ψ σ));  σ τ : Fin 6 → Bool;  z : Fin 5 → R3
    --> ⊢ ann f (fun x => 1 / 2 * (Ψ σ x - Ψ τ x)) z = 1 / 2 * (ann f (Ψ σ) z - ann f (Ψ τ) z)
    rw [ann, ip_cm', ip_sub' (sl _ _) (sl _ _) a]; /-> ⊢ 1 / 2 * ((ip f fun x => Ψ σ (Fin.cons x z)) - ip f fun x => Ψ τ (Fin.cons x z)) = … -/ rfl
  obtain ⟨m, hm⟩ : ∃ m : _ → _ → ℝ, ∀ σ τ, ip (ann f (Ψ σ)) (ann g (Ψ τ)) = m σ τ := ⟨_, fun _ _ => rfl⟩
  --> m : (Fin 6 → Bool) → (Fin 6 → Bool) → ℝ
  --> hm : ∀ (σ τ : Fin 6 → Bool), ip (ann f (Ψ σ)) (ann g (Ψ τ)) = m σ τ
  have re (i j : Fin 6) (F : (Fin 6 → Bool) → ℝ) : ∑ σ : Fin 6 → Bool, F (σ ∘ Equiv.swap i j) = ∑ σ, F σ := (Equiv.swap i j).bijective.comp_right.sum_comp F
  have h1 (j : Fin 5) : ∑ σ, m σ (σ ∘ Equiv.swap 0 j.succ) = ∑ σ, m σ (σ ∘ Equiv.swap 0 1) := by
    by_cases e : j = 0; subst e; /-> ⊢ ∑ σ, m σ (σ ∘ ⇑(Equiv.swap 0 (Fin.succ 0))) = ∑ σ, m σ (σ ∘ ⇑(Equiv.swap 0 1)) -/ rfl
    --> e : ¬j = 0
    have ne : Fin.succ 0 ≠ j.succ := fun E => e (Fin.succ_injective _ E).symm
    rw [← re (Fin.succ 0) j.succ]; refine sum_congr rfl fun σ _ => ?_
    --> σ : Fin 6 → Bool;  x✝ : σ ∈ univ
    --> ⊢ m (σ ∘ ⇑(Equiv.swap (Fin.succ 0) j.succ)) ((σ ∘ ⇑(Equiv.swap (Fin.succ 0) j.succ)) ∘ ⇑(Equiv.swap 0 j.succ)) = m σ (σ ∘ ⇑(Equiv.swap 0 1))
    rw [show (σ ∘ Equiv.swap (Fin.succ 0) j.succ) ∘ Equiv.swap 0 j.succ = (σ ∘ Equiv.swap 0 1) ∘ Equiv.swap (Fin.succ 0) j.succ from
      funext fun i => congr_arg σ (by clear * -; revert i j; decide), ← hm, ← hm, ip, ← int_perm (Equiv.swap 0 j)]
    --> ⊢ ∫ (x : Fin 5 → R3), ann f (Ψ …) (x ∘ ⇑(Equiv.swap 0 j)) * ann g (Ψ ((σ ∘ ⇑(Equiv.swap 0 1)) ∘ ⇑(Equiv.swap (Fin.succ 0) j.succ))) (x ∘ ⇑(Equiv.swap 0 j)) = ip (ann f (Ψ σ)) (ann g (Ψ (σ ∘ ⇑(Equiv.swap 0 1))))
    simp only [ann, cons_swap, S.perm, ip_cm', Equiv.Perm.sign_swap ne]; /-> ⊢ ∫ (x : Fin 5 → R3), (↑↑(-1) * ip f fun x_1 => Ψ σ (Fin.cons x_1 x)) * (↑↑(-1) * ip g fun x_1 => Ψ (σ ∘ ⇑(Equiv.swap 0 1)) (Fin.cons x_1 x)) = … -/ simp [ip, ann]
  have h2 σ : ∑ j : Fin 5, m σ (σ ∘ Equiv.swap 0 j.succ) = m σ σ := by
    simp only [← hm]; rw [← ip_sum' _ (fun _ => lb _) (la _)]; congr! 2
    --> x✝ : Fin 5 → R3  ⊢ ∑ i, ann g (Ψ (σ ∘ ⇑(Equiv.swap 0 i.succ))) x✝ = ann g (Ψ σ) x✝
    simp only [ann]; rw [← ip_sum' _ (fun _ => sl _ _) b]; /-> ⊢ (ip g fun x => ∑ i, Ψ (σ ∘ ⇑(Equiv.swap 0 i.succ)) (Fin.cons x x✝)) = ip g fun x => Ψ σ (Fin.cons x x✝) -/ simp only [S.spin]
  have h3 := sum_congr (s₁ := univ) rfl fun σ _ => h2 σ
  --> h3 : ∑ σ, ∑ j, m σ (σ ∘ ⇑(Equiv.swap 0 j.succ)) = ∑ σ, m σ σ
  rw [sum_comm] at h3; simp only [h1, sum_const, card_univ, Fintype.card_fin, nsmul_eq_mul] at h3
  --> h3 : ↑5 * ∑ σ, m σ (σ ∘ ⇑(Equiv.swap 0 1)) = ∑ σ, m σ σ
  have h4 := re 0 1 fun σ => m σ σ
  --> h4 : ∑ σ, m (σ ∘ ⇑(Equiv.swap 0 1)) (σ ∘ ⇑(Equiv.swap 0 1)) = ∑ σ, m σ σ
  have h5 := re 0 1 fun σ => m σ (σ ∘ Equiv.swap 0 1)
  --> h5 : ∑ σ, m (σ ∘ ⇑(Equiv.swap 0 1)) ((σ ∘ ⇑(Equiv.swap 0 1)) ∘ ⇑(Equiv.swap 0 1)) = ∑ σ, m σ (σ ∘ ⇑(Equiv.swap 0 1))
  simp only [swap2] at h5
  --> h5 : ∑ x, m (x ∘ ⇑(Equiv.swap 0 1)) x = ∑ σ, m σ (σ ∘ ⇑(Equiv.swap 0 1))
  simp only [lin a, lin b, ip_cm, ip_cm', ip_sub (la _) (la _) ((lb _).sub (lb _)), ip_sub' (lb _) (lb _) (la _), hm, ← mul_sum, sum_sub_distrib]
  --> ⊢ 1 / 2 * (1 / 2 * (∑ x, m x x - ∑ x, m x (x ∘ ⇑(Equiv.swap 0 1)) - (∑ x, m (x ∘ ⇑(Equiv.swap 0 1)) x - ∑ x, m (x ∘ ⇑(Equiv.swap 0 1)) (x ∘ ⇑(Equiv.swap 0 1))))) = 2 / 5 * ∑ x, m x x
  push_cast at h3; /-> h3 : 5 * ∑ σ, m σ (σ ∘ ⇑(Equiv.swap 0 1)) = ∑ σ, m σ σ -/ linarith

open Filter Topology in
/-- The Pauli principle for the second electron, given the first. -/
lemma State.pauli {Ψ} (S : State Ψ) {f g : R3 → ℝ} (lf : L2 f) (lg : L2 g) (G : ip g g ≤ 1) (a b : Bool) :
    5 * ∑ τ, ip (ann g (ann f (Ψ (Fin.cons a (Fin.cons b τ))))) (ann g (ann f (Ψ (Fin.cons a (Fin.cons b τ))))) ≤ ∑ τ, ip (ann f (Ψ (Fin.cons a τ))) (ann f (Ψ (Fin.cons a τ))) := by
  classical
  obtain ⟨ι, _, e, m, -, F, em⟩ := frame_extend (fun _ : Fin 1 => g) (fun _ => lg) fun y => by simp; /-> y : Fin 1 → ℝ  ⊢ 0 ≤ y 0 * (1 - ip g g) * y 0 -/ nlinarith [mul_self_nonneg (y 0)]
  --> ι : Type;  w✝ : Countable ι;  e : ι → EuclideanSpace ℝ (Fin 3) → ℝ;  m : Fin 1 → ι;  F : Frame e
  --> em : ∀ (p : Fin 1), e (m p) = g
  have l τ := lf.ann (S.sm (Fin.cons a τ)).cc.l2
  --> l : ∀ (τ : Fin 5 → Bool), L2 (ann f (Ψ (Fin.cons a τ)))
  have l' τ := lg.ann (l (Fin.cons b τ))
  --> l' : ∀ (τ : Fin 4 → Bool), L2 (ann g (ann f (Ψ (Fin.cons a (Fin.cons b τ)))))
  have := le_of_tendsto_of_tendsto (tens_lim F l' l') (tens_lim F l l) (eventually_atTop.2 ⟨{m 0}, fun s hs => by
    --> s : Finset ι;  hs : {m 0} ⊆ s
    --> ⊢ (fun s => (dot (tens (fun i => e ↑i) fun σ => ann g (ann f (Ψ (Fin.cons a (Fin.cons b σ)))))) (tens (fun i => e ↑i) fun σ => ann g (ann f (Ψ (Fin.cons a (Fin.cons b σ)))))) s ≤ (fun s => (dot (tens (fun i => e ↑i) fun σ => ann f (Ψ (Fin.cons a σ)))) (tens (fun i => e ↑i) fun σ => ann f (Ψ (Fin.cons a σ)))) s
    have le (i : s) := F.1 i
    --> le : ∀ (i : ↥s), L2 (e ↑i)
    have A : Anti (tens (fun i : s => e i) fun τ => ann f (Ψ (Fin.cons a τ))) := anti_of_swap fun i j ne c => by
      --> i j : Fin 5;  ne : i ≠ j;  c : Fin 5 → ↥s × Bool
      --> ⊢ tens (fun i => e ↑i) (fun τ => ann f (Ψ (Fin.cons a τ))) (c ∘ ⇑(Equiv.swap i j)) = -tens (fun i => e ↑i) (fun τ => ann f (Ψ (Fin.cons a τ))) c
      simp only [tens]; rw [ip, ip, ← int_perm (Equiv.swap i j), ← integral_neg]; congr! 2 with x
      --> x : Fin 5 → R3
      --> ⊢ tp (fun i_1 => e ↑((c ∘ ⇑(Equiv.swap i j)) i_1).1) (x ∘ ⇑(Equiv.swap i j)) * ann f (Ψ (Fin.cons a fun i_1 => ((c ∘ ⇑(Equiv.swap i j)) i_1).2)) (x ∘ ⇑(Equiv.swap i j)) = -(tp (fun i => e ↑(c i).1) x * ann f (Ψ (Fin.cons a fun i => (c i).2)) x)
      have k τ : ann f (Ψ (Fin.cons a (τ ∘ Equiv.swap i j))) (x ∘ Equiv.swap i j) = -ann f (Ψ (Fin.cons a τ)) x := by
        simp only [ann, cons_swap, S.perm, ip_cm']; /-> ⊢ (↑↑(Equiv.Perm.sign (Equiv.swap i.succ j.succ)) * ip f fun x_1 => Ψ (Fin.cons a τ) (Fin.cons x_1 x)) = -ip f fun x_1 => Ψ (Fin.cons a τ) (Fin.cons x_1 x) -/ simp [ne]
      erw [k fun i => (c i).2, tp, Equiv.prod_comp (Equiv.swap i j) fun i => e (c i).1 (x i)]; /-> ⊢ (∏ i, e (↑(c i).1) (x i)) * -… = -(tp (fun i => e ↑(c i).1) x * ann f (Ψ (Fin.cons a fun i => (c i).2)) x) -/ simp [tp]
    let p : s × Bool := (⟨m 0, hs (by simp)⟩, b)
    have nn (F : Fk (s × Bool) 6) : 0 ≤ dot F F := by rw [dot_def]; /-> ⊢ 0 ≤ (↑(Nat.factorial 6))⁻¹ * ∑ l, F l * F l -/ exact mul_nonneg (by positivity) (sum_nonneg fun _ _ => mul_self_nonneg _)
    have P := (nn _).trans_eq (cr_cr p p A A)
    --> P : 0 ≤ dl p p * (dot (tens (fun i => e ↑i) fun τ => ann f (Ψ (Fin.cons a τ)))) (tens (fun i => e ↑i) fun τ => ann f (Ψ (Fin.cons a τ))) - (dot ((an p) (tens (fun i => e ↑i) fun τ => ann f (Ψ (Fin.cons a τ))))) ((an p) (tens (fun i => e ↑i) fun τ => ann f (Ψ (Fin.cons a τ))))
    simpa only [p, dl, if_true, one_mul, sub_nonneg, tens_an le l, em] using P⟩)
  --> this : (↑(Nat.factorial 4))⁻¹ * ∑ σ, ip (ann g (ann f (Ψ (Fin.cons a (Fin.cons b σ))))) (ann g (ann f (Ψ (Fin.cons a (Fin.cons b σ))))) ≤ (↑(Nat.factorial 5))⁻¹ * ∑ σ, ip (ann f (Ψ (Fin.cons a σ))) (ann f (Ψ (Fin.cons a σ)))
  norm_num [Nat.factorial] at this; /-> this : 1 / 24 * … ≤ 1 / 120 * … -/ linarith

def pairAmp (N : ℕ) (s : ℕ → ℝ) (f g : ℕ → R3 → ℝ) (φ : (Fin 6 → R3) → ℝ) : (Fin 4 → R3) → ℝ := lc N s fun k => ann (g k) (ann (f k) φ)

lemma State.boson {Ψ} (S : State Ψ) {N s} {f g : ℕ → R3 → ℝ} (lf : ∀ k, L2 (f k)) (lg : ∀ k, L2 (g k)) (G : ∀ k, ip (g k) (g k) ≤ 1) (hs : ∑ k ∈ range N, s k ^ 2 ≤ 2) :
    ∑ σ, (fun z => ip z z) (fun z => 1 / 2 * (pairAmp N s f g (Ψ σ) z - pairAmp N s f g (Ψ (σ ∘ Equiv.swap 0 1)) z)) ≤
      2 / 5 * ∑ k ∈ range N, ∑ σ, ip (ann (f k) (Ψ σ)) (ann (f k) (Ψ σ)) := by
  have l σ k := (lg k).ann ((lf k).ann (S.sm σ).cc.l2)
  --> l : ∀ (σ : Fin 6 → Bool) (k : ℕ), L2 (ann (g k) (ann (f k) (Ψ σ)))
  have c σ τ : (fun z => ip z z) (fun z => 1 / 2 * (pairAmp N s f g (Ψ σ) z - pairAmp N s f g (Ψ τ) z)) ≤ _ :=
    have m := ((L2.lc N s (l σ)).sub (L2.lc N s (l τ))).cm (1 / 2)
    (m.is m).ge.le ((Is.sum (range N) fun k => (l σ k).is (l σ k)).add (Is.sum (range N) fun k => (l τ k).is (l τ k))) fun z => by
      --> σ τ : Fin 6 → Bool
      --> m : L2 fun x => 1 / 2 * (lc N s (fun i => ann (g i) (ann (f i) (Ψ σ))) x - lc N s (fun i => ann (g i) (ann (f i) (Ψ τ))) x)
      --> z : Fin 4 → R3
      --> ⊢ 1 / 2 * (lc N s (fun i => ann (g i) (ann (f i) (Ψ σ))) z - lc N s (fun i => ann (g i) (ann (f i) (Ψ τ))) z) * (1 / 2 * (lc N s (fun i => ann (g i) (ann (f i) (Ψ σ))) z - lc N s (fun i => ann (g i) (ann (f i) (Ψ τ))) z)) ≤ ∑ i ∈ range N, ann (g i) (ann (f i) (Ψ σ)) z * ann (g i) (ann (f i) (Ψ σ)) z + ∑ i ∈ range N, ann (g i) (ann (f i) (Ψ τ)) z * ann (g i) (ann (f i) (Ψ τ)) z
      have k σ := (sum_mul_sq_le_sq_mul_sq (range N) s fun k => ann (g k) (ann (f k) (Ψ σ)) z).trans (mul_le_mul_of_nonneg_right hs (sum_nonneg fun _ _ => sq_nonneg _))
      --> k : ∀ (σ : Fin 6 → Bool), (∑ i ∈ range N, s i * ann (g i) (ann (f i) (Ψ σ)) z) ^ 2 ≤ 2 * ∑ i ∈ range N, ann (g i) (ann (f i) (Ψ σ)) z ^ 2
      have q {x y A B : ℝ} (_ : x * x ≤ 2 * A) (_ : y * y ≤ 2 * B) : 1 / 2 * (x - y) * (1 / 2 * (x - y)) ≤ A + B := by nlinarith [sq_nonneg (x + y)]
      simp only [sq] at k; /-> k : ∀ (σ : Fin 6 → Bool), … * ∑ i ∈ range N, s i * ann (g i) (ann (f i) (Ψ σ)) z ≤ 2 * ∑ x ∈ range N, ann (g x) (ann (f x) (Ψ σ)) z * ann (g x) (ann (f x) (Ψ σ)) z -/ exact q (k σ) (k τ)
  --> c : ∀ (σ τ : Fin 6 → Bool), ((fun z => ip z z) fun z => 1 / 2 * (pairAmp N s f g (Ψ σ) z - pairAmp N s f g (Ψ τ) z)) ≤ ∑ i ∈ range N, ip (ann (g i) (ann (f i) (Ψ σ))) (ann (g i) (ann (f i) (Ψ σ))) + ∑ i ∈ range N, ip (ann (g i) (ann (f i) (Ψ τ))) (ann (g i) (ann (f i) (Ψ τ)))
  have sw a b (τ : Fin 4 → Bool) : (Fin.cons a (Fin.cons b τ) : Fin 6 → Bool) ∘ Equiv.swap 0 1 = Fin.cons b (Fin.cons a τ) := Matrix.cons_cons_comp_swap_zero_one a b τ
  have d a b := sum_le_sum (s := univ) fun (τ : Fin 4 → Bool) _ => c (Fin.cons a (Fin.cons b τ)) (Fin.cons b (Fin.cons a τ))
  have p a b := sum_le_sum (s := range N) fun k _ => S.pauli (lf k) (lg k) (G k) a b
  --> p : ∀ (a b : Bool), ∑ i ∈ range N, 5 * ∑ τ, ip (ann (g i) (ann (f i) (Ψ (Fin.cons a (Fin.cons b τ))))) (ann (g i) (ann (f i) (Ψ (Fin.cons a (Fin.cons b τ))))) ≤ ∑ i ∈ range N, ∑ τ, ip (ann (f i) (Ψ (Fin.cons a τ))) (ann (f i) (Ψ (Fin.cons a τ)))
  simp only [sum_add_distrib, ← mul_sum, sum_comm (γ := Fin 4 → Bool) (α := ℕ)] at d p
  --> p : ∀ (a b : Bool), 5 * ∑ i ∈ range N, … ≤ …
  simp only [sum_cons (k := 5)]; conv_lhs => simp only [sum_cons (k := 4), sw]
  --> ⊢ (∑ x, ∑ x_1, ∑ x_2, ip (fun z => 1 / 2 * (pairAmp N s f g (Ψ (Fin.cons x (Fin.cons x_1 x_2))) z - pairAmp N s f g (Ψ (Fin.cons x_1 (Fin.cons x x_2))) z)) fun z => 1 / 2 * (pairAmp N s f g (Ψ (Fin.cons x (Fin.cons x_1 x_2))) z - pairAmp N s f g (Ψ (Fin.cons x_1 (Fin.cons x x_2))) z)) ≤ 2 / 5 * ∑ x ∈ range N, ∑ a, ∑ τ, ip (ann (f x) (Ψ (Fin.cons a τ))) (ann (f x) (Ψ (Fin.cons a τ)))
  simp only [Fintype.sum_bool, sum_add_distrib, sub_self, mul_zero, show ip (fun _ : Fin 4 → R3 => 0) (fun _ => 0) = 0 by simp [ip], sum_const_zero]
  linarith [d true false, d false true, p true false, p false true]

lemma is_qf {α : Type} [MeasureSpace α] {F : ℕ → α → ℝ} (l : ∀ p, L2 (F p)) (n M) :
    Is (fun z => qf n M fun p => F p z) (∑ p ∈ range n, ∑ q ∈ range n, M p q * ip (F p) (F q)) := by
  simpa only [qf, mul_comm (F _ _) (M _ _), mul_assoc] using Is.sum (range n) fun p => Is.sum (range n) fun q => ((l p).is (l q)).cm (M p q)
lemma Is.cons {k} {F : (Fin (k + 1) → R3) → ℝ} {a} (h : Is F a) : Is (fun z => ∫ x, F (Fin.cons x z)) a := ⟨(int_cons h.1).2.1, (int_cons h.1).2.2.symm.trans h.2⟩

def dens1 (U : R3 → ℝ) (i : Fin 6) (φ : (Fin 6 → R3) → ℝ) (x : Fin 6 → R3) : ℝ :=
  ∑ d, fderiv ℝ φ x (Pi.single i (EuclideanSpace.single d 1)) ^ 2 / 2 + U (x i) * φ x ^ 2
def pairE (U : R3 → ℝ) (v : R3 × R3 → ℝ) (c : ℝ) (i j : Fin 6) (φ : (Fin 6 → R3) → ℝ) : ℝ :=
  6 * (∫ x, dens1 U i φ x) + 15 * (∫ x, v (x i, x j) * φ x ^ 2) + c * ip φ φ
lemma dens1_int {U φ} (cU : Continuous U) (h : Sm φ) (i) : Integrable (dens1 U i φ) :=
  (integrable_finset_sum _ fun _ _ => (MemLp.integrable_sq (h.der _).l2).div_const 2).add (h.cc.int (by fun_prop))

/-- The bounds on one and two electrons, whose sum is bounded below by the moment conditions. -/
def Bounds (U : R3 → ℝ) (v : R3 × R3 → ℝ) (c0 : ℝ) : Prop := ∃ (n m : ℕ) (g f : ℕ → R3 → ℝ) (h X : ℕ → ℕ → ℝ) (c2 : ℕ → ℕ → ℕ → ℕ → ℝ)
  (t : ℕ → ℝ) (a b : ℕ → R3 → ℝ), (∀ k, L2 (a k)) ∧ (∀ k, L2 (b k)) ∧ (∀ k, ip (b k) (b k) ≤ 1) ∧ ∑ k ∈ range m, t k ^ 2 ≤ 2 ∧
  CValid n c0 h c2 ∧ (∀ p, L2 (g p)) ∧ (∀ p, L2 (f p)) ∧ (∀ y, 0 ≤ qf n (fun p q => dl p q - ip (g p) (g q)) y) ∧
  (∀ u (w : Fin 3 → R3 → ℝ), (∀ d, H1 d u (w d)) → qf n h (fun p => ip (g p) u) + qf m X (fun p => ip (f p) u) + ∑ k ∈ range m, ip (a k) u * ip (a k) u ≤ ∫ x, ∑ d, w d x ^ 2 / 2 + U x * u x ^ 2) ∧
  ∀ u : R3 × R3 → ℝ, Cc u → 2 * s4 n (fun p q r s => c2 p q r s * (ip (g q) (fun y => ip (g p) fun x => u (x, y)) * ip (g s) fun y => ip (g r) fun x => u (x, y))) ≤
    (∫ y, ∫ x, v (x, y) * u (x, y) ^ 2) + (∫ y, qf m X fun p => ip (f p) fun x => 1 / 2 * (u (x, y) + u (y, x))) +
      (fun z => z * z) (1 / 2 * (∑ k ∈ range m, t k * ip (b k) (fun y => ip (a k) fun x => u (x, y)) + ∑ k ∈ range m, t k * ip (b k) fun y => ip (a k) fun x => u (y, x)))

lemma State.bound {Ψ U v c} (S : State Ψ) (cU : Continuous U) (cv : Continuous v) (B : Bounds U v c) : 0 ≤ ∑ σ, pairE U v c 0 1 (Ψ σ) := by
  obtain ⟨n, m, g, f, h, X, c2, t, fa, fb, la, lb, nb, ht, V, lg, lf, G, one, two⟩ := B
  --> n m : ℕ;  g f : ℕ → R3 → ℝ;  h X : ℕ → ℕ → ℝ;  c2 : ℕ → ℕ → ℕ → ℕ → ℝ;  t : ℕ → ℝ;  fa fb : ℕ → R3 → ℝ
  --> la : ∀ (k : ℕ), L2 (fa k);  lb : ∀ (k : ℕ), L2 (fb k);  nb : ∀ (k : ℕ), ip (fb k) (fb k) ≤ 1
  --> ht : ∑ k ∈ range m, t k ^ 2 ≤ 2;  V : CValid n c h c2;  lg : ∀ (p : ℕ), L2 (g p)
  --> lf : ∀ (p : ℕ), L2 (f p);  G : ∀ (y : ℕ → ℝ), 0 ≤ qf n (fun p q => dl p q - ip (g p) (g q)) y
  --> one : ∀ (u : R3 → ℝ) (w : Fin 3 → R3 → ℝ), (∀ (d : Fin 3), H1 d u (w d)) → ((qf n h fun p => ip (g p) u) + qf m X fun p => ip (f p) u) + ∑ k ∈ range m, ip (fa k) u * ip (fa k) u ≤ ∫ (x : R3), ∑ d, w d x ^ 2 / 2 + U x * u x ^ 2
  have l σ := (S.sm σ).cc.l2
  --> l : ∀ (σ : Fin 6 → Bool), L2 (Ψ σ)
  have sl {F : (Fin 6 → R3) → ℝ} (h : Cc F) z : L2 fun x => F (Fin.cons x z) := (h.comp (· 0) (by fun_prop) (by fun_prop) fun _ => rfl).l2
  have lp σ : L2 (pairAmp m t fa fb (Ψ σ)) := L2.lc _ _ fun k => (lb k).ann ((la k).ann (l σ))
  have lz σ := ((lp σ).sub (lp (σ ∘ Equiv.swap 0 1))).cm (1 / 2)
  --> lz : ∀ (σ : Fin 6 → Bool), L2 fun x => 1 / 2 * (pairAmp m t fa fb (Ψ σ) x - pairAmp m t fa fb (Ψ (σ ∘ ⇑(Equiv.swap 0 1))) x)
  have h1 σ := (((is_qf (fun p => (lg p).ann (l σ)) n h).add (is_qf (fun p => (lf p).ann (l σ)) m X)).add (Is.sum (range m) fun k => ((la k).ann (l σ)).is ((la k).ann (l σ)))).ge.le (Is.cons ⟨dens1_int cU (S.sm σ) 0, rfl⟩) fun z =>
    one (fun x => Ψ σ (Fin.cons x z)) (fun d x => fderiv ℝ (Ψ σ) (Fin.cons x z) (Pi.single 0 (EuclideanSpace.single d 1))) fun d => ⟨sl (S.sm σ).cc z, sl ((S.sm σ).der _) z, fun x =>
      HasDerivAt.congr_of_eventuallyEq ((((S.sm σ).1.differentiable (by simp)) _).hasFDerivAt.hasLineDerivAt _) (.of_forall fun t => congr_arg (Ψ σ) (funext fun i => by
        --> ht : ∑ k ∈ range m, t✝ k ^ 2 ≤ 2;  lp : ∀ (σ : Fin 6 → Bool), L2 (pairAmp m t✝ fa fb (Ψ σ))
        --> lz : ∀ (σ : Fin 6 → Bool), L2 fun x => 1 / 2 * (pairAmp m t✝ fa fb (Ψ σ) x - pairAmp m t✝ fa fb (Ψ (σ ∘ ⇑(Equiv.swap 0 1))) x)
        --> σ : Fin 6 → Bool;  z : Fin 5 → R3;  d : Fin 3;  x : R3;  t : ℝ;  i : Fin (5 + 1)
        --> ⊢ Fin.cons (x + t • EuclideanSpace.single d 1) z i = (Fin.cons x z + t • Pi.single 0 (EuclideanSpace.single d 1)) i
        cases i using Fin.cases <;> simp))⟩
  --> h1 : ∀ (σ : Fin 6 → Bool), ∑ p ∈ range n, ∑ q ∈ range n, h p q * ip (ann (g p) (Ψ σ)) (ann (g q) (Ψ σ)) + ∑ p ∈ range m, ∑ q ∈ range m, X p q * ip (ann (f p) (Ψ σ)) (ann (f q) (Ψ σ)) + ∑ i ∈ range m, ip (ann (fa i) (Ψ σ)) (ann (fa i) (Ψ σ)) ≤ ∫ (x : Fin (5 + 1) → R3), dens1 U 0 (Ψ σ) x
  have l2 σ p q := (lg q).ann ((lg p).ann (l σ))
  --> l2 : ∀ (σ : Fin 6 → Bool) (p q : ℕ), L2 (ann (g q) (ann (g p) (Ψ σ)))
  have h2 σ := ((Is.sum (range n) fun p => Is.sum (range n) fun q => Is.sum (range n) fun r => Is.sum (range n) fun s => ((l2 σ p q).is (l2 σ r s)).cm (c2 p q r s)).cm 2).ge.le
    (((Is.cons ⟨(S.sm σ).cc.int (g := fun x => v (x 0, x 1)) (by fun_prop), rfl⟩).cons.add (is_qf (fun p => (lf p).ann (((l σ).sub (l (σ ∘ Equiv.swap 0 1))).cm (1 / 2))) m X).cons).add ((lz σ).is (lz σ))) fun z => by
      --> σ : Fin 6 → Bool;  z : Fin 4 → R3  ⊢ (long)
      refine (two (fun p => Ψ σ (Fin.cons p.1 (Fin.cons p.2 z))) ((S.sm σ).cc.comp (fun x => (x 0, x 1)) (by fun_prop) (by fun_prop) fun _ => rfl)).trans (le_of_eq ?_)
      have k x y : Ψ (σ ∘ Equiv.swap 0 1) (Fin.cons x (Fin.cons y z)) = -Ψ σ (Fin.cons y (Fin.cons x z)) := by
        have := S.perm (Equiv.swap 0 1) σ (Matrix.vecCons y (Matrix.vecCons x z))
        --> this : Ψ (σ ∘ ⇑(Equiv.swap 0 1)) (Matrix.vecCons y (Matrix.vecCons x z) ∘ ⇑(Equiv.swap 0 1)) = ↑↑(Equiv.Perm.sign (Equiv.swap 0 1)) * Ψ σ (Matrix.vecCons y (Matrix.vecCons x z))
        rw [Matrix.cons_cons_comp_swap_zero_one] at this; /-> this : Ψ (σ ∘ ⇑(Equiv.swap 0 1)) (Matrix.vecCons x (Matrix.vecCons y z)) = … -/ exact this.trans (by simp [Matrix.vecCons])
      have ng (f g : R3 → ℝ) : ip f (fun x => -g x) = -ip f g := by simp [ip, integral_neg]
      refine congr_arg₂ _ (congr_arg₂ _ rfl ?_) ?_ <;> simp only [pairAmp, lc, ann, k, ng, mul_neg, sum_neg_distrib, sub_neg_eq_add]
  have a := sum_le_sum (s := univ) fun σ _ => h1 σ
  --> a : ∑ i, (∑ p ∈ range n, ∑ q ∈ range n, h p q * ip (ann (g p) (Ψ i)) (ann (g q) (Ψ i)) + ∑ p ∈ range m, ∑ q ∈ range m, X p q * ip (ann (f p) (Ψ i)) (ann (f q) (Ψ i)) + ∑ i_1 ∈ range m, ip (ann (fa i_1) (Ψ i)) (ann (fa i_1) (Ψ i))) ≤ ∑ i, ∫ (x : Fin (5 + 1) → R3), dens1 U 0 (Ψ i) x
  have b := sum_le_sum (s := univ) fun σ _ => h2 σ
  have d := V Ψ S g lg G
  --> d : 0 ≤ ∑ σ, Lc n c h c2 g (Ψ σ)
  have e := S.boson la lb nb ht; beta_reduce at e
  --> e : (∑ σ, ip (fun z => 1 / 2 * (pairAmp m t fa fb (Ψ σ) z - pairAmp m t fa fb (Ψ (σ ∘ ⇑(Equiv.swap 0 1))) z)) fun z => 1 / 2 * (pairAmp m t fa fb (Ψ σ) z - pairAmp m t fa fb (Ψ (σ ∘ ⇑(Equiv.swap 0 1))) z)) ≤ 2 / 5 * ∑ k ∈ range m, ∑ σ, ip (ann (fa k) (Ψ σ)) (ann (fa k) (Ψ σ))
  simp only [Lc, s4, pairE, sum_add_distrib, ← mul_sum, sum_comm (γ := Fin 6 → Bool) (α := ℕ), S.share (lf _) (lf _), mul_left_comm (X _ _) (2 / 5)] at a b d ⊢
  --> a : ∑ x ∈ range n, ∑ x_1 ∈ range n, h x x_1 * ∑ i, ip (ann (g x) (Ψ i)) (ann (g x_1) (Ψ i)) + ∑ x ∈ range m, ∑ x_1 ∈ range m, X x x_1 * ∑ i, ip (ann (f x) (Ψ i)) (ann (f x_1) (Ψ i)) + ∑ y ∈ range m, ∑ x, ip (ann (fa y) (Ψ x)) (ann (fa y) (Ψ x)) ≤ …
  --> d : 0 ≤ c * ∑ i, ip (Ψ i) (Ψ i) + 6 * ∑ x ∈ range n, ∑ x_1 ∈ range n, h x x_1 * ∑ i, ip (ann (g x) (Ψ i)) (ann (g x_1) (Ψ i)) + 30 * ∑ x ∈ range n, ∑ x_1 ∈ range n, ∑ x_2 ∈ range n, ∑ x_3 ∈ range n, c2 x x_1 x_2 x_3 * ∑ i, ip (ann (g x_1) (ann (g x) (Ψ i))) (ann (g x_3) (ann (g x_2) (Ψ i)))
  --> ⊢ 0 ≤ ((6 * ∑ i, ∫ (x : Fin 6 → R3), dens1 U 0 (Ψ i) x) + 15 * ∑ i, ∫ (x : Fin 6 → R3), v (x 0, x 1) * Ψ i x ^ 2) + c * ∑ i, ip (Ψ i) (Ψ i)
  linarith

lemma pairE_perm (U v c) {φ} (h : Sm φ) (π : Equiv.Perm (Fin 6)) (a : ℝ) (i j) : pairE U v c (π i) (π j) (fun x => a * φ (x ∘ π)) = a ^ 2 * pairE U v c i j φ := by
  have k x w : fderiv ℝ (fun x : Fin 6 → R3 => a * φ (x ∘ π)) x (Pi.single (π i) w) = a * fderiv ℝ φ (x ∘ π) (Pi.single i w) := by
    let T : (Fin 6 → R3) →L[ℝ] Fin 6 → R3 := .pi fun i => .proj (π i)
    have : HasFDerivAt (fun x : Fin 6 → R3 => a * φ (x ∘ π)) _ x := ((h.1.differentiable (by simp) (x ∘ π)).hasFDerivAt.comp x T.hasFDerivAt).const_mul a
    --> this : HasFDerivAt (fun x => a * φ (x ∘ ⇑π)) (a • fderiv ℝ φ (x ∘ ⇑π) ∘SL T) x
    rw [this.fderiv]; /-> ⊢ (a • fderiv ℝ φ (x ∘ ⇑π) ∘SL T) (Pi.single (π i) w) = a * (fderiv ℝ φ (x ∘ ⇑π)) (Pi.single i w) -/ exact congr_arg (fun y => a * fderiv ℝ φ (x ∘ π) y) (funext fun j => by simp [T, Pi.single_apply])
  simp only [pairE, ip]; rw [← int_perm π (dens1 U i φ), ← int_perm π fun x => v (x i, x j) * φ x ^ 2, ← int_perm π fun x => φ x * φ x]
  --> ⊢ ((6 * ∫ (x : Fin 6 → R3), dens1 U (π i) (fun x => a * φ (x ∘ ⇑π)) x) + 15 * ∫ (x : Fin 6 → R3), v (x (π i), x (π j)) * (a * φ (x ∘ ⇑π)) ^ 2) + c * ∫ (x : Fin 6 → R3), a * φ (x ∘ ⇑π) * (a * φ (x ∘ ⇑π)) = a ^ 2 * (((6 * ∫ (x : Fin 6 → R3), dens1 U i φ (x ∘ ⇑π)) + 15 * ∫ (x : Fin 6 → R3), v ((x ∘ ⇑π) i, (x ∘ ⇑π) j) * φ (x ∘ ⇑π) ^ 2) + c * ∫ (x : Fin 6 → R3), φ (x ∘ ⇑π) * φ (x ∘ ⇑π))
  simp only [mul_add, mul_left_comm (a ^ 2), ← integral_const_mul (a ^ 2), dens1, k, Fin.sum_univ_three, Function.comp_apply]
  refine congr_arg₂ _ (congr_arg₂ _ ?_ ?_) ?_ <;> refine congr_arg _ (integral_congr_ae (.of_forall fun x => ?_)) <;> ring

lemma fock_all {ψ} (W : IsWavefunction 6 3 ψ) (S : IsSinglet ψ) (i) (x : Fin 6 → R3) : ∑ j, ψ (x ∘ Equiv.swap i j) = 0 := by
  obtain ⟨T, hT⟩ : ∃ T : Fin 6 → Fin 6 → Fin 6 → Fin 6 → Fin 6 → Fin 6 → ℝ, ∀ p : Fin 6 → Fin 6, ψ (x ∘ p) = T (p 0) (p 1) (p 2) (p 3) (p 4) (p 5) :=
    ⟨fun a b c d e f => ψ (x ∘ ![a, b, c, d, e, f]), fun p => congr_arg (fun p => ψ (x ∘ p)) (funext fun i => by fin_cases i <;> rfl)⟩
  have A i j (h k) a b c d e f := W.2.2 i j h k (x ∘ ![a, b, c, d, e, f])
  --> A : ∀ (i j : Fin 6), i ≠ j → (↑i < 3 ↔ ↑j < 3) → ∀ (a b c d e f : Fin 6), ψ ((x ∘ ![a, b, c, d, e, f]) ∘ ⇑(Equiv.swap i j)) = -ψ (x ∘ ![a, b, c, d, e, f])
  have F a b c d e f := S (x ∘ ![a, b, c, d, e, f])
  --> F : ∀ (a b c d e f : Fin 6), ψ (x ∘ ![a, b, c, d, e, f]) = ψ ((x ∘ ![a, b, c, d, e, f]) ∘ ⇑(Equiv.swap 0 3)) + ψ ((x ∘ ![a, b, c, d, e, f]) ∘ ⇑(Equiv.swap 1 3)) + ψ ((x ∘ ![a, b, c, d, e, f]) ∘ ⇑(Equiv.swap 2 3))
  simp only [Function.comp_assoc, hT] at A F
  have a0 a b c d e f (_ : b < a) : T a b c d e f = -T b a c d e f := A 0 1 (by decide) (by decide) b a c d e f
  have a1 a b c d e f (_ : c < b) : T a b c d e f = -T a c b d e f := A 1 2 (by decide) (by decide) a c b d e f
  have a2 a b c d e f (_ : e < d) : T a b c d e f = -T a b c e d f := A 3 4 (by decide) (by decide) a b c e d f
  have a3 a b c d e f (_ : f < e) : T a b c d e f = -T a b c d f e := A 4 5 (by decide) (by decide) a b c d f e
  replace F : ∀ a b c d e f, T a b c d e f = T d b c a e f + T a d c b e f + T a b d c e f := F
  have H := And.intro (F 0 1 2 3 4 5) <| And.intro (F 0 1 2 4 3 5) <| And.intro (F 0 1 2 5 3 4) <| And.intro (F 0 1 3 4 2 5) <| And.intro (F 0 1 3 5 2 4) <|
    And.intro (F 0 1 4 5 2 3) <| And.intro (F 0 2 3 4 1 5) <| And.intro (F 0 2 3 5 1 4) <| And.intro (F 0 2 4 5 1 3) <| And.intro (F 0 3 4 5 1 2) <|
    And.intro (F 1 2 3 4 0 5) <| And.intro (F 1 2 3 5 0 4) <| And.intro (F 1 2 4 5 0 3) <| And.intro (F 1 3 4 5 0 2) (F 2 3 4 5 0 1)
  simp only [a0, a1, a2, a3, Fin.reduceLT] at H; clear A F; casesm* _ ∧ _
  --> left✝¹³ : T 0 1 2 3 4 5 = - -T 1 2 3 0 4 5 + -T 0 2 3 1 4 5 + T 0 1 3 2 4 5
  --> left✝¹² : -T 0 1 2 3 4 5 = - -T 1 2 4 0 3 5 + -T 0 2 4 1 3 5 + T 0 1 4 2 3 5
  --> left✝¹¹ : - -T 0 1 2 3 4 5 = - -T 1 2 5 0 3 4 + -T 0 2 5 1 3 4 + T 0 1 5 2 3 4
  --> left✝¹⁰ : -T 0 1 3 2 4 5 = - -T 1 3 4 0 2 5 + -T 0 3 4 1 2 5 + -T 0 1 4 2 3 5
  --> left✝⁹ : - -T 0 1 3 2 4 5 = - -T 1 3 5 0 2 4 + -T 0 3 5 1 2 4 + -T 0 1 5 2 3 4
  --> left✝⁸ : - -T 0 1 4 2 3 5 = - -T 1 4 5 0 2 3 + -T 0 4 5 1 2 3 + - -T 0 1 5 2 3 4
  --> left✝⁷ : -T 0 2 3 1 4 5 = - -T 2 3 4 0 1 5 + - -T 0 3 4 1 2 5 + -T 0 2 4 1 3 5
  --> left✝⁶ : - -T 0 2 3 1 4 5 = - -T 2 3 5 0 1 4 + - -T 0 3 5 1 2 4 + -T 0 2 5 1 3 4
  --> left✝⁵ : - -T 0 2 4 1 3 5 = - -T 2 4 5 0 1 3 + - -T 0 4 5 1 2 3 + - -T 0 2 5 1 3 4
  --> left✝⁴ : - -T 0 3 4 1 2 5 = - -T 3 4 5 0 1 2 + - - -T 0 4 5 1 2 3 + - -T 0 3 5 1 2 4
  --> left✝³ : -T 1 2 3 0 4 5 = - - -T 2 3 4 0 1 5 + - -T 1 3 4 0 2 5 + -T 1 2 4 0 3 5
  --> left✝² : - -T 1 2 3 0 4 5 = - - -T 2 3 5 0 1 4 + - -T 1 3 5 0 2 4 + -T 1 2 5 0 3 4
  --> left✝¹ : - -T 1 2 4 0 3 5 = - - -T 2 4 5 0 1 3 + - -T 1 4 5 0 2 3 + - -T 1 2 5 0 3 4
  --> left✝ : - -T 1 3 4 0 2 5 = - - -T 3 4 5 0 1 2 + - - -T 1 4 5 0 2 3 + - -T 1 3 5 0 2 4
  --> right✝ : - -T 2 3 4 0 1 5 = - - - -T 3 4 5 0 1 2 + - - -T 2 4 5 0 1 3 + - -T 2 3 5 0 1 4
  obtain rfl | rfl | rfl | rfl | rfl | rfl : i = 0 ∨ i = 1 ∨ i = 2 ∨ i = 3 ∨ i = 4 ∨ i = 5 := by omega
  --> ⊢ ∑ j, ψ (x ∘ ⇑(Equiv.swap 0 j)) = 0
  all_goals simp only [hT, Fin.sum_univ_six, Equiv.swap_apply_def, Fin.reduceEq, if_true, if_false, a0, a1, a2, a3, Fin.reduceLT]; linarith

lemma exists_state {ψ} (W : IsWavefunction 6 3 ψ) (S : IsSinglet ψ) : ∃ (a : (Fin 6 → Bool) → ℝ) (π : (Fin 6 → Bool) → Equiv.Perm (Fin 6)),
    (∃ σ, a σ ≠ 0) ∧ State fun σ x => a σ * ψ (x ∘ π σ) := by
  let s (i : Fin 6) := decide (i.val < 3)
  have stab (π : Equiv.Perm (Fin 6)) (h : ∀ i, s (π i) = s i) (x : Fin 6 → R3) : ψ (x ∘ π) = (π.sign : ℤ) * ψ x := by
    induction hn : π.support.card using Nat.strong_induction_on generalizing π x with | _ n ih => ?_
    --> n : ℕ
    --> ih : ∀ m < n, ∀ (π : Equiv.Perm (Fin 6)), (∀ (i : Fin 6), s (π i) = s i) → ∀ (x : Fin 6 → R3), #π.support = m → ψ (x ∘ ⇑π) = ↑↑(Equiv.Perm.sign π) * ψ x
    --> hn : #π.support = n
    by_cases e : ∀ i, π i = i
    --> e : ∀ (i : Fin 6), π i = i
    · obtain rfl : π = 1 := Equiv.ext e
      --> ⊢ ψ (x ∘ ⇑1) = ↑↑(Equiv.Perm.sign 1) * ψ x
      simp
    --> e : ¬∀ (i : Fin 6), π i = i
    obtain ⟨i, ne⟩ := not_forall.1 e
    --> i : Fin 6;  ne : ¬π i = i
    have := ih _ (hn ▸ Equiv.Perm.card_support_swap_mul ne) (Equiv.swap i (π i) * π) (fun j => (Equiv.apply_swap_eq_self (h i).symm _).trans (h j)) (x ∘ Equiv.swap i (π i)) rfl
    --> this : ψ ((x ∘ ⇑(Equiv.swap i (π i))) ∘ ⇑(Equiv.swap i (π i) * π)) = ↑↑(Equiv.Perm.sign (Equiv.swap i (π i) * π)) * ψ (x ∘ ⇑(Equiv.swap i (π i)))
    rw [W.2.2 i (π i) (Ne.symm ne) (by simpa [s] using (h i).symm), Equiv.Perm.coe_mul, ← Function.comp_assoc, swap2] at this
    --> this : ψ (x ∘ ⇑π) = ↑↑(Equiv.Perm.sign (Equiv.swap i (π i) * π)) * -ψ x
    simp [this, Ne.symm ne]
  have ex (σ : Fin 6 → Bool) : ∃ (a : ℝ) (π : Equiv.Perm (Fin 6)), ((¬∃ ρ : Equiv.Perm (Fin 6), σ ∘ ρ = s) ↔ a = 0) ∧
      ∀ ρ : Equiv.Perm (Fin 6), σ ∘ ρ = s → ∀ x : Fin 6 → R3, a * ψ (x ∘ π) = (ρ.sign : ℤ) * ψ (x ∘ ρ) := by
    by_cases h : ∃ ρ : Equiv.Perm (Fin 6), σ ∘ ρ = s
    --> h : ∃ ρ, σ ∘ ⇑ρ = s
    · have ⟨π, hπ⟩ := h
      --> π : Equiv.Perm (Fin 6);  hπ : σ ∘ ⇑π = s
      refine ⟨(π.sign : ℤ), π, by simp [h], fun ρ hρ x => ?_⟩
      --> ρ : Equiv.Perm (Fin 6);  hρ : σ ∘ ⇑ρ = s;  x : Fin 6 → R3
      --> ⊢ ↑↑(Equiv.Perm.sign π) * ψ (x ∘ ⇑π) = ↑↑(Equiv.Perm.sign ρ) * ψ (x ∘ ⇑ρ)
      obtain ⟨τ, rfl⟩ : ∃ τ, ρ = π * τ := ⟨π⁻¹ * ρ, by simp⟩
      --> ⊢ ↑↑(Equiv.Perm.sign π) * ψ (x ∘ ⇑π) = ↑↑(Equiv.Perm.sign (π * τ)) * ψ (x ∘ ⇑(π * τ))
      rw [Equiv.Perm.coe_mul, ← Function.comp_assoc] at hρ ⊢; rw [hπ] at hρ; rw [stab τ (congr_fun hρ)]
      --> hρ : s ∘ ⇑τ = s
      --> ⊢ ↑↑(Equiv.Perm.sign π) * ψ (x ∘ ⇑π) = ↑↑(Equiv.Perm.sign (π * τ)) * (↑↑(Equiv.Perm.sign τ) * ψ (x ∘ ⇑π))
      rcases Int.units_eq_one_or τ.sign with e | e <;> simp [e]
    --> h : ¬∃ ρ, σ ∘ ⇑ρ = s
    · exact ⟨0, 1, by simp [h], fun ρ e => (h ⟨ρ, e⟩).elim⟩
  choose a π z k using ex
  --> a : (Fin 6 → Bool) → ℝ;  π : (Fin 6 → Bool) → Equiv.Perm (Fin 6)
  --> z : ∀ (σ : Fin 6 → Bool), (¬∃ ρ, σ ∘ ⇑ρ = s) ↔ a σ = 0
  --> k : ∀ (σ : Fin 6 → Bool) (ρ : Equiv.Perm (Fin 6)), σ ∘ ⇑ρ = s → ∀ (x : Fin 6 → R3), a σ * ψ (x ∘ ⇑(π σ)) = ↑↑(Equiv.Perm.sign ρ) * ψ (x ∘ ⇑ρ)
  have P (τ : Equiv.Perm (Fin 6)) σ (x : Fin 6 → R3) : a (σ ∘ τ) * ψ ((x ∘ τ) ∘ π (σ ∘ τ)) = (τ.sign : ℤ) * (a σ * ψ (x ∘ π σ)) := by
    by_cases h : ∃ ρ : Equiv.Perm (Fin 6), (σ ∘ τ) ∘ ρ = s
    --> h : ∃ ρ, (σ ∘ ⇑τ) ∘ ⇑ρ = s
    · obtain ⟨ρ, h⟩ := h; rw [k _ ρ h, k σ (τ * ρ) h]
      --> ρ : Equiv.Perm (Fin 6);  h : (σ ∘ ⇑τ) ∘ ⇑ρ = s
      --> ⊢ ↑↑(Equiv.Perm.sign ρ) * ψ ((x ∘ ⇑τ) ∘ ⇑ρ) = ↑↑(Equiv.Perm.sign τ) * (↑↑(Equiv.Perm.sign (τ * ρ)) * ψ (x ∘ ⇑(τ * ρ)))
      rcases Int.units_eq_one_or τ.sign with e | e <;> simp [e, Function.comp_assoc]
    --> h : ¬∃ ρ, (σ ∘ ⇑τ) ∘ ⇑ρ = s
    · rw [(z _).1 h, (z σ).1 fun ⟨ρ, e⟩ => h ⟨τ⁻¹ * ρ, by rw [← e]; ext; simp⟩]; /-> ⊢ 0 * ψ ((x ∘ ⇑τ) ∘ ⇑(π (σ ∘ ⇑τ))) = ↑↑(Equiv.Perm.sign τ) * (0 * ψ (x ∘ ⇑(π σ))) -/ simp
  refine ⟨a, π, ⟨s, fun h => (z s).2 h ⟨1, rfl⟩⟩, fun σ => ⟨contDiff_const.mul ((W.1.of_le (by simp)).comp (contDiff_pi.2 fun i => contDiff_apply ℝ _ _)),
    HasCompactSupport.mul_left (Cc.comp (f := ψ) ⟨W.1.continuous, W.2.1⟩ (i := fun x : Fin 6 → R3 => x ∘ π σ) (· ∘ (π σ).symm) (by fun_prop) (by fun_prop) fun x => by ext1; simp).2⟩, P, fun σ x => ?_⟩
  --> σ : Fin (5 + 1) → Bool;  x : Fin 6 → R3
  --> ⊢ ∑ j, a (σ ∘ ⇑(Equiv.swap 0 j.succ)) * ψ (x ∘ ⇑(π (σ ∘ ⇑(Equiv.swap 0 j.succ)))) = a σ * ψ (x ∘ ⇑(π σ))
  have h := fock_all W S ((π σ).symm 0) (x ∘ π σ)
  --> h : ∑ j, ψ ((x ∘ ⇑(π σ)) ∘ ⇑(Equiv.swap ((Equiv.symm (π σ)) 0) j)) = 0
  rw [← (π σ).symm.sum_comp] at h
  --> h : ∑ i, ψ ((x ∘ ⇑(π σ)) ∘ ⇑(Equiv.swap ((Equiv.symm (π σ)) 0) ((Equiv.symm (π σ)) i))) = 0
  have e j : (x ∘ π σ) ∘ Equiv.swap ((π σ).symm 0) ((π σ).symm j) = (x ∘ Equiv.swap 0 j) ∘ π σ := by
    ext1 i; /-> i : Fin 6  ⊢ ((x ∘ ⇑(π σ)) ∘ …) i = ((x ∘ ⇑(Equiv.swap 0 j)) ∘ ⇑(π σ)) i -/ simp [← (π σ).injective.swap_apply]
  simp only [e] at h; rw [Fin.sum_univ_succ] at h
  --> h : ψ ((x ∘ ⇑(Equiv.swap 0 0)) ∘ ⇑(π σ)) + ∑ i, ψ ((x ∘ ⇑(Equiv.swap 0 i.succ)) ∘ ⇑(π σ)) = 0
  have q (j : Fin 5) := P (Equiv.swap 0 j.succ) σ (x ∘ Equiv.swap 0 j.succ)
  --> q : ∀ (j : Fin 5), a (σ ∘ ⇑(Equiv.swap 0 j.succ)) * ψ (((x ∘ ⇑(Equiv.swap 0 j.succ)) ∘ ⇑(Equiv.swap 0 j.succ)) ∘ ⇑(π (σ ∘ ⇑(Equiv.swap 0 j.succ)))) = ↑↑(Equiv.Perm.sign (Equiv.swap 0 j.succ)) * (a σ * ψ ((x ∘ ⇑(Equiv.swap 0 j.succ)) ∘ ⇑(π σ)))
  simp only [swap2, Equiv.Perm.sign_swap (Fin.succ_ne_zero _).symm] at q
  --> q : ∀ (j : Fin 5), a (σ ∘ ⇑(Equiv.swap 0 j.succ)) * ψ (x ∘ ⇑(π (σ ∘ ⇑(Equiv.swap 0 j.succ)))) = ↑↑(-1) * …
  simp only [q, ← mul_sum, eq_neg_of_add_eq_zero_right h]; /-> ⊢ ↑↑(-1) * (a σ * -ψ ((x ∘ ⇑(Equiv.swap 0 0)) ∘ ⇑(π σ))) = a σ * ψ (x ∘ ⇑(π σ)) -/ simp

theorem six_electrons {ψ U v c} (W : IsWavefunction 6 3 ψ) (S : IsSinglet ψ) (cU : Continuous U) (cv : Continuous v) (sv : ∀ x y, v (x, y) = v (y, x)) (B : Bounds U v c) :
    Ge (fun x => kinetic ψ x + (∑ i, (U (x i) + ∑ j ∈ Iio i, v (x i, x j)) + c) * ψ x ^ 2) 0 := by
  obtain ⟨a, π, ⟨s, hs⟩, St⟩ := exists_state W S
  --> a : (Fin 6 → Bool) → ℝ;  π : (Fin 6 → Bool) → Equiv.Perm (Fin 6)
  --> St : State fun σ x => a σ * ψ (x ∘ ⇑(π σ));  s : Fin 6 → Bool;  hs : a s ≠ 0
  have sm : Sm ψ := ⟨W.1.of_le (by simp), W.2.1⟩
  have h (i j : Fin 6) : 0 ≤ ∑ σ, (1 - dl i j) * pairE U v c i j fun x => a σ * ψ (x ∘ π σ) := by
    by_cases e : i = j; /-> e : i = j -/ simp [dl, e]
    --> e : ¬i = j
    obtain ⟨τ, rfl, rfl⟩ : ∃ τ : Equiv.Perm (Fin 6), τ 0 = i ∧ τ 1 = j := ⟨Equiv.swap 0 i * Equiv.swap 1 (Equiv.swap 0 i j), by revert e; clear * -; revert i j; /-> ⊢ ∀ (i j : Fin 6), ¬i = j → (Equiv.swap 0 i * Equiv.swap 1 ((Equiv.swap 0 i) j)) 0 = i ∧ (Equiv.swap 0 i * Equiv.swap 1 ((Equiv.swap 0 i) j)) 1 = j -/ decide⟩
    --> ⊢ 0 ≤ ∑ σ, (1 - dl (τ 0) (τ 1)) * pairE U v c (τ 0) (τ 1) fun x => a σ * ψ (x ∘ ⇑(π σ))
    refine (St.bound cU cv B).trans (le_of_eq ((τ.bijective.comp_right.sum_comp _).symm.trans (sum_congr rfl fun σ _ => ?_)))
    --> σ : Fin 6 → Bool;  x✝ : σ ∈ univ  ⊢ (pairE U v c 0 1 fun x => a (σ ∘ ⇑τ) * ψ (x ∘ ⇑(π (σ ∘ ⇑τ)))) = …
    have := pairE_perm U v c (St.sm (σ ∘ τ)) τ (τ.sign : ℤ) 0 1
    --> this : (pairE U v c (τ 0) (τ 1) fun x => ↑↑(Equiv.Perm.sign τ) * (a (σ ∘ ⇑τ) * ψ ((x ∘ ⇑τ) ∘ ⇑(π (σ ∘ ⇑τ))))) = ↑↑(Equiv.Perm.sign τ) ^ 2 * pairE U v c 0 1 fun x => a (σ ∘ ⇑τ) * ψ (x ∘ ⇑(π (σ ∘ ⇑τ)))
    simp only [St.perm τ σ] at this
    --> this : (pairE U v c (τ 0) (τ 1) fun x => ↑↑(Equiv.Perm.sign τ) * (↑↑(Equiv.Perm.sign τ) * (a σ * ψ (x ∘ ⇑(π σ))))) = …
    rcases Int.units_eq_one_or τ.sign with e | e <;> simpa [e, dl] using this.symm
  have p := sum_nonneg (s := univ) fun i _ => sum_nonneg (s := univ) fun j _ => h i j
  --> p : 0 ≤ ∑ i, ∑ i_1, ∑ σ, (1 - dl i i_1) * pairE U v c i i_1 fun x => a σ * ψ (x ∘ ⇑(π σ))
  have k σ : ∑ i, ∑ j, (1 - dl i j) * pairE U v c i j (fun x => a σ * ψ (x ∘ π σ)) = a σ ^ 2 * ∑ i, ∑ j, (1 - dl i j) * pairE U v c i j ψ := by
    rw [← Equiv.sum_comp (π σ), mul_sum]; refine sum_congr rfl fun i _ => ?_; rw [← Equiv.sum_comp (π σ), mul_sum]; refine sum_congr rfl fun j _ => ?_
    --> i : Fin 6;  x✝¹ : i ∈ univ;  j : Fin 6;  x✝ : j ∈ univ
    --> ⊢ ((1 - dl ((π σ) i) ((π σ) j)) * pairE U v c ((π σ) i) ((π σ) j) fun x => a σ * ψ (x ∘ ⇑(π σ))) = a σ ^ 2 * ((1 - dl i j) * pairE U v c i j ψ)
    simp only [pairE_perm U v c sm, dl, EmbeddingLike.apply_eq_iff_eq]; /-> ⊢ (1 - if i = j then 1 else 0) * (a σ ^ 2 * pairE U v c i j ψ) = a σ ^ 2 * ((1 - if i = j then 1 else 0) * pairE U v c i j ψ) -/ ring
  simp only [sum_comm (γ := Fin 6) (α := Fin 6 → Bool), k, ← sum_mul] at p
  --> p : 0 ≤ (∑ i, a i ^ 2) * ∑ i, ∑ j, (1 - dl i j) * pairE U v c i j ψ
  replace p := nonneg_of_mul_nonneg_right p (sum_pos' (fun _ _ => sq_nonneg _) ⟨s, mem_univ _, by positivity⟩)
  --> p : 0 ≤ ∑ i, ∑ j, (1 - dl i j) * pairE U v c i j ψ
  have I := (Is.sum univ fun i => Is.sum univ fun j => (((Is.cm ⟨dens1_int cU sm i, rfl⟩ 6).add
    (Is.cm ⟨sm.cc.int (g := fun x => v (x i, x j)) (by fun_prop), rfl⟩ 15)).add ((sm.cc.l2.is sm.cc.l2).cm c)).cm (1 - dl i j)).cm (1 / 30)
  --> I : Is (fun x => 1 / 30 * ∑ i, ∑ i_1, (1 - dl i i_1) * (6 * dens1 U i ψ x + 15 * (v (x i, x i_1) * ψ x ^ 2) + c * (ψ x * ψ x))) (1 / 30 * ∑ i, ∑ i_1, (1 - dl i i_1) * (((6 * ∫ (x : Fin 6 → R3), dens1 U i ψ x) + 15 * ∫ (x : Fin 6 → R3), v (x i, x i_1) * ψ x ^ 2) + c * ip ψ ψ))
  refine I.ge.congr (fun x => ?_) (mul_nonneg (by norm_num) p)

  --> x : Fin 6 → R3
  --> ⊢ 1 / 30 * ∑ i, ∑ i_1, (1 - dl i i_1) * (6 * dens1 U i ψ x + 15 * (v (x i, x i_1) * ψ x ^ 2) + c * (ψ x * ψ x)) = …
  simp only [← filter_gt_eq_Iio, sum_filter, Fin.sum_univ_six, kinetic, dens1, dl, Fin.reduceEq, Fin.reduceLT, if_true, if_false, lt_self_iff_false]; simp only [sv]; ring
end

section
/-! ### The pointwise inequalities -/
open Numerics

lemma f_pos (H : Facts) : 0 < tau ∧ 0 < w0 ∧ 0 ≤ MU ∧ 0 ≤ Zc ∧ 0 < Hb ∧ ∀ l < 2, 0 ≤ eps l ∧ 0 ≤ hth l := H.1
macro "fact% " h:ident k:num : term => do
  let mut t : Lean.Term := h
  for _ in [0:k.getNat] do t ← `(($t).2)
  `(($t).1)

def gs (l : ℕ) (u : ℝ) : ℝ := g0 l + ∑ k ∈ range (gn l), gc l k * Real.exp (-gt l k * u)
lemma gt_nonneg (l k) : 0 ≤ gt l k := abs_nonneg _

lemma exp_taylor {x : ℝ} (p : 0 ≤ x) : 1 - x + x ^ 2 / 2 - x ^ 3 / 2 ≤ Real.exp (-x) ∧ Real.exp (-x) ≤ 1 - x + x ^ 2 / 2 := by
  constructor
  --> ⊢ 1 - x + x ^ 2 / 2 - x ^ 3 / 2 ≤ Real.exp (-x)
  · rcases le_total x 1 with h | h
    --> h : x ≤ 1
    · have := (abs_le.1 (Real.exp_bound (x := -x) (by rwa [abs_neg, abs_of_nonneg p]) (n := 3) (by omega))).1
      --> this : -(|(-x)| ^ 3 * (↑(Nat.succ 3) / (↑(Nat.factorial 3) * ↑3))) ≤ Real.exp (-x) - ∑ m ∈ range 3, (-x) ^ m / ↑m.factorial
      norm_num [sum_range_succ, abs_of_nonneg p, Nat.factorial] at this; /-> this : 1 + -x + x ^ 2 / 2 ≤ Real.exp (-x) + x ^ 3 * (2 / 9) -/ linarith [pow_nonneg p 3]
    --> h : 1 ≤ x
    · linarith [Real.exp_pos (-x), mul_nonneg (sub_nonneg.2 h) (sq_nonneg x)]
  --> ⊢ Real.exp (-x) ≤ 1 - x + x ^ 2 / 2
  have := mul_le_mul_of_nonneg_left (Real.quadratic_le_exp_of_nonneg p) (Real.exp_pos (-x)).le
  --> this : Real.exp (-x) * (1 + x + x ^ 2 / 2) ≤ Real.exp (-x) * Real.exp x
  rw [← Real.exp_add, neg_add_cancel, Real.exp_zero] at this
  --> this : Real.exp (-x) * (1 + x + x ^ 2 / 2) ≤ 1
  exact le_of_mul_le_mul_right (a := 1 + x + x ^ 2 / 2) (by linarith [pow_nonneg p 4]) (by positivity)

lemma low_le (l) {s a b u : ℝ} (e : |s| = 1) (h : a ≤ u) (k : u ≤ b) : low l s a b ≤ s * gs l u := by
  have T (c t : ℝ) (p : 0 ≤ t) : s * (c * Real.exp (-t * a)) + -s * (c * Real.exp (-t * a) * t) * (u - a) + s * (c * Real.exp (-t * a) * t ^ 2) * ((u - a) ^ 2 / 2)
      - |c * Real.exp (-t * a)| * t ^ 3 * ((b - a) ^ 3 / 2) ≤ s * (c * Real.exp (-t * u)) := by
    rw [show -t * u = -t * a + -(t * (u - a)) by ring, Real.exp_add, ← mul_assoc c]; generalize c * Real.exp (-t * a) = c
    --> ⊢ s * c + -s * (c * t) * (u - a) + s * (c * t ^ 2) * ((u - a) ^ 2 / 2) - |c| * t ^ 3 * ((b - a) ^ 3 / 2) ≤ s * (c * Real.exp (-(t * (u - a))))
    have x0 : 0 ≤ t * (u - a) := mul_nonneg p (by linarith)
    have x1 : (t * (u - a)) ^ 3 ≤ (t * (b - a)) ^ 3 := by gcongr
    obtain ⟨y0, y1⟩ := exp_taylor x0
    --> y0 : 1 - t * (u - a) + (t * (u - a)) ^ 2 / 2 - (t * (u - a)) ^ 3 / 2 ≤ Real.exp (-(t * (u - a)))
    --> y1 : Real.exp (-(t * (u - a))) ≤ 1 - t * (u - a) + (t * (u - a)) ^ 2 / 2
    have z : 0 ≤ |c| - s * c := by have := le_abs_self (s * c); rw [abs_mul, e] at this; /-> this : s * c ≤ 1 * |c| -/ linarith
    linarith [mul_nonneg z (sub_nonneg.2 y1), mul_nonneg (abs_nonneg c) (sub_nonneg.2 y0), mul_nonneg (abs_nonneg c) (sub_nonneg.2 x1)]
  have := sum_le_sum (s := range (gn l)) fun i _ => T (gc l i) _ (gt_nonneg l i)
  --> this : ∑ i ∈ range (gn l), (s * (gc l i * Real.exp (-gt l i * a)) + -s * (gc l i * Real.exp (-gt l i * a) * gt l i) * (u - a) + s * (gc l i * Real.exp (-gt l i * a) * gt l i ^ 2) * ((u - a) ^ 2 / 2) - |gc l i * Real.exp (-gt l i * a)| * gt l i ^ 3 * ((b - a) ^ 3 / 2)) ≤ ∑ i ∈ range (gn l), s * (gc l i * Real.exp (-gt l i * u))
  simp only [sum_sub_distrib, sum_add_distrib, ← sum_mul, ← mul_sum] at this
  --> this : s * ∑ i ∈ range (gn l), gc l i * Real.exp (-gt l i * a) + (-s * ∑ i ∈ range (gn l), gc l i * Real.exp (-gt l i * a) * gt l i) * (u - a) + (s * ∑ i ∈ range (gn l), gc l i * Real.exp (-gt l i * a) * gt l i ^ 2) * ((u - a) ^ 2 / 2) - (∑ i ∈ range (gn l), …) * ((b - a) ^ 3 / 2) ≤ s * ∑ i ∈ range (gn l), gc l i * Real.exp (-gt l i * u)
  have m (z : ℝ) : min 0 z * (b - a) ≤ z * (u - a) := by nlinarith [min_le_left 0 z, min_le_right 0 z]
  have q (z : ℝ) : min 0 z * (b - a) ^ 2 ≤ z * (u - a) ^ 2 :=
    (mul_le_mul_of_nonpos_left (pow_le_pow_left₀ (sub_nonneg.2 h) (sub_le_sub_right k a) 2) (min_le_left 0 z)).trans (mul_le_mul_of_nonneg_right (min_le_right 0 z) (sq_nonneg _))
  simp only [low, gs, gp]; /-> ⊢ s * (g0 l + ∑ x ∈ range (gn l), gc l x * Real.exp (-gt l x * a)) + min 0 (-s * ∑ x ∈ range (gn l), gc l x * Real.exp (-gt l x * a) * gt l x) * (b - a) + (min 0 (s * ∑ k ∈ range (gn l), gc l k * Real.exp (-gt l k * a) * gt l k ^ 2) - (∑ k ∈ range (gn l), |gc l k * Real.exp (-gt l k * a)| * gt l k ^ 3) * (b - a)) * ((b - a) ^ 2 / 2) ≤ s * (g0 l + ∑ k ∈ range (gn l), gc l k * Real.exp (-gt l k * u)) -/ linarith [q (s * ∑ k ∈ range (gn l), gc l k * Real.exp (-gt l k * a) * gt l k ^ 2), m (-s * ∑ k ∈ range (gn l), gc l k * Real.exp (-gt l k * a) * gt l k)]

lemma exp_anti {t a u : ℝ} (p : 0 ≤ t) (h : a ≤ u) : Real.exp (-t * u) ≤ Real.exp (-t * a) := Real.exp_le_exp.2 (by nlinarith)
lemma far_le (l) {s a u : ℝ} (e : |s| = 1) (h : a ≤ u) : far l s a ≤ s * gs l u := by
  rw [far, gs, mul_add, mul_sum, sub_eq_add_neg, ← sum_neg_distrib]; gcongr with k
  --> k : ℕ;  a✝ : k ∈ range (gn l)
  --> ⊢ -(|gc l k| * Real.exp (-gt l k * a)) ≤ s * (gc l k * Real.exp (-gt l k * u))
  have := neg_abs_le (s * gc l k); rw [abs_mul, e] at this
  --> this : -(1 * |gc l k|) ≤ s * gc l k
  nlinarith [exp_anti (gt_nonneg l k) h, Real.exp_pos (-gt l k * u), abs_nonneg (gc l k)]

def P1 (l : ℕ) (y r : ℝ) : Prop := if l = 2 then gs l (r * r) ≤ y else 0 < gs l (r * r) ∧ if l = 3 then r * (y + 1 / gs l (r * r)) ≤ 1 else r ≤ gs l (r * r) * (r * r) + y

lemma cover1_ok {l y a b r} (f) (c : cover1 l y a b f = 1) (p : 0 ≤ a) (h : a ≤ r) (k : r ≤ b) : P1 l y r := by
  induction f using Nat.strong_induction_on generalizing a b with | _ f ih => ?_
  --> ih : ∀ m < f, ∀ {a b : ℝ}, cover1 l y a b m = 1 → 0 ≤ a → a ≤ r → r ≤ b → P1 l y r
  rw [cover1] at c; split_ifs at c with s z m
  --> s : 0 < slack1 l y a b;  c : 1 = 1
  · have L {s} e := low_le l (s := s) e (mul_self_le_mul_self p h) (mul_self_le_mul_self (p.trans h) k)
    --> L : ∀ {s : ℝ}, |s| = 1 → low l s (a * a) (b * b) ≤ s * gs l (r * r)
    simp only [slack1] at s; unfold P1; split_ifs at s ⊢
    --> h✝ : l = 2;  s : 0 < y + low l (-1) (a * a) (b * b)  ⊢ gs l (r * r) ≤ y
    · linarith [L (s := -1) (by simp)]
    --> h✝¹ : ¬l = 2;  h✝ : l = 3
    --> s : 0 < min (low l 1 (a * a) (b * b)) (low l 1 (a * a) (b * b) - b * (y * low l 1 (a * a) (b * b) + 1))
    --> ⊢ 0 < gs l (r * r) ∧ r * (y + 1 / gs l (r * r)) ≤ 1
    all_goals replace L := L abs_one; rw [lt_min_iff] at s; rw [one_mul] at L; generalize low _ _ _ _ = v at *; have v0 := s.1; refine ⟨by linarith, ?_⟩
    --> v : ℝ;  s : 0 < v ∧ 0 < v - b * (y * v + 1);  L : v ≤ gs l (r * r);  v0 : 0 < v
    --> ⊢ r * (y + 1 / gs l (r * r)) ≤ 1
    · have r0 := p.trans h
      --> r0 : 0 ≤ r
      refine le_trans (b := r * (y + 1 / v)) (by gcongr) ?_
      --> ⊢ r * (y + 1 / v) ≤ 1
      field_simp; /-> ⊢ r * (y * v + 1) ≤ v -/ rcases le_total 0 (y * v + 1) with q | q <;> nlinarith [s.2]
    --> h✝ : ¬l = 3;  v : ℝ;  s : 0 < v ∧ 0 < v * (a * a) + y - b;  L : v ≤ gs l (r * r);  v0 : 0 < v
    --> ⊢ r ≤ gs l (r * r) * (r * r) + y
    · nlinarith [s.2, mul_le_mul L (mul_self_le_mul_self p h) (mul_self_nonneg a) (by linarith)]
  --> s : ¬0 < slack1 l y a b;  z : ¬f = 0;  m : cover1 l y a ((a + b) / 2) (f - 1) = 1
  --> c : cover1 l y ((a + b) / 2) b (f - 1) = 1
  · rcases le_total r ((a + b) / 2) with q | q
    --> q : r ≤ (a + b) / 2
    exacts [ih _ (by omega) m p h q, ih _ (by omega) c (by linarith) q k]

lemma cells (f : ℕ → ℝ) {r} (h : f 0 ≤ r) (N) : ∃ i ≤ N, f i ≤ r ∧ (i < N → r ≤ f (i + 1)) := by
  classical
  exact ⟨Nat.findGreatest (f · ≤ r) N, Nat.findGreatest_le _, Nat.findGreatest_spec (P := (f · ≤ r)) N.zero_le h,
    fun k => (not_le.1 (Nat.findGreatest_is_greatest (P := (f · ≤ r)) (Nat.lt_succ_self _) k)).le⟩

lemma radial (H : Facts) {r} (p : 0 ≤ r) : ∃ i ≤ nn, rad i ≤ r ∧ (i < nn → r ≤ rad (i + 1)) ∧ ∀ l < 4, P1 l (if l = 2 then fval i else if l = 3 then wval i else eps l) r := by
  have r0 i : 0 ≤ rad i := by unfold rad; /-> ⊢ 0 ≤ ↑(node i) / 1048576 -/ positivity
  obtain ⟨i, hi, a, b⟩ := cells rad (r := r) (by simpa [rad, (fact% H 2).1]) nn
  --> i : ℕ;  hi : i ≤ nn;  a : rad i ≤ r;  b : i < nn → r ≤ rad (i + 1)
  refine ⟨i, hi, a, b, fun l hl => ?_⟩
  --> l : ℕ;  hl : l < 4
  rcases hi.lt_or_eq with hi | rfl
  --> hi : i < nn
  · exact cover1_ok _ ((fact% H 2).2 l hl i hi) (r0 _) a (b hi)
  --> hi : nn ≤ nn;  a : rad nn ≤ r;  b : nn < nn → r ≤ rad (nn + 1)
  --> ⊢ P1 l (if l = 2 then fval nn else if l = 3 then wval nn else eps l) r
  obtain ⟨t1, t2, t3, t4⟩ := fact% H 3
  --> t1 : ∀ l < 2, 1 ≤ far l 1 Ub * rad nn;  t2 : 0 ≤ fval nn + far 2 (-1) Ub;  t3 : 0 < far 3 1 Ub
  --> t4 : wval nn * far 3 1 Ub + 1 ≤ 0
  have L {s} e : far l s Ub ≤ _ := far_le l (s := s) e (mul_self_le_mul_self (r0 _) a)
  --> L : ∀ {s : ℝ}, |s| = 1 → far l s Ub ≤ s * gs l (r * r)
  have L1 := L abs_one; rw [one_mul] at L1
  --> L1 : far l 1 Ub ≤ gs l (r * r)
  unfold P1; split_ifs with e2 e3
  --> e2 : l = 2  ⊢ gs l (r * r) ≤ fval nn
  · subst e2; /-> hl : 2 < 4;  L : ∀ {s : ℝ}, |s| = 1 → far 2 s Ub ≤ s * gs 2 (r * r);  L1 : far 2 1 Ub ≤ gs 2 (r * r)  ⊢ gs 2 (r * r) ≤ fval nn -/ linarith [L (s := -1) (by simp)]
  --> e2 : ¬l = 2;  e3 : l = 3  ⊢ 0 < gs l (r * r) ∧ r * (wval nn + 1 / gs l (r * r)) ≤ 1
  · subst e3; refine ⟨by linarith, (mul_nonpos_of_nonneg_of_nonpos p ?_).trans zero_le_one⟩
    --> hl : 3 < 4;  L : ∀ {s : ℝ}, |s| = 1 → far 3 s Ub ≤ s * gs 3 (r * r);  L1 : far 3 1 Ub ≤ gs 3 (r * r)
    --> e2 : ¬3 = 2  ⊢ wval nn + 1 / gs 3 (r * r) ≤ 0
    have : 1 / far 3 1 Ub ≤ -wval nn := by rw [div_le_iff₀ t3]; /-> ⊢ 1 ≤ -wval nn * far 3 1 Ub -/ linarith
    linarith [one_div_le_one_div_of_le t3 L1]
  --> e2 : ¬l = 2;  e3 : ¬l = 3  ⊢ 0 < gs l (r * r) ∧ r ≤ gs l (r * r) * (r * r) + eps l
  · have t := t1 l (by omega); have e := ((f_pos H).2.2.2.2.2 l (by omega)).1
    --> t : 1 ≤ far l 1 Ub * rad nn;  e : 0 ≤ eps l
    have q : 0 < far l 1 Ub := pos_of_mul_pos_left (by linarith) (r0 nn)
    have := t.trans (mul_le_mul L1 a (r0 _) (by linarith))
    --> this : 1 ≤ gs l (r * r) * r
    exact ⟨by linarith, by nlinarith⟩

lemma coulomb_le (H : Facts) {l r} (hl : l < 2) (p : 0 < r) : 1 / r ≤ gs l (r * r) + eps l * (1 / (r * r)) := by
  obtain ⟨i, -, -, -, h⟩ := radial H p.le
  --> i : ℕ;  h : ∀ l < 4, P1 l (if l = 2 then fval i else if l = 3 then wval i else eps l) r
  have := h l (by omega); simp only [P1, show l ≠ 2 by omega, show l ≠ 3 by omega, if_false] at this
  --> this : 0 < gs l (r * r) ∧ r ≤ gs l (r * r) * (r * r) + eps l
  generalize gs _ _ = S at *; field_simp; /-> S : ℝ;  this : 0 < S ∧ r ≤ S * (r * r) + eps l  ⊢ r ≤ r ^ 2 * S + eps l -/ linarith [this.2]
lemma omega_pos (H : Facts) {u} (p : 0 ≤ u) : 0 < gs 3 u := by
  obtain ⟨i, -, -, -, h⟩ := radial H (Real.sqrt_nonneg u)
  --> i : ℕ;  h : ∀ l < 4, P1 l (if l = 2 then fval i else if l = 3 then wval i else eps l) √u
  have := h 3 (by omega); simp [P1, Real.mul_self_sqrt p] at this; /-> this : 0 < gs 3 u ∧ √u * (wval i + (gs 3 u)⁻¹) ≤ 1 -/ exact this.1
lemma repulsion_ge (H : Facts) {a b r : ℝ} (pa : 0 ≤ a) (pb : 0 ≤ b) (p : 0 < r) (t : r ≤ a + b) : gs 2 (a * a) + gs 2 (b * b) + 1 / gs 3 (r * r) ≤ 1 / r := by
  obtain ⟨i, i0, -, i1, i2⟩ := radial H pa; obtain ⟨j, j0, -, j1, j2⟩ := radial H pb; obtain ⟨k, k0, k1, -, k2⟩ := radial H p.le
  --> i : ℕ;  i0 : i ≤ nn;  i1 : i < nn → a ≤ rad (i + 1)
  --> i2 : ∀ l < 4, P1 l (if l = 2 then fval i else if l = 3 then wval i else eps l) a;  j : ℕ;  j0 : j ≤ nn
  --> j1 : j < nn → b ≤ rad (j + 1)
  --> j2 : ∀ l < 4, P1 l (if l = 2 then fval j else if l = 3 then wval j else eps l) b;  k : ℕ;  k0 : k ≤ nn
  --> k1 : rad k ≤ r;  k2 : ∀ l < 4, P1 l (if l = 2 then fval k else if l = 3 then wval k else eps l) r
  replace i2 : gs 2 _ ≤ fval i := i2 2 (by omega); replace j2 : gs 2 _ ≤ fval j := j2 2 (by omega)
  --> i2 : gs 2 (a * a) ≤ fval i;  j2 : gs 2 (b * b) ≤ fval j
  replace k2 : _ ∧ r * (wval k + 1 / gs 3 _) ≤ 1 := k2 3 (by omega)
  --> k2 : 0 < gs 3 (r * r) ∧ r * (wval k + 1 / gs 3 (r * r)) ≤ 1
  have k3 := (le_div_iff₀' p).2 k2.2
  --> k3 : wval k + 1 / gs 3 (r * r) ≤ 1 / r
  rcases (fact% H 4) i (by omega) j (by omega) k (by omega) with h | ⟨x, y, h⟩ <;> rify at h
  --> h : ↑(fcap i) + ↑(fcap j) ≤ ↑(wcap k)
  · simp only [fval, wval] at i2 j2 k3; /-> i2 : gs 2 (a * a) ≤ ↑(fcap i) / 1000000000 - 1;  j2 : gs 2 (b * b) ≤ ↑(fcap j) / 1000000000 - 1;  k3 : ↑(wcap k) / 1000000000 - 2 + 1 / gs 3 (r * r) ≤ 1 / r -/ linarith
  --> x : i < nn;  y : j < nn;  h : ↑(node (i + 1)) + ↑(node (j + 1)) < ↑(node k)
  · have x := i1 x; have y := j1 y; simp only [rad] at x y k1; /-> k1 : ↑(node k) / 1048576 ≤ r;  x : a ≤ ↑(node (i + 1)) / 1048576;  y : b ≤ ↑(node (j + 1)) / 1048576 -/ linarith

def DD2 (s u : ℕ) : R3 → ℝ := d2 fun d => cen s d u
@[fun_prop] lemma DD2_cont (s u) : Continuous (DD2 s u) := d2_cont _
def sitef (e s : ℕ) (u : ℝ) : ℝ := if e = 0 then -∑ v ∈ range nl, (if lsite v = s then lshare v * Real.exp (-lta v * u) else 0) - hshare s else
  ∑ v ∈ range nl, (if lsite v = s then lshare v * ((lA v - lB v * u) * Real.exp (-lta v * u)) else 0) + hshare s * (1 / (u + 0.00000000000001) / 8)
    + weight s * (signum s * gs s u) - if s = 2 then Real.exp (-(2 * tau) * u) / w0 else 0

lemma site_pos (H : Facts) (s) : 0 ≤ weight s ∧ 0 ≤ hshare s ∧ |signum s| = 1 := by
  obtain ⟨-, -, -, z, -, h⟩ := f_pos H
  --> z : 0 ≤ Zc;  h : ∀ l < 2, 0 ≤ eps l ∧ 0 ≤ hth l
  refine ⟨by unfold weight; split_ifs <;> positivity, ?_, by unfold signum; /-> ⊢ |if s = 2 then 1 else -1| = 1 -/ split_ifs <;> simp⟩
  --> ⊢ 0 ≤ hshare s
  unfold hshare; split_ifs with k; /-> k : s < 2  ⊢ 0 ≤ hth s -/ exacts [(h s k).2, le_rfl]

lemma sitelow0 (H : Facts) (s b) {a u} (h : a ≤ u) : sitelow 0 s a b ≤ sitef 0 s u := by
  simp only [sitelow, sitef, if_true]; refine sub_le_sub_right (neg_le_neg (sum_le_sum fun v m => ?_)) _
  --> v : ℕ;  m : v ∈ range nl
  --> ⊢ (if lsite v = s then lshare v * Real.exp (-lta v * u) else 0) ≤ if lsite v = s then lshare v * Real.exp (-lta v * a) else 0
  have f := (fact% H 5) v (mem_range.1 m); split_ifs; /-> f : 0 ≤ lshare v ∧ 0 < lta v ∧ 0 ≤ lA v ∧ 0 ≤ lB v ∧ lsite v < 4;  h✝ : lsite v = s  ⊢ lshare v * Real.exp (-lta v * u) ≤ lshare v * Real.exp (-lta v * a) -/ exacts [mul_le_mul_of_nonneg_left (exp_anti f.2.1.le h) f.1, le_rfl]
lemma floor_le (H : Facts) (s : ℕ) {a u} (h : a ≤ u) : (if s = 2 then Real.exp (-(2 * tau) * u) / w0 else 0) ≤ if s = 2 then Real.exp (-(2 * tau) * a) / w0 else 0 := by
  split_ifs; /-> h✝ : s = 2  ⊢ Real.exp (-(2 * tau) * u) / w0 ≤ Real.exp (-(2 * tau) * a) / w0 -/ exacts [div_le_div_of_nonneg_right (exp_anti (by linarith [(f_pos H).1]) h) (f_pos H).2.1.le, le_rfl]

lemma sitelow_le (H : Facts) (e s) {a b u} (p : 0 ≤ u) (h : a ≤ u) (k : u ≤ b) : sitelow e s a b ≤ sitef e s u := by
  by_cases z : e = 0; /-> z : e = 0 -/ exact z ▸ sitelow0 H s b h
  --> z : ¬e = 0
  obtain ⟨p1, p2, p3⟩ := site_pos H s
  --> p1 : 0 ≤ weight s;  p2 : 0 ≤ hshare s;  p3 : |signum s| = 1
  simp only [sitelow, sitef, z, if_false]; refine sub_le_sub (add_le_add (add_le_add (sum_le_sum fun v m => ?_) (by gcongr)) ?_) (floor_le H s h)
  --> v : ℕ;  m : v ∈ range nl
  --> ⊢ (if lsite v = s then lshare v * levlow v a b else 0) ≤ if lsite v = s then lshare v * ((lA v - lB v * u) * Real.exp (-lta v * u)) else 0
  · obtain ⟨f1, f2, -, f3, -⟩ := (fact% H 5) v (mem_range.1 m); split_ifs; swap; /-> f1 : 0 ≤ lshare v;  f2 : 0 < lta v;  f3 : 0 ≤ lB v;  h✝ : ¬lsite v = s  ⊢ 0 ≤ 0 -/ rfl
    --> f1 : 0 ≤ lshare v;  f2 : 0 < lta v;  f3 : 0 ≤ lB v;  h✝ : lsite v = s
    --> ⊢ lshare v * levlow v a b ≤ lshare v * ((lA v - lB v * u) * Real.exp (-lta v * u))
    refine mul_le_mul_of_nonneg_left (le_trans (b := (lA v - lB v * b) * Real.exp (-lta v * u)) ?_ (by gcongr)) f1
    --> ⊢ levlow v a b ≤ (lA v - lB v * b) * Real.exp (-lta v * u)
    rcases le_total 0 (lA v - lB v * b) with q | q
    --> q : 0 ≤ lA v - lB v * b
    exacts [min_le_of_right_le (mul_le_mul_of_nonneg_left (exp_anti f2.le k) q), min_le_of_left_le (mul_le_mul_of_nonpos_left (exp_anti f2.le h) q)]
  --> ⊢ (if s = 3 then 0 else weight s * low s (signum s) a b) ≤ weight s * (signum s * gs s u)
  · split_ifs with q; simp [q, weight]; /-> q : ¬s = 3  ⊢ weight s * low s (signum s) a b ≤ weight s * (signum s * gs s u) -/ exact mul_le_mul_of_nonneg_left (low_le _ p3 h k) p1

lemma sitefar_le (H : Facts) (e s) {u} (h : 1000000 ≤ u) : sitefar e s ≤ sitef e s u := by
  by_cases z : e = 0; subst z; /-> ⊢ sitefar 0 s ≤ sitef 0 s u -/ exact sitelow0 H s 0 h
  --> z : ¬e = 0
  obtain ⟨p1, p2, p3⟩ := site_pos H s
  --> p1 : 0 ≤ weight s;  p2 : 0 ≤ hshare s;  p3 : |signum s| = 1
  simp only [sitefar, sitef, z, if_false]
  refine sub_le_sub (add_le_add (le_add_of_le_of_nonneg (sum_le_sum fun v m => ?_) (by positivity)) (mul_le_mul_of_nonneg_left (far_le _ p3 h) p1)) (floor_le H s h)
  --> v : ℕ;  m : v ∈ range nl
  --> ⊢ (if lsite v = s then lshare v * -(lB v * (2 / lta v * Real.exp (-(lta v / 2) * 1000000))) else 0) ≤ if lsite v = s then lshare v * ((lA v - lB v * u) * Real.exp (-lta v * u)) else 0
  obtain ⟨f1, f2, f3, f4, -⟩ := (fact% H 5) v (mem_range.1 m); split_ifs; swap; /-> f1 : 0 ≤ lshare v;  f2 : 0 < lta v;  f3 : 0 ≤ lA v;  f4 : 0 ≤ lB v;  h✝ : ¬lsite v = s  ⊢ 0 ≤ 0 -/ rfl
  --> f1 : 0 ≤ lshare v;  f2 : 0 < lta v;  f3 : 0 ≤ lA v;  f4 : 0 ≤ lB v;  h✝ : lsite v = s
  --> ⊢ lshare v * -(lB v * (2 / lta v * Real.exp (-(lta v / 2) * 1000000))) ≤ lshare v * ((lA v - lB v * u) * Real.exp (-lta v * u))
  refine mul_le_mul_of_nonneg_left ?_ f1
  --> ⊢ -(lB v * (2 / lta v * Real.exp (-(lta v / 2) * 1000000))) ≤ (lA v - lB v * u) * Real.exp (-lta v * u)
  have a : u ≤ 2 / lta v * Real.exp (lta v / 2 * u) := by rw [div_mul_eq_mul_div, le_div_iff₀ f2]; /-> ⊢ u * lta v ≤ 2 * Real.exp (lta v / 2 * u) -/ linarith [Real.add_one_le_exp (lta v / 2 * u)]
  have b := mul_le_mul_of_nonneg_right a (Real.exp_pos (-lta v * u)).le
  --> b : u * Real.exp (-lta v * u) ≤ 2 / lta v * Real.exp (lta v / 2 * u) * Real.exp (-lta v * u)
  rw [mul_assoc, ← Real.exp_add, show lta v / 2 * u + -lta v * u = -(lta v / 2) * u by ring] at b
  --> b : u * Real.exp (-lta v * u) ≤ 2 / lta v * Real.exp (-(lta v / 2) * u)
  have c := mul_le_mul_of_nonneg_left (b.trans (mul_le_mul_of_nonneg_left (exp_anti (by positivity) h) (by positivity))) f4
  --> c : lB v * (u * Real.exp (-lta v * u)) ≤ lB v * (2 / lta v * Real.exp (-(lta v / 2) * 1000000))
  linarith [mul_nonneg f3 (Real.exp_pos (-lta v * u)).le]

def pt (s u : ℕ) : R3 := .toLp 2 fun d => cen s d u
lemma dist_d2 (x y : R3) : dist x y * dist x y = d2 y x := by rw [← sq, EuclideanSpace.dist_sq_eq]; /-> ⊢ ∑ i, dist (x.ofLp i) (y.ofLp i) ^ 2 = d2 y.ofLp x -/ simp [d2, Real.dist_eq]
lemma dist_pt (x s u) : dist x (pt s u) * dist x (pt s u) = DD2 s u x := dist_d2 ..

lemma spare_pos (H : Facts) {e} (he : e < 2) (x) :
    0 ≤ spare e + sitef e 0 (DD2 0 0 x) + sitef e 1 (DD2 1 0 x) + sitef e 1 (DD2 1 1 x) + sitef e 2 (DD2 2 0 x) + sitef e 3 (DD2 3 0 x) := by
  by_cases F : ∀ s u, 1000 ≤ dist x (pt s u)
  --> F : ∀ (s u : ℕ), 1000 ≤ dist x (pt s u)
  · have k s u := sitefar_le H e s (u := DD2 s u x) (by rw [← dist_pt]; /-> s u : ℕ  ⊢ 1000000 ≤ dist x (pt s u) * dist x (pt s u) -/ nlinarith [F s u])
    --> k : ∀ (s u : ℕ), sitefar e s ≤ sitef e s (DD2 s u x)
    linarith [(fact% H 7) e he, k 0 0, k 1 0, k 1 1, k 2 0, k 3 0]
  --> F : ¬∀ (s u : ℕ), 1000 ≤ dist x (pt s u)
  have near s u : dist x (pt s u) ≤ 2000 := by
    push Not at F; obtain ⟨S, U, F⟩ := F
    --> S U : ℕ;  F : dist x (pt S U) < 1000
    have b s u : dist (pt s u) 0 ≤ 100 := by
      have c d : cen s d u ^ 2 ≤ 10 ^ 2 := by
        have := fact% H 1; simp only [abs_le] at this; casesm* _ ∧ _
        --> left✝³ : -20 ≤ Hb;  right✝³ : Hb ≤ 20;  left✝² : -10 ≤ Dz;  right✝² : Dz ≤ 10
        --> left✝¹ : -10 ≤ par 4 * Dz;  right✝¹ : par 4 * Dz ≤ 10;  left✝ : -10 ≤ par 5 * Dz
        --> right✝ : par 5 * Dz ≤ 10
        apply sq_le_sq' <;> unfold cen frac <;> split_ifs <;> linarith
      have := dist_d2 (pt s u) 0; generalize dist (pt s u) 0 = r at *
      --> r : ℝ;  this : r * r = d2 (WithLp.ofLp 0) (pt s u)  ⊢ r ≤ 100
      simp [d2, pt, Fin.sum_univ_three] at this; /-> this : r * r = cen s 0 u ^ 2 + cen s 1 u ^ 2 + cen s 2 u ^ 2 -/ nlinarith [c 0, c 1, c 2]
    linarith [dist_triangle x (pt S U) (pt s u), dist_triangle_right (pt S U) (pt s u) 0, b s u, b S U]
  have d1 u : dist (pt 0 0) (pt 1 u) = arm := by
    rw [← Real.sqrt_mul_self dist_nonneg, dist_d2, arm]; congr 1; simp [d2, pt, Fin.sum_univ_three, cen, frac]; /-> ⊢ (Hb / 2) ^ 2 + Dz ^ 2 = Dz * Dz + Hb * Hb / 4 -/ ring
  have d3 : dist (pt 1 0) (pt 1 1) = Hb := by
    rw [← mul_self_inj dist_nonneg (f_pos H).2.2.2.2.1.le, dist_d2]; simp [d2, pt, Fin.sum_univ_three, cen]; /-> ⊢ Hb ^ 2 = Hb * Hb -/ ring
  have tr (y z : R3) : dist x y ≤ dist x z + dist y z ∧ dist x z ≤ dist x y + dist y z ∧ dist y z ≤ dist x y + dist x z :=
    ⟨dist_triangle_right .., dist_triangle .., dist_triangle_left ..⟩
  have t1 := tr (pt 0 0) (pt 1 0); have t2 := tr (pt 0 0) (pt 1 1); have t3 := tr (pt 1 0) (pt 1 1); rw [d1] at t1 t2; rw [d3] at t3
  --> t1 : dist x (pt 0 0) ≤ dist x (pt 1 0) + arm ∧ dist x (pt 1 0) ≤ dist x (pt 0 0) + arm ∧ arm ≤ dist x (pt 0 0) + dist x (pt 1 0)
  --> t2 : dist x (pt 0 0) ≤ dist x (pt 1 1) + arm ∧ dist x (pt 1 1) ≤ dist x (pt 0 0) + arm ∧ arm ≤ dist x (pt 0 0) + dist x (pt 1 1)
  --> t3 : dist x (pt 1 0) ≤ dist x (pt 1 1) + Hb ∧ dist x (pt 1 1) ≤ dist x (pt 1 0) + Hb ∧ Hb ≤ dist x (pt 1 0) + dist x (pt 1 1)
  have md s (h : s ≠ 1) : DD2 s 0 x = mid s (dist x (pt 0 0)) (dist x (pt 1 0)) (dist x (pt 1 1)) := by
    simp only [mid, dist_pt]; simp [DD2, d2, Fin.sum_univ_three, cen, h, show frac 0 = 0 from rfl]; /-> ⊢ x.ofLp 0 ^ 2 + x.ofLp 1 ^ 2 + (x.ofLp 2 - frac s * Dz) ^ 2 = (1 - frac s) * (x.ofLp 0 ^ 2 + x.ofLp 1 ^ 2 + x.ofLp 2 ^ 2 - frac s * (Dz * Dz)) + frac s * ((x.ofLp 0 ^ 2 + (x.ofLp 1 - Hb / 2) ^ 2 + (x.ofLp 2 - Dz) ^ 2 + (x.ofLp 0 ^ 2 + (x.ofLp 1 + Hb / 2) ^ 2 + (x.ofLp 2 - Dz) ^ 2)) / 2 - Hb * Hb / 4) -/ ring
  have mm s (h : s < 4) {a A b B c C : ℝ} (_ : 0 ≤ a) (_ : 0 ≤ b) (_ : 0 ≤ c) (_ : a ≤ A) (_ : b ≤ B) (_ : c ≤ C) : mid s a b c ≤ mid s A B C := by
    obtain ⟨p, q⟩ := (fact% H 6) s h; unfold mid; /-> p : 0 ≤ frac s;  q : frac s ≤ 1  ⊢ (1 - frac s) * (a * a - frac s * (Dz * Dz)) + frac s * ((b * b + c * c) / 2 - Hb * Hb / 4) ≤ (1 - frac s) * (A * A - frac s * (Dz * Dz)) + frac s * ((B * B + C * C) / 2 - Hb * Hb / 4) -/ gcongr <;> linarith
  obtain ⟨i, i0, i1, i2⟩ := cells slab (r := dist x (pt 0 0)) (by simp [slab]) 256
  --> i : ℕ;  i0 : i ≤ 256;  i1 : slab i ≤ dist x (pt 0 0);  i2 : i < 256 → dist x (pt 0 0) ≤ slab (i + 1)
  replace i0 : i < 256 := i0.lt_of_ne (by rintro rfl; norm_num [slab] at i1; /-> i0 : 256 ≤ 256;  i2 : 256 < 256 → dist x (pt 0 0) ≤ slab (256 + 1);  i1 : 2048 ≤ dist x (pt 0 0)  ⊢ False -/ linarith [near 0 0])
  suffices ∀ f a A b B c C, cover3 e a A b B c C f = 1 → 0 ≤ a → 0 ≤ b → 0 ≤ c → a ≤ dist x (pt 0 0) → b ≤ dist x (pt 1 0) → c ≤ dist x (pt 1 1) →
      dist x (pt 0 0) ≤ A → dist x (pt 1 0) ≤ B → dist x (pt 1 1) ≤ C → _ from
    this _ _ _ _ _ _ _ ((fact% H 8) e he i i0) (by unfold slab; positivity) le_rfl le_rfl i1 dist_nonneg dist_nonneg (i2 i0) (by linarith [near 1 0]) (by linarith [near 1 1])
  --> ⊢ ∀ (f : ℕ) (a A b B c C : ℝ), cover3 e a A b B c C f = 1 → 0 ≤ a → 0 ≤ b → 0 ≤ c → a ≤ dist x (pt 0 0) → b ≤ dist x (pt 1 0) → c ≤ dist x (pt 1 1) → dist x (pt 0 0) ≤ A → dist x (pt 1 0) ≤ B → dist x (pt 1 1) ≤ C → …
  intro f; induction f using Nat.strong_induction_on with | _ f ih => ?_
  --> f : ℕ
  --> ih : ∀ m < f, ∀ (a A b B c C : ℝ), cover3 e a A b B c C m = 1 → 0 ≤ a → 0 ≤ b → 0 ≤ c → a ≤ dist x (pt 0 0) → b ≤ dist x (pt 1 0) → c ≤ dist x (pt 1 1) → dist x (pt 0 0) ≤ A → dist x (pt 1 0) ≤ B → dist x (pt 1 1) ≤ C → 0 ≤ spare e + sitef e 0 (DD2 0 0 x) + sitef e 1 (DD2 1 0 x) + sitef e 1 (DD2 1 1 x) + sitef e 2 (DD2 2 0 x) + sitef e 3 (DD2 3 0 x)
  --> ⊢ ∀ (a A b B c C : ℝ), …
  intro a A b B c C h a0 b0 c0 a1 b1 c1 a2 b2 c2
  --> a A b B c C : ℝ;  h : cover3 e a A b B c C f = 1;  a0 : 0 ≤ a;  b0 : 0 ≤ b;  c0 : 0 ≤ c
  --> a1 : a ≤ dist x (pt 0 0);  b1 : b ≤ dist x (pt 1 0);  c1 : c ≤ dist x (pt 1 1)
  --> a2 : dist x (pt 0 0) ≤ A;  b2 : dist x (pt 1 0) ≤ B;  c2 : dist x (pt 1 1) ≤ C
  rw [cover3] at h; split_ifs at h with s z _ m _ m m
  --> s : leaf3 e a A b B c C = 1;  h : 1 = 1
  · simp only [leaf3, ite_eq_left_iff, zero_ne_one, imp_false, not_not] at s; simp only [lt_max_iff] at s
    --> s : (((arm + 1e-9 < a - B ∨ arm + 1e-9 < b - A) ∨ arm + 1e-9 < a - C ∨ arm + 1e-9 < c - A) ∨ arm + 1e-9 < 2 * arm - A - min B C) ∨ ((Hb + 1e-9 < b - C ∨ Hb + 1e-9 < c - B) ∨ Hb + 1e-9 < 2 * Hb - B - C) ∨ 0 < spare e + sitelow e 0 (a * a) (A * A) + sitelow e 1 (b * b) (B * B) + sitelow e 1 (c * c) (C * C) + sitelow e 2 (mid 2 a b c) (mid 2 A B C) + sitelow e 3 (mid 3 a b c) (mid 3 A B C)
    rcases s with s | s | s
    --> s : … ∨ arm + 1e-9 < 2 * arm - A - min B C
    · exfalso; /-> ⊢ False -/ rcases min_choice B C with q | q <;> rw [q] at s <;> casesm* _ ∨ _, _ ∧ _ <;> linarith
    --> s : (Hb + 1e-9 < b - C ∨ Hb + 1e-9 < c - B) ∨ Hb + 1e-9 < 2 * Hb - B - C
    · exfalso; casesm* _ ∨ _, _ ∧ _ <;> linarith
    --> s : 0 < spare e + sitelow e 0 (a * a) (A * A) + sitelow e 1 (b * b) (B * B) + sitelow e 1 (c * c) (C * C) + sitelow e 2 (mid 2 a b c) (mid 2 A B C) + sitelow e 3 (mid 3 a b c) (mid 3 A B C)
    have k s u {a A} (p : 0 ≤ a) (h : a ≤ dist x (pt s u)) (k : dist x (pt s u) ≤ A) : sitelow e s (a * a) (A * A) ≤ sitef e s (DD2 s u x) :=
      dist_pt x s u ▸ sitelow_le H e s (mul_self_nonneg _) (mul_self_le_mul_self p h) (mul_self_le_mul_self dist_nonneg k)
    have l s h k := sitelow_le H e s (u := DD2 s 0 x) (d2_nonneg _ _) ((mm s h a0 b0 c0 a1 b1 c1).trans (md s k).ge) ((md s k).le.trans (mm s h dist_nonneg dist_nonneg dist_nonneg a2 b2 c2))
    --> l : ∀ s < 4, s ≠ 1 → sitelow e s (mid s a b c) (mid s A B C) ≤ sitef e s (DD2 s 0 x)
    linarith [k 0 0 a0 a1 a2, k 1 0 b0 b1 b2, k 1 1 c0 c1 c2, l 2 (by omega) (by omega), l 3 (by omega) (by omega)]
  --> s : ¬leaf3 e a A b B c C = 1;  z : ¬f = 0;  _ : side a A b B c C = 0
  --> m : cover3 e a ((a + A) / 2) b B c C (f - 1) = 1;  h : cover3 e ((a + A) / 2) A b B c C (f - 1) = 1
  · rcases le_total (dist x (pt 0 0)) ((a + A) / 2) with q | q
    --> q : dist x (pt 0 0) ≤ (a + A) / 2
    exacts [ih _ (by omega) _ _ _ _ _ _ m a0 b0 c0 a1 b1 c1 q b2 c2, ih _ (by omega) _ _ _ _ _ _ h (by linarith) b0 c0 q b1 c1 a2 b2 c2]
  --> s : ¬leaf3 e a A b B c C = 1;  z : ¬f = 0;  _✝ : ¬side a A b B c C = 0;  _ : side a A b B c C = 1
  --> m : cover3 e a A b ((b + B) / 2) c C (f - 1) = 1;  h : cover3 e a A ((b + B) / 2) B c C (f - 1) = 1
  · rcases le_total (dist x (pt 1 0)) ((b + B) / 2) with q | q
    --> q : dist x (pt 1 0) ≤ (b + B) / 2
    exacts [ih _ (by omega) _ _ _ _ _ _ m a0 b0 c0 a1 b1 c1 a2 q c2, ih _ (by omega) _ _ _ _ _ _ h a0 (by linarith) c0 a1 q c1 a2 b2 c2]
  --> s : ¬leaf3 e a A b B c C = 1;  z : ¬f = 0;  _✝ : ¬side a A b B c C = 0;  _ : ¬side a A b B c C = 1
  --> m : cover3 e a A b B c ((c + C) / 2) (f - 1) = 1;  h : cover3 e a A b B ((c + C) / 2) C (f - 1) = 1
  · rcases le_total (dist x (pt 1 1)) ((c + C) / 2) with q | q
    --> q : dist x (pt 1 1) ≤ (c + C) / 2
    exacts [ih _ (by omega) _ _ _ _ _ _ m a0 b0 c0 a1 b1 c1 a2 b2 q, ih _ (by omega) _ _ _ _ _ _ h a0 b0 (by linarith) a1 b1 q a2 b2 c2]

/-- The screened potential, less the energy of an electron outside the orbitals. -/
def Us (x : R3) : ℝ := 5 * gs 2 (DD2 2 0 x) - Zc * gs 0 (DD2 0 0 x) - gs 1 (DD2 1 0 x) - gs 1 (DD2 1 1 x) - shift
lemma bd_gs {α : Type} [TopologicalSpace α] {f : α → ℝ} (c : Continuous f) (p : ∀ x, 0 ≤ f x) (l) : Bd fun x => gs l (f x) :=
  (Bd.const _).add (Bd.sum _ fun k => (Bd.exp c p (gt_nonneg l k)).cm _)
lemma bd_Us : Bd Us := by
  have b s u := bd_gs (DD2_cont s u) (d2_nonneg _) s
  --> b : ∀ (s u : ℕ), Bd fun x => gs s (DD2 s u x)
  convert (((((b 2 0).cm 5).add ((b 0 0).cm (-Zc))).add ((b 1 0).cm (-1))).add ((b 1 1).cm (-1))).add (Bd.const (-shift)) using 2
  --> x✝ : R3
  --> ⊢ Us x✝ = 5 * gs 2 (DD2 2 0 x✝) + -Zc * gs 0 (DD2 0 0 x✝) + -1 * gs 1 (DD2 1 0 x✝) + -1 * gs 1 (DD2 1 1 x✝) + -shift
  rw [Us]; /-> ⊢ 5 * gs 2 (DD2 2 0 x✝) - Zc * gs 0 (DD2 0 0 x✝) - gs 1 (DD2 1 0 x✝) - gs 1 (DD2 1 1 x✝) - shift = … -/ ring

def qd (u : R3 → ℝ) (w : Fin 3 → R3 → ℝ) (x : R3) : ℝ := kin / 2 * ∑ d, w d x * w d x + Us x * u x * u x
lemma qd_is {u} {w : Fin 3 → R3 → ℝ} (h : ∀ d, H1 d u (w d)) : Is (qd u w) (∫ x, qd u w x) :=
  ⟨(((Is.sum univ fun d => (h d).m.is (h d).m).cm (kin / 2)).add ((bd_Us.l2 (h 0).l).is (h 0).l)).1, rfl⟩
def osc (v c i j k : ℕ) : R3 → ℝ := pr fun d => hg (sal (lshell v)) 1 (sa (lshell v)) (cen (lsite v) d c) (![i, j, k] d)
def ocoef (v i j k : ℕ) : ℝ := lom v * (lN v - (i + j + k) : ℕ) / (i.factorial * j.factorial * k.factorial * Real.sqrt (Real.pi / lom v) ^ 3)
lemma sal_pos (H : Facts) (s) : 0 < sal s := lt_max_of_lt_right (f_pos H).1

lemma crude (H : Facts) {u} {w : Fin 3 → R3 → ℝ} (h : ∀ d, H1 d u (w d)) : Ge (fun x => qd u w x + -w0⁻¹ * (Real.exp (-(2 * tau) * DD2 2 0 x) * u x * u x))
    (∑ v ∈ range nl, lshare v * ∑ c ∈ range (ncen (lsite v) 1), -∑ i ∈ range (lN v), ∑ j ∈ range (lN v), ∑ k ∈ range (lN v), ocoef v i j k * ip (osc v c i j k) u ^ 2) := by
  have I := (qd_is h).add ((((Bd.exp (DD2_cont 2 0) (d2_nonneg _) (t := 2 * tau) (by linarith [(f_pos H).1])).l2 (h 0).l).is (h 0).l).cm (-w0⁻¹))
  --> I : Is (fun x => qd u w x + -w0⁻¹ * (Real.exp (-(2 * tau) * DD2 2 0 x) * u x * u x)) ((∫ (x : R3), qd u w x) + -w0⁻¹ * ip (fun x => Real.exp (-(2 * tau) * DD2 2 0 x) * u x) u)
  have f v (m : v ∈ range nl) := (fact% H 5) v (mem_range.1 m)
  --> f : ∀ v ∈ range nl, 0 ≤ lshare v ∧ 0 < lta v ∧ 0 ≤ lA v ∧ 0 ≤ lB v ∧ lsite v < 4
  have hd s c := (hardy h (fun d => cen s d c) (s := 0.00000000000001) (by norm_num)).cm (site_pos H s).2.1
  --> hd : ∀ (s c : ℕ), Ge (fun x => hshare s * ((∑ d, w d x * w d x) / 2 - 1 / (d2 (fun d => cen s (↑d) c) x + 1e-14) / 8 * (u x * u x))) (hshare s * 0)
  refine ⟨I.1, le_trans (le_of_eq ?_) ((((Ge.sum (range nl) fun v m => (Ge.sum (range (ncen (lsite v) 1)) fun c _ =>
    oscillator h (fun d => cen (lsite v) d c) (om := lom v) (ta := lta v) (sal_pos H _) rfl rfl (f v m).2.1 (lN v)).cm (f v m).1).add
    (((hd 0 0).add (hd 1 0)).add (hd 1 1))).le ⟨I.1, rfl⟩ fun x => ?_))⟩
  --> ⊢ ∑ v ∈ range nl, … = ∑ i ∈ range nl, lshare i * ∑ i_1 ∈ range (ncen (lsite i) 1), -∑ i_2 ∈ range (lN i), ∑ j ∈ range (lN i), ∑ k ∈ range (lN i), lom i * ↑(lN i - (i_2 + j + k)) / (↑i_2.factorial * ↑j.factorial * ↑k.factorial * √(Real.pi / lom i) ^ 3) * ip (pr fun d => hg (sal (lshell i)) 1 (sa (lshell i)) (cen (lsite i) (↑d) i_1) (![i_2, j, k] d)) u ^ 2 + (hshare 0 * 0 + hshare 1 * 0 + hshare 1 * 0)
  · simp only [mul_zero, add_zero]; rfl
  --> x : R3  ⊢ (long)
  have K0 : 0 ≤ (∑ d, w d x * w d x) / 2 := div_nonneg (sum_nonneg fun _ _ => mul_self_nonneg _) zero_le_two
  have a := mul_nonneg (spare_pos H (e := 0) (by omega) x) K0
  --> a : 0 ≤ (spare 0 + sitef 0 0 (DD2 0 0 x) + sitef 0 1 (DD2 1 0 x) + sitef 0 1 (DD2 1 1 x) + sitef 0 2 (DD2 2 0 x) + sitef 0 3 (DD2 3 0 x)) * ((∑ d, w d x * w d x) / 2)
  --> ⊢ (long)
  have b := mul_nonneg (spare_pos H (e := 1) (by omega) x) (mul_self_nonneg (u x))
  --> b : 0 ≤ (spare 1 + sitef 1 0 (DD2 0 0 x) + sitef 1 1 (DD2 1 0 x) + sitef 1 1 (DD2 1 1 x) + sitef 1 2 (DD2 2 0 x) + sitef 1 3 (DD2 3 0 x)) * (u x * u x)
  --> ⊢ (long)
  have sp (F : ℕ → ℝ → ℝ) : ∑ v ∈ range nl, lshare v * ∑ c ∈ range (ncen (lsite v) 1), F v (DD2 (lsite v) c x) =
      (fun G : ℕ → ℕ → ℝ => G 0 0 + G 1 0 + G 1 1 + G 2 0 + G 3 0) fun s c => ∑ v ∈ range nl, if lsite v = s then lshare v * F v (DD2 s c x) else 0 := by
    simp only [← sum_add_distrib]; refine sum_congr rfl fun v m => ?_
    --> v : ℕ;  m : v ∈ range nl
    --> ⊢ … = ((((if lsite v = 0 then lshare v * F v (DD2 0 0 x) else 0) + if lsite v = 1 then lshare v * F v (DD2 1 0 x) else 0) + if lsite v = 1 then lshare v * F v (DD2 1 1 x) else 0) + if lsite v = 2 then lshare v * F v (DD2 2 0 x) else 0) + if lsite v = 3 then lshare v * F v (DD2 3 0 x) else 0
    have := (f v m).2.2.2.2; /-> this : lsite v < 4 -/ interval_cases lsite v <;> simp [ncen, sum_range_succ, mul_add]
  have s1 := sp fun v u => Real.exp (-lta v * u); have s2 := sp fun v u => (lA v - lB v * u) * Real.exp (-lta v * u)
  --> s1 : ∑ v ∈ range nl, lshare v * ∑ c ∈ range (ncen (lsite v) 1), Real.exp (-lta v * DD2 (lsite v) c x) = (fun G => G 0 0 + G 1 0 + G 1 1 + G 2 0 + G 3 0) fun s c => ∑ v ∈ range nl, if lsite v = s then lshare v * Real.exp (-lta v * DD2 s c x) else 0
  --> s2 : ∑ v ∈ range nl, lshare v * ∑ c ∈ range (ncen (lsite v) 1), (lA v - lB v * DD2 (lsite v) c x) * Real.exp (-lta v * DD2 (lsite v) c x) = (fun G => G 0 0 + G 1 0 + G 1 1 + G 2 0 + G 3 0) fun s c => ∑ v ∈ range nl, if lsite v = s then lshare v * ((lA v - lB v * DD2 s c x) * Real.exp (-lta v * DD2 s c x)) else 0
  --> ⊢ (long)
  simp only [sum_sub_distrib, ← sum_mul, mul_sub (lshare _), ← mul_assoc (lshare _)]
  simp only [lA, lB, DD2] at s1 s2; rw [s1, s2]
  simp only [sitef, spare, weight, signum, hshare, Nat.reduceEqDiff, Nat.reduceLT, if_true, if_false, one_ne_zero, zero_ne_one, lA, lB, DD2, qd, Us] at a b ⊢
  linear_combination a + b
end

section
/-! ### The tables are the integrals -/
open Numerics

lemma tri_succ (a) : tri (a + 1) = tri a + a + 1 := by unfold tri; rw [show (a + 1) * (a + 1 + 1) = a * (a + 1) + 2 * (a + 1) by ring]; omega
lemma hi_lo {a b} (h : b ≤ a) : hi (tri a + b) = a ∧ lo (tri a + b) = b := by
  have m : Monotone tri := monotone_nat_of_le_succ fun a => by rw [tri_succ]; /-> h : b ≤ a✝  ⊢ tri a ≤ tri a + a + 1 -/ omega
  have k m : tri (hi m) ≤ m ∧ m < tri (hi m + 1) := by
    induction m with
    --> m : Monotone tri  ⊢ tri (hi 0) ≤ 0 ∧ 0 < tri (hi 0 + 1)
    | zero => rw [hi]; /-> ⊢ tri (if 0 = 0 then 0 else if tri (hi (0 - 1) + 1) ≤ 0 then hi (0 - 1) + 1 else hi (0 - 1)) ≤ 0 ∧ 0 < tri ((if 0 = 0 then 0 else if tri (hi (0 - 1) + 1) ≤ 0 then hi (0 - 1) + 1 else hi (0 - 1)) + 1) -/ simp [tri]
    --> ih : tri (hi m) ≤ m ∧ m < tri (hi m + 1)  ⊢ tri (hi (m + 1)) ≤ m + 1 ∧ m + 1 < tri (hi (m + 1) + 1)
    | succ m ih => rw [hi]; simp only [Nat.add_one_ne_zero, if_false, Nat.add_sub_cancel]; /-> ⊢ tri (if tri (hi m + 1) ≤ m + 1 then hi m + 1 else hi m) ≤ m + 1 ∧ m + 1 < tri ((if tri (hi m + 1) ≤ m + 1 then hi m + 1 else hi m) + 1) -/ split_ifs <;> simp only [tri_succ] at * <;> omega
  have e : hi (tri a + b) = a := by
    have := k (tri a + b); have := tri_succ a; have := @m (a + 1) (hi (tri a + b)); have := @m (hi (tri a + b) + 1) a; /-> this✝² : tri (hi (tri a + b)) ≤ tri a + b ∧ tri a + b < tri (hi (tri a + b) + 1);  this✝¹ : tri (a + 1) = tri a + a + 1;  this✝ : a + 1 ≤ hi (tri a + b) → tri (a + 1) ≤ tri (hi (tri a + b));  this : hi (tri a + b) + 1 ≤ a → tri (hi (tri a + b) + 1) ≤ tri a -/ omega
  simp [lo, e]
lemma hi_pk (a b) : hi (pk a b) = max a b ∧ lo (pk a b) = min a b := hi_lo min_le_max
lemma pk_comm (a b) : pk a b = pk b a := by rw [pk, pk, max_comm, min_comm]
lemma unpk {α : Type} (F : ℕ → ℕ → α) (s : ∀ a b, F a b = F b a) (a b) : F (hi (pk a b)) (lo (pk a b)) = F a b := by
  simp only [hi_pk]; rcases le_total a b with h | h <;> simp [h, s b a]

def prim (i : ℕ) : ℝ → ℝ := hg (pal i) 1 (pa i) (pA i) (deg i)
lemma pa_ge (i) : 2 * tau ≤ pa i := le_max_right _ _
lemma pa_pos (H : Facts) (i) : 0 < pa i := by linarith [pa_ge i, (f_pos H).1]
lemma pp_pos (H : Facts) (i j) : 0 < pp i j := add_pos (pa_pos H i) (pa_pos H j)
lemma deg_zero : deg 0 = 0 := by rw [deg]; /-> ⊢ (if 0 = 0 then 0 else if pstart 0 = 1 then 0 else deg (0 - 1) + 1) = 0 -/ rfl
lemma deg_succ {j} (h : deg (j + 1) ≠ 0) : deg (j + 1) = deg j + 1 ∧ pa (j + 1) = pa j ∧ pal (j + 1) = pal j ∧ pA (j + 1) = pA j := by
  have e : deg (j + 1) = deg j + 1 := by rw [deg] at h; rw [deg]; /-> h : (if j + 1 = 0 then 0 else if pstart (j + 1) = 1 then 0 else deg (j + 1 - 1) + 1) ≠ 0  ⊢ (if j + 1 = 0 then 0 else if pstart (j + 1) = 1 then 0 else deg (j + 1 - 1) + 1) = deg j + 1 -/ split_ifs at h ⊢ <;> simp at h ⊢
  simp [pa, pal, pA, psh, pcn, e]
lemma deg_cases (j) : deg j = 0 ∨ ∃ k, j = k + 1 ∧ deg (k + 1) ≠ 0 := by
  cases j; exact .inl deg_zero; /-> ⊢ deg (n✝ + 1) = 0 ∨ ∃ k, n✝ + 1 = k + 1 ∧ deg (k + 1) ≠ 0 -/ exact or_iff_not_imp_left.2 fun h => ⟨_, rfl, h⟩
lemma EE_zero {i j m} (h : deg i + deg j < m) : EE i j m = 0 := by rw [EE, if_pos h]

lemma stepE {j} (hj : deg (j + 1) ≠ 0) (D) (F x : ℝ) (p P : ℕ → ℝ) (E : ℕ → ℕ → ℝ) (sm : ∀ k, deg (k + 1) ≠ 0 → p (k + 1) = p k ∧ P (k + 1) = P k) (pos : 0 < p j)
    (z : ∀ k m, D + deg k + 1 ≤ m → E k m = 0) (ih : ∀ k ≤ j, F * prim k x = dens (p k) (P k) (D + deg k + 1) (E k) x)
    (r : ∀ m ≤ D + deg (j + 1), E (j + 1) m = pal (j + 1) * ((if m = 0 then 0 else E j (m - 1)) / (2 * p (j + 1)) + (P (j + 1) - pA (j + 1)) * E j m + (m + 1) * E j (m + 1)) - deg j * E (j - 1) m) :
    F * prim (j + 1) x = dens (p (j + 1)) (P (j + 1)) (D + deg (j + 1) + 1) (E (j + 1)) x := by
  have a := dens_step (P j) _ _ pos (z j) (pA j) x; rw [← ih j le_rfl] at a
  --> a : (x - pA j) * (F * prim j x) = dens (p j) (P j) (D + deg j + 1 + 1) (fun m => (if m = 0 then 0 else E j (m - 1)) / (2 * p j) + (P j - pA j) * E j m + (↑m + 1) * E j (m + 1)) x
  have b : deg j * (F * hg (pal j) 1 (pa j) (pA j) (deg j - 1) x) = deg j * dens (p j) (P j) (D + deg j + 1 + 1) (E (j - 1)) x := by
    obtain e | ⟨k, rfl, e⟩ := deg_cases j; /-> e : deg j = 0 -/ simp [e]
    --> k : ℕ;  e : deg (k + 1) ≠ 0;  hj : deg (k + 1 + 1) ≠ 0;  pos : 0 < p (k + 1)
    --> ih : ∀ k_1 ≤ k + 1, F * prim k_1 x = dens (p k_1) (P k_1) (D + deg k_1 + 1) (E k_1) x
    --> r : ∀ m ≤ D + deg (k + 1 + 1), E (k + 1 + 1) m = pal (k + 1 + 1) * ((if m = 0 then 0 else E (k + 1) (m - 1)) / (2 * p (k + 1 + 1)) + (P (k + 1 + 1) - pA (k + 1 + 1)) * E (k + 1) m + (↑m + 1) * E (k + 1) (m + 1)) - ↑(deg (k + 1)) * E (k + 1 - 1) m
    --> a : (x - pA (k + 1)) * (F * prim (k + 1) x) = dens (p (k + 1)) (P (k + 1)) (D + deg (k + 1) + 1 + 1) (fun m => (if m = 0 then 0 else E (k + 1) (m - 1)) / (2 * p (k + 1)) + (P (k + 1) - pA (k + 1)) * E (k + 1) m + (↑m + 1) * E (k + 1) (m + 1)) x
    --> ⊢ ↑(deg (k + 1)) * (F * hg (pal (k + 1)) 1 (pa (k + 1)) (pA (k + 1)) (deg (k + 1) - 1) x) = ↑(deg (k + 1)) * dens (p (k + 1)) (P (k + 1)) (D + deg (k + 1) + 1 + 1) (E (k + 1 - 1)) x
    simp only [deg_succ e, sm k e, Nat.add_sub_cancel]; congr 1; /-> ⊢ F * hg (pal k) 1 (pa k) (pA k) (deg k) x = dens (p k) (P k) (D + (deg k + 1) + 1 + 1) (E k) x -/ exact (ih k (by omega)).trans (dens_ext (z k) (by omega) x)
  simp only [prim, deg_succ hj, sm j hj, hg_succ] at r a ⊢
  --> a : (x - pA j) * (F * hg (pal j) 1 (pa j) (pA j) (deg j) x) = …
  --> r : ∀ m ≤ D + (deg j + 1), E (j + 1) m = pal j * ((if m = 0 then 0 else E j (m - 1)) / (2 * p j) + (P j - pA j) * E j m + (↑m + 1) * E j (m + 1)) - ↑(deg j) * E (j - 1) m
  --> ⊢ F * (pal j * (x - pA j) * hg (pal j) 1 (pa j) (pA j) (deg j) x - ↑(deg j) * 1 * hg (pal j) 1 (pa j) (pA j) (deg j - 1) x) = dens (p j) (P j) (D + (deg j + 1) + 1) (E (j + 1)) x
  trans pal j * ((x - pA j) * (F * hg (pal j) 1 (pa j) (pA j) (deg j) x)) - deg j * (F * hg (pal j) 1 (pa j) (pA j) (deg j - 1) x); /-> ⊢ … = pal j * ((x - pA j) * (F * hg (pal j) 1 (pa j) (pA j) (deg j) x)) - ↑(deg j) * (F * hg (pal j) 1 (pa j) (pA j) (deg j - 1) x) -/ ring
  --> ⊢ pal j * ((x - pA j) * (F * …)) - ↑(deg j) * (F * …) = …
  rw [a, b]; simp only [dens, mul_sum, ← sum_sub_distrib]; /-> ⊢ ∑ x_1 ∈ range (D + deg j + 1 + 1), (pal j * (((if x_1 = 0 then 0 else E j (x_1 - 1)) / (2 * p j) + (P j - pA j) * E j x_1 + (↑x_1 + 1) * E j (x_1 + 1)) * lam (p j) (P j) x_1 x) - ↑(deg j) * (E (j - 1) x_1 * lam (p j) (P j) x_1 x)) = ∑ m ∈ range (D + (deg j + 1) + 1), E (j + 1) m * lam (p j) (P j) m x -/ exact sum_congr rfl fun m h => by rw [r m (by simp at h; omega)]; /-> m : ℕ;  h : m ∈ range (D + (deg j + 1) + 1)  ⊢ pal j * (((if m = 0 then 0 else E j (m - 1)) / (2 * p j) + (P j - pA j) * E j m + (↑m + 1) * E j (m + 1)) * lam (p j) (P j) m x) - ↑(deg j) * (E (j - 1) m * lam (p j) (P j) m x) = (pal j * ((if m = 0 then 0 else E j (m - 1)) / (2 * p j) + (P j - pA j) * E j m + (↑m + 1) * E j (m + 1)) - ↑(deg j) * E (j - 1) m) * lam (p j) (P j) m x -/ ring

lemma prim_mul (H : Facts) (x i j) : prim i x * prim j x = dens (pp i j) (PP i j) (deg i + deg j + 1) (EE i j) x := by
  induction j using Nat.strong_induction_on with | _ j ih => ?_
  --> ih : ∀ m < j, prim i x * prim m x = dens (pp i m) (PP i m) (deg i + deg m + 1) (EE i m) x
  obtain e | ⟨k, rfl, e⟩ := deg_cases j; swap
  --> k : ℕ;  e : deg (k + 1) ≠ 0
  --> ih : ∀ m < k + 1, prim i x * prim m x = dens (pp i m) (PP i m) (deg i + deg m + 1) (EE i m) x
  --> ⊢ prim i x * prim (k + 1) x = dens (pp i (k + 1)) (PP i (k + 1)) (deg i + deg (k + 1) + 1) (EE i (k + 1)) x
  · exact stepE e _ _ x (pp i) (PP i) (EE i) (fun k e => by simp [PP, pp, deg_succ e]) (pp_pos H ..) (fun _ _ => EE_zero) (fun l h => ih l (by omega))
      fun m h => by rw [EE, if_neg (by omega), if_pos ⟨by omega, e⟩]; rfl
  --> e : deg j = 0
  clear ih; induction i using Nat.strong_induction_on with | _ i ih => ?_
  --> ih : ∀ m < i, prim m x * prim j x = dens (pp m j) (PP m j) (deg m + deg j + 1) (EE m j) x
  obtain f | ⟨k, rfl, f⟩ := deg_cases i
  --> f : deg i = 0
  · have := (pp_pos H i j).ne'
    --> this : pp i j ≠ 0
    simp only [dens, e, f, zero_add, sum_range_one]; rw [EE]; simp [e, f, prim, lam, hg, herm, ← Real.exp_add, PP]; simp only [pp] at this ⊢; field_simp; /-> this : pa i + pa j ≠ 0  ⊢ (-(pa i * (x - pA i) ^ 2) + -(pa j * (x - pA j) ^ 2)) * (pa i + pa j) = -(pa i * pa j * (pA i - pA j) ^ 2) + -(x * (pa i + pa j) - (pa i * pA i + pa j * pA j)) ^ 2 -/ ring
  --> k : ℕ;  f : deg (k + 1) ≠ 0
  --> ih : ∀ m < k + 1, prim m x * prim j x = dens (pp m j) (PP m j) (deg m + deg j + 1) (EE m j) x
  --> ⊢ prim (k + 1) x * prim j x = dens (pp (k + 1) j) (PP (k + 1) j) (deg (k + 1) + deg j + 1) (EE (k + 1) j) x
  simp only [mul_comm _ (prim j x), add_comm _ (deg j)] at ih ⊢
  --> ih : ∀ m < k + 1, prim j x * prim m x = dens (pp m j) (PP m j) (deg j + deg m + 1) (EE m j) x
  --> ⊢ prim j x * prim (k + 1) x = dens (pp (k + 1) j) (PP (k + 1) j) (deg j + deg (k + 1) + 1) (EE (k + 1) j) x
  exact stepE f _ _ x (pp · j) (PP · j) (EE · j) (fun k e => by simp [PP, pp, deg_succ e]) (pp_pos H ..) (fun _ _ _ => EE_zero (by omega)) (fun l h => ih l (by omega))
    fun m h => by rw [EE, if_neg (by omega), if_neg (by omega), if_pos ⟨by omega, f⟩]; rfl

lemma hs_eq (i j X Y k m) (N : ℕ) : hs i j X Y m (N * Y) (herm X Y (N - 1)) (herm X Y N) k = ∑ r ∈ range (k + 1), EE i j (m + r) * herm X Y (N + r) := by
  induction k generalizing m N with
  --> ⊢ hs i j X Y m (↑N * Y) (herm X Y (N - 1)) (herm X Y N) 0 = ∑ r ∈ range (0 + 1), EE i j (m + r) * herm X Y (N + r)
  | zero => rw [hs]; /-> ⊢ (if 0 = 0 then EE i j m * herm X Y N else EE i j m * herm X Y N + hs i j X Y (m + 1) (↑N * Y + Y) (herm X Y N) (X * herm X Y N - ↑N * Y * herm X Y (N - 1)) (0 - 1)) = … -/ simp
  | succ k ih =>
    --> ih : ∀ (m N : ℕ), hs i j X Y m (↑N * Y) (herm X Y (N - 1)) (herm X Y N) k = ∑ r ∈ range (k + 1), EE i j (m + r) * herm X Y (N + r)
    --> ⊢ hs i j X Y m (↑N * Y) (herm X Y (N - 1)) (herm X Y N) (k + 1) = ∑ r ∈ range (k + 1 + 1), EE i j (m + r) * herm X Y (N + r)
    have := ih (m + 1) (N + 1); simp only [Nat.cast_succ, add_one_mul, Nat.add_sub_cancel, herm_succ X Y N] at this
    --> this : hs i j X Y (m + 1) (↑N * Y + Y) (herm X Y N) (X * herm X Y N - ↑N * Y * herm X Y (N - 1)) k = ∑ r ∈ range (k + 1), EE i j (m + 1 + r) * herm X Y (N + 1 + r)
    rw [hs, sum_range_succ']; simp only [Nat.add_one_ne_zero, if_false, Nat.add_sub_cancel, this]; simp only [add_assoc, add_comm 1, add_zero]; /-> ⊢ EE i j m * herm X Y N + ∑ x ∈ range (k + 1), EE i j (m + (x + 1)) * herm X Y (N + (x + 1)) = ∑ k ∈ range (k + 1), EE i j (m + (k + 1)) * herm X Y (N + (k + 1)) + EE i j m * herm X Y N -/ ring
lemma hs2_eq (i j I J X Y k m) (N : ℕ) : hs2 i j I J X Y m (N * Y) (herm X Y (N - 1)) (herm X Y N) k =
    ∑ r ∈ range (k + 1), (-1) ^ r * EE I J (m + r) * ∑ s ∈ range (deg i + deg j + 1), EE i j s * herm X Y (N + r + s) := by
  induction k generalizing m N with
  --> ⊢ hs2 i j I J X Y m (↑N * Y) (herm X Y (N - 1)) (herm X Y N) 0 = ∑ r ∈ range (0 + 1), …
  | zero => rw [hs2]; /-> ⊢ (EE I J m * hs i j X Y 0 (↑N * Y) (herm X Y (N - 1)) (herm X Y N) (deg i + deg j) - if 0 = 0 then 0 else hs2 i j I J X Y (m + 1) (↑N * Y + Y) (herm X Y N) (X * herm X Y N - ↑N * Y * herm X Y (N - 1)) (0 - 1)) = … -/ simp [hs_eq]
  | succ k ih =>
    --> ih : ∀ (m N : ℕ), hs2 i j I J X Y m (↑N * Y) (herm X Y (N - 1)) (herm X Y N) k = ∑ r ∈ range (k + 1), (-1) ^ r * EE I J (m + r) * ∑ s ∈ range (deg i + deg j + 1), EE i j s * herm X Y (N + r + s)
    --> ⊢ hs2 i j I J X Y m (↑N * Y) (herm X Y (N - 1)) (herm X Y N) (k + 1) = ∑ r ∈ range (k + 1 + 1), …
    have := ih (m + 1) (N + 1); simp only [Nat.cast_succ, add_one_mul, Nat.add_sub_cancel, herm_succ X Y N] at this
    --> this : hs2 i j I J X Y (m + 1) (↑N * Y + Y) (herm X Y N) (X * herm X Y N - ↑N * Y * herm X Y (N - 1)) k = ∑ r ∈ range (k + 1), (-1) ^ r * EE I J (m + 1 + r) * ∑ s ∈ range (deg i + deg j + 1), EE i j s * herm X Y (N + 1 + r + s)
    rw [hs2, sum_range_succ' _ (k + 1)]; simp only [Nat.add_one_ne_zero, if_false, Nat.add_sub_cancel, this, hs_eq]
    simp only [add_assoc m 1, add_assoc N 1, add_comm 1, add_zero, zero_add, pow_succ, pow_zero, mul_neg, neg_mul, mul_one, sum_neg_distrib]; /-> ⊢ EE I J m * ∑ x ∈ range (deg i + deg j + 1), EE i j x * herm X Y (N + x) - ∑ x ∈ range (k + 1), (-1) ^ x * EE I J (m + (x + 1)) * ∑ x_1 ∈ range (deg i + deg j + 1), EE i j x_1 * herm X Y (N + (x + 1) + x_1) = -∑ x ∈ range (k + 1), (-1) ^ x * EE I J (m + (x + 1)) * ∑ s ∈ range (deg i + deg j + 1), EE i j s * herm X Y (N + (x + 1) + s) + 1 * EE I J m * ∑ x ∈ range (deg i + deg j + 1), EE i j x * herm X Y (N + x) -/ ring

lemma one0_is (H : Facts) (i j) {t} (h : -2 * tau ≤ t) (u v) : Is (fun x => prim i x * prim j x * gau t u v x) (one0 i j t u v) := by
  have p : 0 < pp i j + t := by rw [pp]; /-> ⊢ 0 < pa i + pa j + t -/ linarith [pa_ge i, pa_ge j, (f_pos H).1]
  refine ⟨(((pg_hg ..).mul (pg_hg ..)).mul (pg_gau ..)).int p, ?_⟩
  --> ⊢ ∫ (x : ℝ), (fun x => prim i x * prim j x * gau t u v x) x = one0 i j t u v
  have e X Y k := hs_eq i j X Y k 0 0; simp only [Nat.cast_zero, zero_mul, Nat.zero_sub, herm, zero_add] at e
  --> e : ∀ (X Y : ℝ) (k : ℕ), hs i j X Y 0 0 1 1 k = ∑ x ∈ range (k + 1), EE i j x * herm X Y x
  simp only [prim_mul H, dens_gau _ _ _ _ _ (pp_pos H i j) p, one0, e, gbase, mul_one_div]; congr 3; /-> ⊢ (u - t * PP i j) ^ 2 / (pp i j + t) + (2 * u - t * PP i j) * PP i j - v = (u - t * PP i j) * (u - t * PP i j) / (pp i j + t) + (u + (u - t * PP i j)) * PP i j - v -/ ring

lemma prim_l2 (H : Facts) (i) : L2 (prim i) := (pg_hg ..).l2 (pa_pos H i)
lemma two0_is (H : Facts) (i j I J) {t} (h : 0 ≤ t) :
    Is (fun p : ℝ × ℝ => prim i p.1 * prim j p.1 * (prim I p.2 * prim J p.2) * Real.exp (-t * (p.1 - p.2) ^ 2)) (two0 i j I J t) := by
  have T : Integrable (fun p : ℝ × ℝ => prim i p.1 * prim j p.1 * (prim I p.2 * prim J p.2) * Real.exp (-t * (p.1 - p.2) ^ 2)) (volume.prod volume) :=
    (((prim_l2 H i).int (prim_l2 H j)).mul_prod ((prim_l2 H I).int (prim_l2 H J))).mul_bdd (c := 1) (by fun_prop) (.of_forall fun _ => by simp; /-> x✝ : ℝ × ℝ  ⊢ 0 ≤ t * (x✝.1 - x✝.2) ^ 2 -/ positivity)
  refine ⟨T, (integral_prod _ T).trans ?_⟩
  --> ⊢ ∫ (x : ℝ) (y : ℝ), prim i (x, y).1 * prim j (x, y).1 * (prim I (x, y).2 * prim J (x, y).2) * Real.exp (-t * ((x, y).1 - (x, y).2) ^ 2) = two0 i j I J t
  have e X Y k := hs2_eq i j I J X Y k 0 0; simp only [Nat.cast_zero, zero_mul, Nat.zero_sub, herm, zero_add] at e
  --> e : ∀ (X Y : ℝ) (k : ℕ), hs2 i j I J X Y 0 0 1 1 k = ∑ x ∈ range (k + 1), (-1) ^ x * EE I J x * ∑ x_1 ∈ range (deg i + deg j + 1), EE i j x_1 * herm X Y (x + x_1)
  have a := pp_pos H i j; have b := pp_pos H I J
  --> a : 0 < pp i j;  b : 0 < pp I J
  simp only [prim_mul H]; simp only [mul_assoc (dens _ _ _ _ _), integral_const_mul]; rw [dens_dens _ _ _ _ _ _ a b h rfl]; simp only [two0, e, gbase]
  generalize pp i j = p at *; generalize pp I J = q at *; generalize PP i j = P; generalize PP I J = Q
  --> p : ℝ;  a : 0 < p;  q : ℝ;  b : 0 < q;  P Q : ℝ  ⊢ (long)
  congr 1
  --> ⊢ √(Real.pi / (q + t)) * (√(Real.pi / (p + q * t / (q + t))) * Real.exp ((q * t / (q + t) * Q - q * t / (q + t) * P) ^ 2 / (p + q * t / (q + t)) + (2 * (q * t / (q + t) * Q) - q * t / (q + t) * P) * P - q * t / (q + t) * Q * Q)) = Real.pi / √(p * q + t * (p + q)) * Real.exp (-(p * q * t / (p * q + t * (p + q))) * (Q - P) * (Q - P))
  · rw [← mul_assoc]; congr 1
    --> ⊢ √(Real.pi / (q + t)) * √(Real.pi / (p + q * t / (q + t))) = Real.pi / √(p * q + t * (p + q))
    · rw [← Real.sqrt_mul (by positivity)]; conv_rhs => rw [← Real.sqrt_mul_self Real.pi_pos.le, ← Real.sqrt_div (by positivity)]
      --> ⊢ √(Real.pi / (q + t) * (Real.pi / (p + q * t / (q + t)))) = √(Real.pi * Real.pi / (p * q + t * (p + q)))
      congr 1; field_simp; /-> ⊢ q * p + t * (p + q) = (q + t) * p + q * t -/ ring
    --> ⊢ Real.exp ((q * t / (q + t) * Q - q * t / (q + t) * P) ^ 2 / (p + q * t / (q + t)) + (2 * (q * t / (q + t) * Q) - q * t / (q + t) * P) * P - q * t / (q + t) * Q * Q) = Real.exp (-(p * q * t / (p * q + t * (p + q))) * (Q - P) * (Q - P))
    · congr 1; field_simp; /-> ⊢ t * (q * t * (Q - P) ^ 2 + P * ((q + t) * p + q * t) * (Q * 2 - P) - Q ^ 2 * ((q + t) * p + q * t)) * (q * p + t * (p + q)) = -(t * (q + t) * (Q - P) ^ 2 * p * ((q + t) * p + q * t)) -/ ring
  · congr! 5 <;> field_simp <;> ring

def fn (d f e : ℕ) (x : ℝ) : ℝ := ∑ a ∈ range (fnp d f), fco d f a * ∑ b ∈ range (dnum e), dco (fid d f a) e b * prim (did (fid d f a) e b) x
lemma fn0 (d f x) : fn d f 0 x = ∑ a ∈ range (fnp d f), fco d f a * prim (fid d f a) x := by simp [fn, dnum, dco, did]
lemma fn_l2 (H : Facts) (d f e) : L2 (fn d f e) := L2.sum _ fun _ => (L2.sum _ fun _ => (prim_l2 H _).cm _).cm _
lemma fid_mod (d f k) : fid d (f % nf) k = fid d f k ∧ fid (d % 3) f k = fid d f k := by simp [fid]

lemma fn_der (H : Facts) (d f) : ∃ g, L2 g ∧ (∀ x, HasDerivAt (fn d f 0) (g x) x) ∧ ∀ x, HasDerivAt g (fn d f 1 x) x := by
  have D i m x := hg_ladder (al := pal i) (sal_pos H _).ne' (pa i) (pA i) m x
  --> D : ∀ (i m : ℕ) (x : ℝ), HasDerivAt (hg (pal i) 1 (pa i) (pA i) m) (↑m * (pal i - 2 * pa i / pal i) * hg (pal i) 1 (pa i) (pA i) (m - 1) x - 2 * pa i / pal i * hg (pal i) 1 (pa i) (pA i) (m + 1) x) x
  have l i m : L2 (hg (pal i) 1 (pa i) (pA i) m) := (pg_hg ..).l2 (pa_pos H i)
  let g i x := deg i * (pal i - 2 * pa i / pal i) * hg (pal i) 1 (pa i) (pA i) (deg i - 1) x - 2 * pa i / pal i * hg (pal i) 1 (pa i) (pA i) (deg i + 1) x
  refine ⟨fun x => ∑ a ∈ range (fnp d f), fco d f a * g (fid d f a) x, L2.sum _ fun _ => (((l _ _).cm _).sub ((l _ _).cm _)).cm _, fun x => ?_, fun x => ?_⟩
  --> x : ℝ  ⊢ HasDerivAt (fn d f 0) ((fun x => ∑ a ∈ range (fnp d f), fco d f a * g (fid d f a) x) x) x
  · rw [funext (fn0 d f)]; /-> ⊢ HasDerivAt (fun x => ∑ a ∈ range (fnp d f), fco d f a * prim (fid d f a) x) … x -/ exact HasDerivAt.fun_sum fun a _ => (D _ _ x).const_mul _
  --> x : ℝ  ⊢ HasDerivAt (fun x => ∑ a ∈ range (fnp d f), fco d f a * g (fid d f a) x) (fn d f 1 x) x
  refine HasDerivAt.fun_sum fun a m => HasDerivAt.const_mul _ ((((D _ _ x).const_mul _).fun_sub ((D _ _ x).const_mul _)).congr_deriv ?_)
  --> a : ℕ;  m : a ∈ range (fnp d f)  ⊢ (long)
  have h := (fact% H 9) (d % 3) (by omega) (f % nf) (Nat.mod_lt _ (Nat.succ_pos _)) a
  --> h : a < fnp (d % 3) (f % nf) → deg (fid (d % 3) (f % nf) a + 1) ≠ 0 ∧ deg (fid (d % 3) (f % nf) a + 2) ≠ 0
  --> ⊢ (long)
  simp only [fnp, fid_mod] at h; obtain ⟨h1, h2⟩ := h (mem_range.1 m); clear h; generalize fid d f a = i at *
  --> i : ℕ;  h1 : deg (i + 1) ≠ 0;  h2 : deg (i + 2) ≠ 0  ⊢ (long)
  have k : (deg i : ℝ) * (deg i - 1 : ℕ) * prim (i - 2) x = deg i * (deg i - 1 : ℕ) * hg (pal i) 1 (pa i) (pA i) (deg i - 1 - 1) x := by
    obtain e | ⟨k, rfl, e⟩ := deg_cases i; /-> e : deg i = 0 -/ simp [e]
    --> k : ℕ;  e : deg (k + 1) ≠ 0;  h1 : deg (k + 1 + 1) ≠ 0;  h2 : deg (k + 1 + 2) ≠ 0
    --> ⊢ ↑(deg (k + 1)) * ↑(deg (k + 1) - 1) * prim (k + 1 - 2) x = ↑(deg (k + 1)) * ↑(deg (k + 1) - 1) * hg (pal (k + 1)) 1 (pa (k + 1)) (pA (k + 1)) (deg (k + 1) - 1 - 1) x
    simp only [deg_succ e]; obtain z | ⟨k, rfl, z⟩ := deg_cases k; simp [z]; /-> z : deg (k + 1) ≠ 0;  e : deg (k + 1 + 1) ≠ 0;  h1 : deg (k + 1 + 1 + 1) ≠ 0;  h2 : deg (k + 1 + 1 + 2) ≠ 0  ⊢ ↑(deg (k + 1) + 1) * ↑(deg (k + 1) + 1 - 1) * prim (k + 1 + 1 - 2) x = ↑(deg (k + 1) + 1) * ↑(deg (k + 1) + 1 - 1) * hg (pal (k + 1)) 1 (pa (k + 1)) (pA (k + 1)) (deg (k + 1) + 1 - 1 - 1) x -/ simp [deg_succ z, prim]
  have k1 : deg i * hg (pal i) 1 (pa i) (pA i) (deg i - 1 + 1) x = deg i * prim i x := by rw [prim]; /-> ⊢ ↑(deg i) * hg (pal i) 1 (pa i) (pA i) (deg i - 1 + 1) x = ↑(deg i) * hg (pal i) 1 (pa i) (pA i) (deg i) x -/ cases deg i <;> simp
  have k2 : prim (i + 2) = hg (pal i) 1 (pa i) (pA i) (deg i + 1 + 1) := by simp only [prim, deg_succ h2, deg_succ h1]
  simp [dnum, sum_range_succ, dco, did, k2, show hg (pal i) 1 (pa i) (pA i) (deg i) = prim i from rfl]
  linear_combination -(pal i - 2 * pa i / pal i) ^ 2 * k - (pal i - 2 * pa i / pal i) * (2 * pa i / pal i) * k1

lemma fn_neg (H : Facts) {d} (hd : d < 2) (f e x) : fn d f e (-x) = (-1) ^ fpar d f * fn d f e x := by
  have z x : fn d f 0 (-x) = (-1) ^ fpar d f * fn d f 0 x := by
    have h := (fact% H 10) d hd (f % nf) (Nat.mod_lt _ (Nat.succ_pos _)); simp only [fnp, fid_mod] at h
    --> h : fid d f 2 = 1 ∧ pcn (fid d f 0) = 0 ∧ fid d f 3 = 0 ∨ fid d f 2 = 2 ∧ pcn (fid d f 0) = 4 ∧ pcn (fid d f 1) = 5 ∧ deg (fid d f 1) = deg (fid d f 0) ∧ psh (fid d f 1) = psh (fid d f 0)
    rcases h with h | h <;> simp [fn0, fnp, h, sum_range_succ, fco, fpar, prim, hg_neg, pA, pa, pal, place, cen, frac]
    --> h : fid d f 2 = 2 ∧ pcn (fid d f 0) = 4 ∧ pcn (fid d f 1) = 5 ∧ deg (fid d f 1) = deg (fid d f 0) ∧ psh (fid d f 1) = psh (fid d f 0)
    --> ⊢ (long)
    rw [pow_add]; rcases neg_one_pow_eq_or ℝ (fid d f 3) with e | e <;> rw [e] <;> ring
  by_cases E : e = 0; /-> E : e = 0 -/ exact E ▸ z x
  --> E : ¬e = 0
  rw [show fn d f e = fn d f 1 by ext; /-> ⊢ fn d f e x✝ = fn d f 1 x✝ -/ simp [fn, dnum, dco, did, E]]
  --> ⊢ fn d f 1 (-x) = (-1) ^ fpar d f * fn d f 1 x
  obtain ⟨g, -, a, b⟩ := fn_der H d f
  --> g : ℝ → ℝ;  a : ∀ (x : ℝ), HasDerivAt (fn d f 0) (g x) x;  b : ∀ (x : ℝ), HasDerivAt g (fn d f 1 x) x
  have k {F G : ℝ → ℝ} {c : ℝ} (a : ∀ x, HasDerivAt F (G x) x) (z : ∀ x, F (-x) = c * F x) x : G (-x) = -c * G x := by
    have := ((a (-x)).comp x (hasDerivAt_neg x)).unique (((a x).const_mul c).congr_of_eventuallyEq (.of_forall z)); /-> this : G (-x) * -1 = c * G x -/ linarith
  simpa using k b (k a z) x

def op (d w k : ℕ) (x : ℝ) : ℝ := ∑ c ∈ range (ncen (osite k) d), gau (oq d w k c 0) (oq d w k c 1) (oq d w k c 2) x
lemma Is.congr {α : Type} [MeasureSpace α] {f g : α → ℝ} {a b} (h : Is f a) (e : ∀ x, f x = g x) (l : a = b) : Is g b := funext e ▸ l ▸ h

lemma one2_is (H : Facts) (d w f e k F E K) : Is (fun x => op d w k x * fn d f e x * (op d w K x * fn d F E x)) (one2 d w f e k F E K) := by
  have b k c : -tau ≤ oq d w k c 0 := by have := (f_pos H).1; have := gt_nonneg (osite k) (oidx k); simp only [oq, ot]; /-> this✝ : 0 < tau;  this : 0 ≤ gt (osite k) (oidx k)  ⊢ -tau ≤ (if k = 0 then 0 else gt (osite k) (oidx k)) * cen (osite k) d c ^ 0 - (if w = 0 then 0 else tau) * cen 2 d 0 ^ 0 -/ split_ifs <;> linarith
  have o {t} (h : -2 * tau ≤ t) u v : Is (fun x => fn d f e x * (fn d F E x * gau t u v x)) (one1 d f e F E t u v) :=
    (Is.sum _ fun a => (Is.sum _ fun b => (Is.sum _ fun A => (Is.sum _ fun B => (one0_is H _ _ h u v).cm _).cm _).cm _).cm _ : Is _ (one1 d f e F E t u v)).congr (fun x => by
      --> t : ℝ;  h : -2 * tau ≤ t;  u v x : ℝ
      --> ⊢ ∑ i ∈ range (fnp d f), fco d f i * ∑ i_1 ∈ range (dnum e), dco (fid d f i) e i_1 * ∑ i_2 ∈ range (fnp d F), fco d F i_2 * ∑ i_3 ∈ range (dnum E), dco (fid d F i_2) E i_3 * (prim (did (fid d f i) e i_1) x * prim (did (fid d F i_2) E i_3) x * gau t u v x) = fn d f e x * (fn d F E x * gau t u v x)
      simp only [fn, mul_sum _ _ (fco _ _ _), sum_mul]; simp only [mul_sum]; congr! 4; ring) rfl
  refine (Is.sum _ fun c => Is.sum _ fun C => o (by linarith [b k c, b K C]) _ _ : Is _ (one2 d w f e k F E K)).congr (fun x => ?_) rfl
  --> x : ℝ
  --> ⊢ ∑ i ∈ range (ncen (osite k) d), ∑ i_1 ∈ range (ncen (osite K) d), fn d f e x * (fn d F E x * gau (oq d w k i 0 + oq d w K i_1 0) (oq d w k i 1 + oq d w K i_1 1) (oq d w k i 2 + oq d w K i_1 2) x) = …
  rw [mul_mul_mul_comm, op, op, sum_mul_sum]; simp only [sum_mul]; congr! 2
  --> a✝¹ : x✝¹ ∈ range (ncen (osite k) d);  a✝ : x✝ ∈ range (ncen (osite K) d)
  --> ⊢ fn d f e x * (fn d F E x * gau (oq d w k x✝¹ 0 + oq d w K x✝ 0) (oq d w k x✝¹ 1 + oq d w K x✝ 1) (oq d w k x✝¹ 2 + oq d w K x✝ 2) x) = gau (oq d w k x✝¹ 0) (oq d w k x✝¹ 1) (oq d w k x✝¹ 2) x * gau (oq d w K x✝ 0) (oq d w K x✝ 1) (oq d w K x✝ 2) x * (fn d f e x * fn d F E x)
  simp only [gau, ← Real.exp_add]; /-> ⊢ fn d f e x * (fn d F E x * Real.exp (-(oq d w k x✝¹ 0 + oq d w K x✝ 0) * x ^ 2 + 2 * (oq d w k x✝¹ 1 + oq d w K x✝ 1) * x - (oq d w k x✝¹ 2 + oq d w K x✝ 2))) = Real.exp (-oq d w k x✝¹ 0 * x ^ 2 + 2 * oq d w k x✝¹ 1 * x - oq d w k x✝¹ 2 + (-oq d w K x✝ 0 * x ^ 2 + 2 * oq d w K x✝ 1 * x - oq d w K x✝ 2)) * (fn d f e x * fn d F E x) -/ ring_nf

lemma odd_zero {α : Type} [MeasureSpace α] {F : α → ℝ} (T : α → α) (m : ∫ x, F (T x) = ∫ x, F x) (h : ∀ x, F (T x) = -F x) : ∫ x, F x = 0 := by
  simp only [h, integral_neg] at m; /-> m : -∫ (a : α), F a = ∫ (a : α), F a -/ linarith

lemma two1_is (H : Facts) (d f g F G t) : Is (fun p : ℝ × ℝ => (if d = 0 then kc t else 1) *
    (fn d f 0 p.1 * fn d g 0 p.1 * (fn d F 0 p.2 * fn d G 0 p.2) * Real.exp (-kt t * (p.1 - p.2) ^ 2))) (two1 d f g F G t) := by
  have p : 0 ≤ kt t := by unfold kt; split_ifs; /-> h✝ : t = 0  ⊢ 0 ≤ 0 -/ exacts [le_rfl, gt_nonneg ..]
  have I := ((Is.sum (range (fnp d f)) fun a => Is.sum (range (fnp d g)) fun b => Is.sum (range (fnp d F)) fun A => Is.sum (range (fnp d G)) fun B =>
    (two0_is H (fid d f a) (fid d g b) (fid d F A) (fid d G B) p).cm (fco d f a * fco d g b * (fco d F A * fco d G B))).congr
    (g := fun p => fn d f 0 p.1 * fn d g 0 p.1 * (fn d F 0 p.2 * fn d G 0 p.2) * Real.exp (-kt t * (p.1 - p.2) ^ 2)) (fun x => by
      --> x : ℝ × ℝ
      --> ⊢ ∑ i ∈ range (fnp d f), ∑ i_1 ∈ range (fnp d g), ∑ i_2 ∈ range (fnp d F), ∑ i_3 ∈ range (fnp d G), fco d f i * fco d g i_1 * (fco d F i_2 * fco d G i_3) * (prim (fid d f i) x.1 * prim (fid d g i_1) x.1 * (prim (fid d F i_2) x.2 * prim (fid d G i_3) x.2) * Real.exp (-kt t * (x.1 - x.2) ^ 2)) = fn d f 0 x.1 * fn d g 0 x.1 * (fn d F 0 x.2 * fn d G 0 x.2) * Real.exp (-kt t * (x.1 - x.2) ^ 2)
      simp only [mul_assoc]; simp only [fn0, sum_mul]; simp only [mul_sum]; congr! 4; ring) rfl).cm (if d = 0 then kc t else 1)
  --> I : Is (fun x => (if d = 0 then kc t else 1) * (fn d f 0 x.1 * fn d g 0 x.1 * (fn d F 0 x.2 * fn d G 0 x.2) * Real.exp (-kt t * (x.1 - x.2) ^ 2))) ((if d = 0 then kc t else 1) * ∑ i ∈ range (fnp d f), ∑ i_1 ∈ range (fnp d g), ∑ i_2 ∈ range (fnp d F), ∑ i_3 ∈ range (fnp d G), fco d f i * fco d g i_1 * (fco d F i_2 * fco d G i_3) * two0 (fid d f i) (fid d g i_1) (fid d F i_2) (fid d G i_3) (kt t))
  refine ⟨I.1, ?_⟩; rw [two1]; by_cases h : d < 2 ∧ (fpar d f + fpar d g + fpar d F + fpar d G) % 2 = 1; swap
  --> h : ¬(d < 2 ∧ (fpar d f + fpar d g + fpar d F + fpar d G) % 2 = 1)
  --> ⊢ ∫ (x : ℝ × ℝ), … x = if d < 2 ∧ (fpar d f + fpar d g + fpar d F + fpar d G) % 2 = 1 then 0 else (if d = 0 then kc t else 1) * ∑ a ∈ range (fnp d f), ∑ b ∈ range (fnp d g), ∑ A ∈ range (fnp d F), ∑ B ∈ range (fnp d G), fco d f a * fco d g b * (fco d F A * fco d G B) * two0 (fid d f a) (fid d g b) (fid d F A) (fid d G B) (kt t)
  · rw [if_neg h]; /-> ⊢ ∫ (x : ℝ × ℝ), (fun p => (if d = 0 then kc t else 1) * (fn d f 0 p.1 * fn d g 0 p.1 * (fn d F 0 p.2 * fn d G 0 p.2) * Real.exp (-kt t * (p.1 - p.2) ^ 2))) x = (if d = 0 then kc t else 1) * ∑ a ∈ range (fnp d f), ∑ b ∈ range (fnp d g), ∑ A ∈ range (fnp d F), ∑ B ∈ range (fnp d G), fco d f a * fco d g b * (fco d F A * fco d G B) * two0 (fid d f a) (fid d g b) (fid d F A) (fid d G B) (kt t) -/ exact I.2
  --> h : d < 2 ∧ (fpar d f + fpar d g + fpar d F + fpar d G) % 2 = 1
  --> ⊢ ∫ (x : ℝ × ℝ), … x = if d < 2 ∧ (fpar d f + fpar d g + fpar d F + fpar d G) % 2 = 1 then 0 else (if d = 0 then kc t else 1) * ∑ a ∈ range (fnp d f), ∑ b ∈ range (fnp d g), ∑ A ∈ range (fnp d F), ∑ B ∈ range (fnp d G), fco d f a * fco d g b * (fco d F A * fco d G B) * two0 (fid d f a) (fid d g b) (fid d F A) (fid d G B) (kt t)
  rw [if_pos h]
  --> ⊢ ∫ (x : ℝ × ℝ), (fun p => (if d = 0 then kc t else 1) * (fn d f 0 p.1 * fn d g 0 p.1 * (fn d F 0 p.2 * fn d G 0 p.2) * Real.exp (-kt t * (p.1 - p.2) ^ 2))) x = 0
  refine odd_zero (fun p => (-p.1, -p.2)) (MeasurePreserving.integral_comp' (f := (MeasurableEquiv.neg ℝ).prodCongr (.neg ℝ)) ((Measure.measurePreserving_neg volume).prod (Measure.measurePreserving_neg volume))
    fun p => (if d = 0 then kc t else 1) * (fn d f 0 p.1 * fn d g 0 p.1 * (fn d F 0 p.2 * fn d G 0 p.2) * Real.exp (-kt t * (p.1 - p.2) ^ 2))) fun x => ?_
  --> x : ℝ × ℝ
  --> ⊢ (if d = 0 then kc t else 1) * (fn d f 0 (-x.1, -x.2).1 * fn d g 0 (-x.1, -x.2).1 * (fn d F 0 (-x.1, -x.2).2 * fn d G 0 (-x.1, -x.2).2) * Real.exp (-kt t * ((-x.1, -x.2).1 - (-x.1, -x.2).2) ^ 2)) = -((if d = 0 then kc t else 1) * (fn d f 0 x.1 * fn d g 0 x.1 * (fn d F 0 x.2 * fn d G 0 x.2) * Real.exp (-kt t * (x.1 - x.2) ^ 2)))
  rw [neg_eq_neg_one_mul (_ * _), ← (Nat.odd_iff.2 h.2).neg_one_pow (α := ℝ)]; simp only [fn_neg H h.1]; /-> ⊢ (if d = 0 then kc t else 1) * ((-1) ^ fpar d f * fn d f 0 x.1 * ((-1) ^ fpar d g * fn d g 0 x.1) * ((-1) ^ fpar d F * fn d F 0 x.2 * ((-1) ^ fpar d G * fn d G 0 x.2)) * Real.exp (-kt t * (-x.1 - -x.2) ^ 2)) = (-1) ^ (fpar d f + fpar d g + fpar d F + fpar d G) * … -/ ring_nf

def Bf (g i e : ℕ) : R3 → ℝ := pr fun d => fn d (bx g i d) (same d e)
def rho (w : ℕ) (x : R3) : ℝ := Real.exp ((if w = 0 then 0 else tau) * DD2 2 0 x)
def wt (w : ℕ) (f : R3 → ℝ) (x : R3) : ℝ := rho w x * f x
@[simp] lemma wt_zero (f) : wt 0 f = f := by ext; /-> x✝ : R3  ⊢ wt 0 f x✝ = f x✝ -/ simp [wt, rho]
def Op (w k : ℕ) : R3 → ℝ := pr fun d => op d w k
def hB (g i : ℕ) (x : R3) : ℝ := Us x * Bf g i 3 x - kin / 2 * ∑ e ∈ range 3, Bf g i e x

lemma Op_eq (w k x) : Op w k x = rho w x * ∑ c ∈ range (ncen (osite k) 1), Real.exp (-ot k * DD2 (osite k) c x) := by
  simp only [Op, pr, Fin.prod_univ_three, op, Fin.val_zero, Fin.val_one, Fin.val_two, show ncen (osite k) 0 = 1 by simp [ncen], show ncen (osite k) 2 = 1 by simp [ncen], sum_range_one, mul_sum, sum_mul]
  --> ⊢ ∑ i ∈ range (ncen (osite k) 1), gau (oq 0 w k 0 0) (oq 0 w k 0 1) (oq 0 w k 0 2) (x.ofLp 0) * gau (oq 1 w k i 0) (oq 1 w k i 1) (oq 1 w k i 2) (x.ofLp 1) * gau (oq 2 w k 0 0) (oq 2 w k 0 1) (oq 2 w k 0 2) (x.ofLp 2) = ∑ i ∈ range (ncen (osite k) 1), rho w x * Real.exp (-ot k * DD2 (osite k) i x)
  refine sum_congr rfl fun c _ => ?_
  --> c : ℕ;  x✝ : c ∈ range (ncen (osite k) 1)
  --> ⊢ … * gau (oq 1 w k c 0) (oq 1 w k c 1) (oq 1 w k c 2) (x.ofLp 1) * … = rho w x * Real.exp (-ot k * DD2 (osite k) c x)
  simp only [gau, rho, ← Real.exp_add, oq, DD2, d2, Fin.sum_univ_three, Fin.val_zero, Fin.val_one, Fin.val_two]
  rw [show cen (osite k) 0 c = cen (osite k) 0 0 by simp [cen], show cen (osite k) 2 c = cen (osite k) 2 0 by simp [cen], show cen 2 1 0 = 0 by simp [cen]]; congr 1; ring
lemma Op_zero (w x) : Op w 0 x = rho w x := by simp [Op_eq, osite, ncen, ot]
lemma Op_sum (w x) : ∑ k ∈ range nk, oc k * Op w k x = rho w x * Us x := by
  simp only [Op_eq, mul_left_comm (oc _), ← mul_sum]; congr 1
  --> ⊢ ∑ i ∈ range nk, oc i * ∑ c ∈ range (ncen (osite i) 1), Real.exp (-ot i * DD2 (osite i) c x) = Us x
  have e s j k (h : osite (j + 1) = s) (h' : oidx (j + 1) = k) : oc (j + 1) * ∑ c ∈ range (ncen (osite (j + 1)) 1), Real.exp (-ot (j + 1) * DD2 (osite (j + 1)) c x) =
      weight s * signum s * ∑ c ∈ range (ncen s 1), gc s k * Real.exp (-gt s k * DD2 s c x) := by simp [oc, ot, h, h', mul_sum, mul_assoc]
  have a k (m : k ∈ range (gn 0)) : osite (k + 1) = 0 := by rw [mem_range] at m; unfold osite; /-> m : k < gn 0  ⊢ (if k + 1 ≤ gn 0 then 0 else if k + 1 ≤ gn 0 + gn 1 then 1 else 2) = 0 -/ split_ifs <;> omega
  have b k (m : k ∈ range (gn 1)) : osite (gn 0 + k + 1) = 1 := by rw [mem_range] at m; unfold osite; /-> m : k < gn 1  ⊢ (if gn 0 + k + 1 ≤ gn 0 then 0 else if gn 0 + k + 1 ≤ gn 0 + gn 1 then 1 else 2) = 1 -/ split_ifs <;> omega
  have c k : osite (gn 0 + gn 1 + k + 1) = 2 := by unfold osite; /-> ⊢ (if gn 0 + gn 1 + k + 1 ≤ gn 0 then 0 else if gn 0 + gn 1 + k + 1 ≤ gn 0 + gn 1 then 1 else 2) = 2 -/ split_ifs <;> omega
  rw [nk, sum_range_succ', sum_range_add, sum_range_add, sum_congr rfl fun k m => e 0 _ k (a k m) (by simp [oidx, a k m]),
    sum_congr rfl fun k m => e 1 _ k (b k m) (by simp [oidx, b k m]), sum_congr rfl fun k _ => e 2 _ k (c k) (by simp [oidx, c k, sum_range_succ])]
  --> ⊢ ∑ k ∈ range (gn 0), weight 0 * signum 0 * ∑ c ∈ range (ncen 0 1), gc 0 k * Real.exp (-gt 0 k * DD2 0 c x) + ∑ k ∈ range (gn 1), weight 1 * signum 1 * ∑ c ∈ range (ncen 1 1), gc 1 k * Real.exp (-gt 1 k * DD2 1 c x) + ∑ k ∈ range (gn 2), weight 2 * signum 2 * ∑ c ∈ range (ncen 2 1), gc 2 k * Real.exp (-gt 2 k * DD2 2 c x) + oc 0 * ∑ c ∈ range (ncen (osite 0) 1), Real.exp (-ot 0 * DD2 (osite 0) c x) = Us x
  simp only [← mul_sum]; simp [Us, gs, weight, signum, ncen, oc, osite, ot, sum_range_succ, mul_add, sum_add_distrib]; ring

lemma opfn_l2 (H : Facts) (d w k f e) : L2 fun x => op d w k x * fn d f e x := by
  refine (memLp_two_iff_integrable_sq (AEStronglyMeasurable.mul (by unfold op gau; fun_prop) (fn_l2 H d f e).1)).2 ?_
  --> ⊢ Integrable (fun x => (op d w k * fn d f e) x ^ 2) volume
  simp only [sq]; /-> ⊢ Integrable (fun x => (op d w k * fn d f e) x * (op d w k * fn d f e) x) volume -/ exact (one2_is H ..).1
lemma Op_Bf (w k g i e x) : Op w k x * Bf g i e x = pr (fun d x => op d w k x * fn d (bx g i d) (same d e) x) x := by simp only [Op, Bf, pr, prod_mul_distrib]
lemma OpB_l2 (H : Facts) (w k g i e) : L2 fun x => Op w k x * Bf g i e x := by simp only [Op_Bf]; /-> ⊢ L2 fun x => pr (fun d x => op (↑d) w k x * fn (↑d) (bx g i ↑d) (same (↑d) e) x) x -/ exact L2.pr fun _ => opfn_l2 H ..
lemma OpB_is (H : Facts) (g w i e k j E K) : Is (fun x => Op w k x * Bf g i e x * (Op w K x * Bf g j E x)) (∏ d ∈ range 3, one2 d w (bx g i d) (same d e) k (bx g j d) (same d E) K) := by
  refine ((OpB_l2 H ..).is (OpB_l2 H ..)).congr (fun _ => rfl) ?_
  --> ⊢ (ip (fun x => Op w k x * Bf g i e x) fun x => Op w K x * Bf g j E x) = ∏ d ∈ range 3, …
  simp only [Op_Bf]; rw [prod_range]; /-> ⊢ (ip (fun x => pr (fun d x => op (↑d) w k x * fn (↑d) (bx g i ↑d) (same (↑d) e) x) x) fun x => pr (fun d x => op (↑d) w K x * fn (↑d) (bx g j ↑d) (same (↑d) E) x) x) = ∏ i_1, one2 (↑i_1) w (bx g i ↑i_1) (same (↑i_1) e) k (bx g j ↑i_1) (same (↑i_1) E) K -/ exact (ip_pr _ _).trans (prod_congr rfl fun d _ => (one2_is H ..).2)
lemma Bf_wl2 (H : Facts) (w g i e) : L2 (wt w (Bf g i e)) := by have := OpB_l2 H w 0 g i e; simp only [Op_zero] at this; /-> this : L2 fun x => rho w x * Bf g i e x -/ exact this
lemma Bf_l2 (H : Facts) (g i e) : L2 (Bf g i e) := by simpa using Bf_wl2 H 0 g i e
lemma hB_wl2 (H : Facts) (w g i) : L2 (wt w (hB g i)) := by
  convert (L2.sum (range nk) fun k => (OpB_l2 H w k g i 3).cm (oc k)).sub ((L2.sum (range 3) (Bf_wl2 H w g i)).cm (kin / 2)) using 2
  --> x✝ : R3
  --> ⊢ wt w (hB g i) x✝ = ∑ i_1 ∈ range nk, oc i_1 * (Op w i_1 x✝ * Bf g i 3 x✝) - kin / 2 * ∑ i_1 ∈ range 3, wt w (Bf g i i_1) x✝
  simp only [wt, hB, ← mul_assoc, ← sum_mul, Op_sum, ← mul_sum]; /-> ⊢ rho w x✝ * (Us x✝ * Bf g i 3 x✝ - kin / 2 * ∑ e ∈ range 3, Bf g i e x✝) = rho w x✝ * Us x✝ * Bf g i 3 x✝ - kin / 2 * rho w x✝ * ∑ e ∈ range 3, Bf g i e x✝ -/ ring

lemma bx_mod (g i d) : bx (g % 4) (i % NB) d = bx g i d := by simp [bx]
lemma sl_key (H : Facts) (g i j) {d} (h : d < 3) : skey (sl g i j d) 0 = d ∧ skey (sl g i j d) 1 = bx g i d ∧ skey (sl g i j d) 2 = bx g j d := by
  simpa only [sl, bx_mod] using (fact% H 12) (g % 4) (by omega) (i % NB) (Nat.mod_lt _ (Nat.succ_pos _)) (j % NB) (Nat.mod_lt _ (Nat.succ_pos _)) d h
lemma DD_is (H : Facts) (g w e E i j) : Is (fun x => wt w (Bf g i e) x * wt w (Bf g j E) x) (DD g w e E i j) :=
  (OpB_is H g w i e 0 j E 0).congr (fun x => by simp only [Op_zero, wt]) (prod_congr rfl fun d m => by simp only [TD, sl_key H g i j (mem_range.1 m)])
lemma DU_is (H : Facts) (g w e i j) (h : w = 1 ∨ w = 0 ∧ e = 3) : Is (fun x => wt w (Bf g i e) x * (rho w x * Us x * Bf g j 3 x)) (DU g w e i j) := by
  refine (Is.sum (range nk) fun k => (OpB_is H g w i e 0 j 3 k).cm (oc k)).congr (fun x => ?_) ?_
  --> x : R3  ⊢ ∑ i_1 ∈ range nk, oc i_1 * (Op w 0 x * Bf g i e x * (Op w i_1 x * Bf g j 3 x)) = …
  · simp only [← Op_sum, Op_zero, wt, sum_mul, mul_sum]; congr! 1; /-> a✝ : x✝ ∈ range nk  ⊢ oc x✝ * (rho w x * Bf g i e x * (Op w x✝ x * Bf g j 3 x)) = rho w x * Bf g i e x * (oc x✝ * Op w x✝ x * Bf g j 3 x) -/ ring
  --> ⊢ ∑ i_1 ∈ range nk, oc i_1 * ∏ d ∈ range 3, one2 d w (bx g i d) (same d e) 0 (bx g j d) (same d 3) i_1 = DU g w e i j
  · rcases h with rfl | ⟨rfl, rfl⟩ <;> simp [DU, TU, sl_key H, prod_range_succ, show same 0 3 = 0 ∧ same 1 3 = 0 ∧ same 2 3 = 0 by simp [same]]

lemma fold (N) (M : ℕ → ℕ → ℝ) : ∑ i ∈ range N, ∑ j ∈ range (i + 1), (if i = j then 0.5 else 1) * (M i j + M j i) = ∑ i ∈ range N, ∑ j ∈ range N, M i j := by
  induction N with
  --> ⊢ ∑ i ∈ range 0, … = ∑ i ∈ range 0, ∑ j ∈ range 0, M i j
  | zero => rfl
  | succ N ih =>
    --> ih : ∑ i ∈ range N, ∑ j ∈ range (i + 1), (if i = j then 0.5 else 1) * (M i j + M j i) = ∑ i ∈ range N, ∑ j ∈ range N, M i j
    --> ⊢ ∑ i ∈ range (N + 1), … = ∑ i ∈ range (N + 1), ∑ j ∈ range (N + 1), M i j
    rw [sum_range_succ, ih, sum_range_succ, sum_congr rfl fun j m => show (if N = j then 0.5 else 1) * (M N j + M j N) = M N j + M j N by simp [(mem_range.1 m).ne']]
    --> ⊢ ∑ i ∈ range N, ∑ j ∈ range N, M i j + (∑ j ∈ range N, (M N j + M j N) + (if N = N then 0.5 else 1) * (M N N + M N N)) = …
    simp only [sum_range_succ, sum_add_distrib, if_true]; /-> ⊢ ∑ i ∈ range N, ∑ j ∈ range N, M i j + (∑ x ∈ range N, M N x + ∑ x ∈ range N, M x N + 0.5 * (M N N + M N N)) = ∑ i ∈ range N, ∑ j ∈ range N, M i j + ∑ x ∈ range N, M N x + (∑ x ∈ range N, M x N + M N N) -/ ring

lemma UU_is (H : Facts) (g i j) : Is (fun x => rho 1 x * Us x * Bf g i 3 x * (rho 1 x * Us x * Bf g j 3 x)) (UU g i j) := by
  refine (Is.sum (range nk) fun k => Is.sum (range (k + 1)) fun K => (OpB_is H g 1 i 3 k j 3 K).cm ((if k = K then 1 else 2) * oc k * oc K)).congr (fun x => ?_) ?_
  --> x : R3
  --> ⊢ ∑ i_1 ∈ range nk, ∑ i_2 ∈ range (i_1 + 1), (if i_1 = i_2 then 1 else 2) * oc i_1 * oc i_2 * (Op 1 i_1 x * Bf g i 3 x * (Op 1 i_2 x * Bf g j 3 x)) = …
  · simp only [← Op_sum]; rw [sum_mul, sum_mul (range nk) _ (Bf g j 3 x), sum_mul_sum, ← fold]; congr! 2; /-> a✝¹ : x✝¹ ∈ range nk;  a✝ : x✝ ∈ range (x✝¹ + 1)  ⊢ (if x✝¹ = x✝ then 1 else 2) * oc x✝¹ * oc x✝ * (Op 1 x✝¹ x * Bf g i 3 x * (Op 1 x✝ x * Bf g j 3 x)) = (if x✝¹ = x✝ then 0.5 else 1) * (oc x✝¹ * Op 1 x✝¹ x * Bf g i 3 x * (oc x✝ * Op 1 x✝ x * Bf g j 3 x) + oc x✝ * Op 1 x✝ x * Bf g i 3 x * (oc x✝¹ * Op 1 x✝¹ x * Bf g j 3 x)) -/ split_ifs <;> ring
  --> ⊢ ∑ i_1 ∈ range nk, ∑ i_2 ∈ range (i_1 + 1), (if i_1 = i_2 then 1 else 2) * oc i_1 * oc i_2 * ∏ d ∈ range 3, one2 d 1 (bx g i d) (same d 3) i_1 (bx g j d) (same d 3) i_2 = UU g i j
  have t N (F : ℕ → ℝ) : ∑ m ∈ range (tri N), F m = ∑ i ∈ range N, ∑ j ∈ range (i + 1), F (tri i + j) := by
    induction N with
    --> ⊢ ∑ m ∈ range (tri 0), F m = ∑ i ∈ range 0, ∑ j ∈ range (i + 1), F (tri i + j)
    | zero => rfl
    --> ih : ∑ m ∈ range (tri N), F m = ∑ i ∈ range N, ∑ j ∈ range (i + 1), F (tri i + j)
    --> ⊢ ∑ m ∈ range (tri (N + 1)), F m = ∑ i ∈ range (N + 1), ∑ j ∈ range (i + 1), F (tri i + j)
    | succ N ih => rw [tri_succ, add_assoc, sum_range_add, ih, sum_range_succ (fun i => ∑ j ∈ range (i + 1), F (tri i + j))]
  have s {d} (h : d < 3) m : TV (min (sl g i j d) (sl g j i d)) m =
      (if d = 0 then (if hi m = lo m then 1 else 2) * oc (hi m) * oc (lo m) else 1) * one2 d 1 (bx g i d) 0 (hi m) (bx g j d) 0 (lo m) := by
    rcases min_choice (sl g i j d) (sl g j i d) with e | e <;> simp only [e, TV, sl_key H _ _ _ h, Nat.cast_ite, Nat.cast_one, Nat.cast_ofNat]
    --> e : min (sl g i j d) (sl g j i d) = sl g j i d
    --> ⊢ … * one2 d 1 (bx g j d) 0 (hi m) (bx g i d) 0 (lo m) = (if d = 0 then (if hi m = lo m then 1 else 2) * oc (hi m) * oc (lo m) else 1) * …
    congr 1; /-> ⊢ one2 d 1 (bx g j d) 0 (hi m) (bx g i d) 0 (lo m) = one2 d 1 (bx g i d) 0 (hi m) (bx g j d) 0 (lo m) -/ exact (one2_is H ..).eq (one2_is H ..) fun x => by ring
  simp only [UU, t]; refine sum_congr rfl fun k _ => sum_congr rfl fun K m => ?_
  --> k : ℕ;  x✝ : k ∈ range nk;  K : ℕ;  m : K ∈ range (k + 1)
  --> ⊢ (if k = K then 1 else 2) * oc k * oc K * ∏ d ∈ range 3, one2 d 1 (bx g i d) (same d 3) k (bx g j d) (same d 3) K = TV (min (sl g i j 0) (sl g j i 0)) (tri k + K) * TV (min (sl g i j 1) (sl g j i 1)) (tri k + K) * TV (min (sl g i j 2) (sl g j i 2)) (tri k + K)
  simp only [s, Nat.reduceLT, hi_lo (mem_range_succ_iff.1 m), prod_range_succ, same, Nat.reduceEqDiff, if_false, if_true, one_ne_zero, prod_range_zero]; /-> ⊢ … * (1 * one2 0 1 (bx g i 0) 0 k (bx g j 0) 0 K * one2 1 1 (bx g i 1) 0 k (bx g j 1) 0 K * one2 2 1 (bx g i 2) 0 k (bx g j 2) 0 K) = (if k = K then 1 else 2) * oc k * oc K * one2 0 1 (bx g i 0) 0 k (bx g j 0) 0 K * (1 * one2 1 1 (bx g i 1) 0 k (bx g j 1) 0 K) * (1 * one2 2 1 (bx g i 2) 0 k (bx g j 2) 0 K) -/ ring

lemma SS_eq (H : Facts) (g w i j) : SS g w i j = ip (wt w (Bf g i 3)) (wt w (Bf g j 3)) := (DD_is H ..).2.symm
lemma HH_eq (H : Facts) {g w i j} (h : w < 2) (a : i < nb g) (b : j < nb g) : HH g w i j = ip (wt w (Bf g i 3)) (wt w (hB g j)) := by
  refine (((DU_is H g w 3 i j (by omega)).add ((Is.sum (range 3) fun e => DD_is H g w 3 e i j).cm (-(kin / 2)))).congr (fun x => ?_) ?_).2.symm
  --> x : R3
  --> ⊢ wt w (Bf g i 3) x * (rho w x * Us x * Bf g j 3 x) + -(kin / 2) * ∑ i_1 ∈ range 3, wt w (Bf g i 3) x * wt w (Bf g j i_1) x = wt w (Bf g i 3) x * wt w (hB g j) x
  · simp only [wt, hB, sum_range_succ, sum_range_zero]; /-> ⊢ rho w x * Bf g i 3 x * (rho w x * Us x * Bf g j 3 x) + -(kin / 2) * (0 + rho w x * Bf g i 3 x * (rho w x * Bf g j 0 x) + rho w x * Bf g i 3 x * (rho w x * Bf g j 1 x) + rho w x * Bf g i 3 x * (rho w x * Bf g j 2 x)) = rho w x * Bf g i 3 x * (rho w x * (Us x * Bf g j 3 x - kin / 2 * (0 + Bf g j 0 x + Bf g j 1 x + Bf g j 2 x))) -/ ring
  --> ⊢ DU g w 3 i j + -(kin / 2) * ∑ i_1 ∈ range 3, DD g w 3 i_1 i j = HH g w i j
  · rw [HH, if_pos ⟨a, b⟩]; /-> ⊢ … = DU g w 3 i j - kin / 2 * ∑ e ∈ range 3, DD g w 3 e i j -/ ring
lemma H2_eq (H : Facts) {g i j} (a : i < nb g) (b : j ≤ i) : H2 g (tri i + j) = (if i = j then 0.5 else 1) *
    (2 * w0 * ip (wt 1 (hB g i)) (wt 1 (hB g j)) - ip (wt 0 (Bf g i 3)) (wt 0 (hB g j)) - ip (wt 0 (Bf g j 3)) (wt 0 (hB g i))) := by
  simp only [H2, hi_lo b, if_neg a.not_ge, HH_eq H two_pos a (b.trans_lt a), HH_eq H two_pos (b.trans_lt a) a]; congr 4
  --> ⊢ UU g i j - kin / 2 * ∑ x ∈ range 3, (DU g 1 x i j + DU g 1 x j i) + kin * kin / 4 * ∑ x ∈ range 3, ∑ x_1 ∈ range 3, DD g 1 x x_1 i j = ip (wt 1 (hB g i)) (wt 1 (hB g j))
  refine ((((UU_is H g i j).add ((Is.sum (range 3) fun e => (DU_is H g 1 e i j (.inl rfl)).add (DU_is H g 1 e j i (.inl rfl))).cm (-(kin / 2)))).add
    ((Is.sum (range 3) fun e => Is.sum (range 3) fun E => DD_is H g 1 e E i j).cm (kin * kin / 4))).congr (fun x => ?_) (by ring)).2.symm
  --> x : R3
  --> ⊢ rho 1 x * Us x * Bf g i 3 x * (rho 1 x * Us x * Bf g j 3 x) + -(kin / 2) * ∑ i_1 ∈ range 3, (wt 1 (Bf g i i_1) x * (rho 1 x * Us x * Bf g j 3 x) + wt 1 (Bf g j i_1) x * (rho 1 x * Us x * Bf g i 3 x)) + kin * kin / 4 * ∑ i_1 ∈ range 3, ∑ i_2 ∈ range 3, wt 1 (Bf g i i_1) x * wt 1 (Bf g j i_2) x = wt 1 (hB g i) x * wt 1 (hB g j) x
  simp only [wt, hB, sum_range_succ, sum_range_zero]; ring

/-! ### Reflections -/

def Rf (d : ℕ) : R3 ≃ₗᵢ[ℝ] R3 := .piLpCongrRight 2 fun e : Fin 3 => if e.1 = d then .neg ℝ else .refl ℝ ℝ
lemma Rf_apply (d x e) : Rf d x e = if e.1 = d then -x e else x e := by simp only [Rf, LinearIsometryEquiv.piLpCongrRight_apply]; /-> ⊢ (if ↑e = d then LinearIsometryEquiv.neg ℝ else LinearIsometryEquiv.refl ℝ ℝ) (x.ofLp e) = … -/ split_ifs <;> rfl
def chi (d g : ℕ) : ℝ := (-1) ^ (if d = 0 then g / 2 else g)
def Sy (g : ℕ) (f : R3 → ℝ) : Prop := ∀ d < 2, ∀ x, f (Rf d x) = chi d g * f x
lemma chi_ne {g h} (a : g < 4) (b : h < 4) (e : g ≠ h) : ∃ d < 2, chi d g * chi d h = -1 := by
  simp only [Nat.exists_lt_succ_right]; /-> ⊢ ((∃ m < 0, chi m g * chi m h = -1) ∨ chi 0 g * chi 0 h = -1) ∨ chi 1 g * chi 1 h = -1 -/ interval_cases g <;> interval_cases h <;> first | exact (e rfl).elim | norm_num [chi]
lemma npow_congr {a b : ℕ} (h : a % 2 = b % 2) : (-1 : ℝ) ^ a = (-1) ^ b := by rw [neg_one_pow_eq_pow_mod_two, h, ← neg_one_pow_eq_pow_mod_two]
lemma chi_xr (d a b) : chi d (xr a b) = chi d a * chi d b := by simp only [chi, ← pow_add, xr]; apply npow_congr; /-> ⊢ (if d = 0 then ((a + b) % 2 + 2 * ((a / 2 + b / 2) % 2)) / 2 else (a + b) % 2 + 2 * ((a / 2 + b / 2) % 2)) % 2 = ((if d = 0 then a / 2 else a) + if d = 0 then b / 2 else b) % 2 -/ split_ifs <;> omega
lemma Bf_sy (H : Facts) (g i e) : Sy g (Bf g i e) := fun d hd x => by
  --> ⊢ Bf g i e ((Rf d) x) = chi d g * Bf g i e x
  have h := (fact% H 11) (g % 4) (by omega) (i % NB) (Nat.mod_lt _ (Nat.succ_pos _)); simp only [bx_mod] at h
  --> h : fpar 0 (bx g i 0) % 2 = g % 4 / 2 % 2 ∧ fpar 1 (bx g i 1) % 2 = g % 4 % 2
  rw [show chi d g = (-1) ^ fpar d (bx g i d) from npow_congr (by interval_cases d <;> simp <;> omega)]
  --> ⊢ Bf g i e ((Rf d) x) = (-1) ^ fpar d (bx g i d) * Bf g i e x
  have := fn_neg H hd; /-> this : ∀ (f e : ℕ) (x : ℝ), fn d f e (-x) = (-1) ^ fpar d f * fn d f e x -/ interval_cases d <;> simp [Bf, pr, Fin.prod_univ_three, Rf_apply, this] <;> ring
lemma DD2_Rf {d} (hd : d < 2) (x) : DD2 0 0 (Rf d x) = DD2 0 0 x ∧ DD2 2 0 (Rf d x) = DD2 2 0 x ∧ DD2 1 0 (Rf d x) = DD2 1 d x ∧ DD2 1 1 (Rf d x) = DD2 1 (1 - d) x := by
  interval_cases d <;> simp [DD2, d2, Fin.sum_univ_three, Rf_apply, cen]; /-> hd : 1 < 2  ⊢ (-x.ofLp 1 - Hb / 2) ^ 2 = (x.ofLp 1 + Hb / 2) ^ 2 ∧ (-x.ofLp 1 + Hb / 2) ^ 2 = (x.ofLp 1 - Hb / 2) ^ 2 -/ constructor <;> ring
lemma hB_sy (H : Facts) (g i) : Sy g (hB g i) := fun d hd x => by
  --> ⊢ hB g i ((Rf d) x) = chi d g * hB g i x
  simp only [hB, Us, DD2_Rf hd, Bf_sy H _ _ _ d hd, ← mul_sum]; /-> ⊢ (5 * gs 2 (DD2 2 0 x) - Zc * gs 0 (DD2 0 0 x) - gs 1 (DD2 1 d x) - gs 1 (DD2 1 (1 - d) x) - shift) * (chi d g * Bf g i 3 x) - kin / 2 * (chi d g * ∑ i_1 ∈ range 3, Bf g i i_1 x) = chi d g * ((5 * gs 2 (DD2 2 0 x) - Zc * gs 0 (DD2 0 0 x) - gs 1 (DD2 1 0 x) - gs 1 (DD2 1 1 x) - shift) * Bf g i 3 x - kin / 2 * ∑ i_1 ∈ range 3, Bf g i i_1 x) -/ interval_cases d <;> simp only [Nat.sub_zero, Nat.sub_self] <;> ring
lemma Sy.orth {g h f k} (a : Sy g f) (b : Sy h k) (g4 : g < 4) (h4 : h < 4) (e : g ≠ h) (w) : ip (wt w f) (wt w k) = 0 := by
  obtain ⟨d, hd, c⟩ := chi_ne g4 h4 e
  --> d : ℕ;  hd : d < 2;  c : chi d g * chi d h = -1
  refine odd_zero (Rf d) (integral_comp (Rf d) fun x => wt w f x * wt w k x) fun x => ?_
  --> x : R3  ⊢ wt w f ((Rf d) x) * wt w k ((Rf d) x) = -(wt w f x * wt w k x)
  simp only [wt, rho, DD2_Rf hd, a d hd, b d hd]; rw [neg_eq_neg_one_mul, ← c]; /-> ⊢ Real.exp ((if w = 0 then 0 else tau) * DD2 2 0 x) * (chi d g * f x) * (Real.exp ((if w = 0 then 0 else tau) * DD2 2 0 x) * (chi d h * k x)) = chi d g * chi d h * (Real.exp ((if w = 0 then 0 else tau) * DD2 2 0 x) * f x * (Real.exp ((if w = 0 then 0 else tau) * DD2 2 0 x) * k x)) -/ ring

/-! ### Lists sorted by class -/

lemma off_succ (k g) : off k (g + 1) = off k g + cnt k g := sum_range_succ _ _
lemma irr_lt (k p) : irr k p < 4 := by unfold irr; /-> ⊢ (if p < off k 1 then 0 else if p < off k 2 then 1 else if p < off k 3 then 2 else 3) < 4 -/ split_ifs <;> omega
lemma irr_off {k g j} (a : g < 4) (b : j < cnt k g) : irr k (off k g + j) = g ∧ off k g + j < off k 4 := by
  have := off_succ k 0; have := off_succ k 1; have := off_succ k 2; have := off_succ k 3; simp only [Nat.reduceAdd] at *
  --> this✝² : off k 1 = off k 0 + cnt k 0;  this✝¹ : off k 2 = off k 1 + cnt k 1
  --> this✝ : off k 3 = off k 2 + cnt k 2;  this : off k 4 = off k 3 + cnt k 3
  unfold irr; /-> ⊢ (if off k g + j < off k 1 then 0 else if off k g + j < off k 2 then 1 else if off k g + j < off k 3 then 2 else 3) = g ∧ off k g + j < off k 4 -/ interval_cases g <;> split_ifs <;> omega
lemma sum_off (k) (F : ℕ → ℝ) : ∑ p ∈ range (off k 4), F p = ∑ g ∈ range 4, ∑ j ∈ range (cnt k g), F (off k g + j) := by
  induction 4 with
  --> ⊢ ∑ p ∈ range (off k 0), F p = ∑ g ∈ range 0, ∑ j ∈ range (cnt k g), F (off k g + j)
  | zero => rfl
  --> N : ℕ;  ih : ∑ p ∈ range (off k N), F p = ∑ g ∈ range N, ∑ j ∈ range (cnt k g), F (off k g + j)
  --> ⊢ ∑ p ∈ range (off k (N + 1)), F p = ∑ g ∈ range (N + 1), ∑ j ∈ range (cnt k g), F (off k g + j)
  | succ N ih => rw [off_succ, sum_range_add, ih, sum_range_succ]
lemma qf_congr {N M M' x x'} (a : ∀ i < N, ∀ j < N, M i j = M' i j) (b : ∀ i < N, x i = x' i) : qf N M x = qf N M' x' :=
  sum_congr rfl fun i h => sum_congr rfl fun j k => by rw [mem_range] at h k; rw [a i h j k, b i h, b j k]
lemma qf_off (k M x) (z : ∀ p q, irr k p ≠ irr k q → M p q = 0) :
    qf (off k 4) M x = ∑ g ∈ range 4, qf (cnt k g) (fun i j => M (off k g + i) (off k g + j)) fun i => x (off k g + i) := by
  simp only [qf, sum_off]; refine sum_congr rfl fun g a => sum_congr rfl fun i b => sum_eq_single_of_mem g a fun h c e => sum_eq_zero fun j d => ?_
  --> g : ℕ;  a : g ∈ range 4;  i : ℕ;  b : i ∈ range (cnt k g);  h : ℕ;  c : h ∈ range 4;  e : h ≠ g
  --> j : ℕ;  d : j ∈ range (cnt k h)
  --> ⊢ x (off k g + i) * M (off k g + i) (off k h + j) * x (off k h + j) = 0
  rw [mem_range] at *; rw [z _ _ (by rw [(irr_off a b).1, (irr_off c d).1]; exact e.symm)]; /-> a : g < 4;  b : i < cnt k g;  c : h < 4;  d : j < cnt k h  ⊢ x (off k g + i) * 0 * x (off k h + j) = 0 -/ simp
end

section
/-! ### The one-electron inequality -/
open Numerics

/-- `ψ` is the one-electron Hamiltonian applied to `φ`. -/
def Hm (φ ψ : R3 → ℝ) : Prop := ∃ v z : Fin 3 → R3 → ℝ, (∀ d, H1 d φ (v d) ∧ H1 d (v d) (z d)) ∧ ∀ x, ψ x = Us x * φ x - kin / 2 * ∑ d, z d x
lemma Hm.cm {φ ψ} (h : Hm φ ψ) (c : ℝ) : Hm (fun x => c * φ x) fun x => c * ψ x := by
  obtain ⟨v, z, a, b⟩ := h; /-> v z : Fin 3 → R3 → ℝ;  a : ∀ (d : Fin 3), H1 d φ (v d) ∧ H1 d (v d) (z d);  b : ∀ (x : R3), ψ x = Us x * φ x - kin / 2 * ∑ d, z d x -/ exact ⟨_, _, fun d => ⟨(a d).1.cm c, (a d).2.cm c⟩, fun x => by simp only [b, ← mul_sum]; /-> x : R3  ⊢ c * (Us x * φ x - kin / 2 * ∑ d, z d x) = Us x * (c * φ x) - kin / 2 * (c * ∑ d, z d x) -/ ring⟩
lemma Hm.sum {φ ψ : ℕ → R3 → ℝ} (s : Finset ℕ) (h : ∀ i, Hm (φ i) (ψ i)) : Hm (fun x => ∑ i ∈ s, φ i x) fun x => ∑ i ∈ s, ψ i x := by
  choose v z a b using h
  --> v z : ℕ → Fin 3 → R3 → ℝ;  a : ∀ (i : ℕ) (d : Fin 3), H1 d (φ i) (v i d) ∧ H1 d (v i d) (z i d)
  --> b : ∀ (i : ℕ) (x : R3), ψ i x = Us x * φ i x - kin / 2 * ∑ d, z i d x
  exact ⟨_, _, fun d => ⟨H1.sum s fun i => (a i d).1, H1.sum s fun i => (a i d).2⟩, fun x => by simp only [b, sum_sub_distrib, ← mul_sum]; /-> x : R3  ⊢ Us x * ∑ i ∈ s, φ i x - kin / 2 * ∑ i ∈ s, ∑ d, z i d x = Us x * ∑ i ∈ s, φ i x - kin / 2 * ∑ d, ∑ i ∈ s, z i d x -/ rw [sum_comm]⟩
lemma Bf_hm (H : Facts) (g i) : Hm (Bf g i 3) (hB g i) := by
  choose F l a b using fun d : Fin 3 => fn_der H d (bx g i d)
  --> F : Fin 3 → ℝ → ℝ;  l : ∀ (d : Fin 3), L2 (F d)
  --> a : ∀ (d : Fin 3) (x : ℝ), HasDerivAt (fn (↑d) (bx g i ↑d) 0) (F d x) x
  --> b : ∀ (d : Fin 3) (x : ℝ), HasDerivAt (F d) (fn (↑d) (bx g i ↑d) 1 x) x
  have e3 : Bf g i 3 = pr fun d => fn d (bx g i d) 0 := by simp only [Bf, same, fun d : Fin 3 => d.2.ne, if_false]
  refine ⟨fun d => pr fun e => if e = d then F e else fn e (bx g i e) 0, fun d => Bf g i d, fun d => ?_, fun x => by rw [hB, sum_range]⟩
  --> d : Fin 3
  --> ⊢ H1 d (Bf g i 3) ((fun d => pr fun e => if e = d then F e else fn (↑e) (bx g i ↑e) 0) d) ∧ H1 d ((fun d => pr fun e => if e = d then F e else fn (↑e) (bx g i ↑e) 0) d) ((fun d => Bf g i ↑d) d)
  have m : L2 (pr fun e => if e = d then F e else fn e (bx g i e) 0) := L2.pr fun e => by split_ifs; /-> e : Fin 3;  h✝ : e = d  ⊢ L2 (F e) -/ exacts [l e, fn_l2 H ..]
  refine ⟨⟨Bf_l2 H .., m, e3 ▸ pd_pr d (a d)⟩, m, Bf_l2 H .., (pd_pr (g := fun e => fn e (bx g i e) 1) d (by simpa using b d)).congr fun x => ?_⟩
  --> x : R3  ⊢ pr (fun e => if e = d then fn (↑e) (bx g i ↑e) 1 else …) x = (fun d => Bf g i ↑d) d x
  simp only [Bf, same, Fin.val_inj]; congr 1; ext1 e; /-> e : Fin 3  ⊢ (if e = d then fn (↑e) (bx g i ↑e) 1 else …) = fn (↑e) (bx g i ↑e) (if e = d then 1 else 0) -/ split_ifs <;> rfl
lemma Hm.null {φ ψ} (h : Hm φ ψ) : ∃ v : Fin 3 → R3 → ℝ, (∀ d, H1 d φ (v d)) ∧ ∀ f (w : Fin 3 → R3 → ℝ), (∀ d, H1 d f (w d)) →
    Is (fun x => kin / 2 * ∑ d, v d x * w d x + Us x * φ x * f x - ψ x * f x) 0 := by
  obtain ⟨v, z, a, b⟩ := h
  --> v z : Fin 3 → R3 → ℝ;  a : ∀ (d : Fin 3), H1 d φ (v d) ∧ H1 d (v d) (z d)
  --> b : ∀ (x : R3), ψ x = Us x * φ x - kin / 2 * ∑ d, z d x
  exact ⟨v, fun d => (a d).1, fun f w k => ((Is.sum univ fun d => (a d).2.null (k d)).cm (kin / 2)).congr (fun x => by simp only [b, Fin.sum_univ_three]; ring) (by simp)⟩

def Df (K : ℕ) : R3 → ℝ := Bf (irr 3 K) (dual K) 3
lemma duals_eq (H : Facts) {u} (l : L2 u) :
    ∑ v ∈ range nl, lshare v * ∑ c ∈ range (ncen (lsite v) 1), -∑ i ∈ range (lN v), ∑ j ∈ range (lN v), ∑ k ∈ range (lN v), ocoef v i j k * ip (osc v c i j k) u ^ 2 =
    -∑ K ∈ range (off 3 4), FW K * ip (Df K) u ^ 2 := by
  simp only [sum_neg_distrib, mul_neg, FW, sum_mul, mul_sum, neg_inj]; rw [sum_comm (s := range (off 3 4))]; refine sum_congr rfl fun v hv => ?_
  --> v : ℕ;  hv : v ∈ range nl  ⊢ (long)
  iterate 3 (rw [sum_comm (s := range (off 3 4)), sum_comm (s := range (ncen _ _))]; refine sum_congr rfl fun _ _ => ?_)
  --> x✝⁴ : x✝⁵ ∈ range (lN v);  x✝² : x✝³ ∈ range (lN v);  x✝ : x✝¹ ∈ range (lN v)
  --> ⊢ ∑ x ∈ range (ncen (lsite v) 1), lshare v * (ocoef v x✝⁵ x✝³ x✝¹ * ip (osc v x x✝⁵ x✝³ x✝¹) u ^ 2) = ∑ x ∈ range (off 3 4), ∑ i ∈ range (ncen (lsite v) 1), (if look v x✝⁵ x✝³ x✝¹ i = x then lshare v * (lom v * ↑(lN v - (x✝⁵ + x✝³ + x✝¹)) / (↑x✝⁵.factorial * ↑x✝³.factorial * ↑x✝¹.factorial * √(Real.pi / lom v) ^ 3)) / ↑(ncen (lsite v) 1) else 0) * ip (Df x) u ^ 2
  rename_i i hi j hj k hk; rw [sum_comm]; simp only [ite_mul, zero_mul, sum_ite_eq, mem_range] at *
  --> i j k : ℕ;  hv : v < nl;  hi : i < lN v;  hj : j < lN v;  hk : k < lN v
  --> ⊢ ∑ x ∈ range (ncen (lsite v) 1), lshare v * (ocoef v i j k * ip (osc v x i j k) u ^ 2) = ∑ x ∈ range (ncen (lsite v) 1), if look v i j k x < off 3 4 then lshare v * (lom v * ↑(lN v - (i + j + k)) / (↑i.factorial * ↑j.factorial * ↑k.factorial * √(Real.pi / lom v) ^ 3)) / ↑(ncen (lsite v) 1) * ip (Df (look v i j k x)) u ^ 2 else 0
  by_cases z : lN v ≤ i + j + k; /-> z : lN v ≤ i + j + k -/ simp [ocoef, Nat.sub_eq_zero_of_le z]
  --> z : ¬lN v ≤ i + j + k
  have f s h := ((fact% H 13) v hv i hi j hj k hk s h).resolve_left z
  --> f : ∀ s < ncen (lsite v) 1, look v i j k s < off 3 4 ∧ fits v (look v i j k s) 0 i = 1 ∧ fits v (look v i j k s) 1 j = 1 ∧ fits v (look v i j k s) 2 k = 1 ∧ fid 1 (dualf (look v i j k s) 1) 3 = s
  have ft {K d m} (h : fits v K d m = 1) x : fn d (dualf K d) 0 x =
      ∑ c ∈ range (ncen (lsite v) d), (-1) ^ (c * fid d (dualf K d) 3) * hg (sal (lshell v)) 1 (sa (lshell v)) (cen (lsite v) d c) m x := by
    simp only [fits, ite_eq_left_iff, zero_ne_one, imp_false, not_not, sum_eq_zero_iff, one_ne_zero] at h
    --> h : fnp d (dualf K d) = ncen (lsite v) d ∧ ∀ i ∈ range (ncen (lsite v) d), deg (fid d (dualf K d) i) = m ∧ psh (fid d (dualf K d) i) = lshell v ∧ pcn (fid d (dualf K d) i) = spot (lsite v) d i
    rw [fn0, h.1]; refine sum_congr rfl fun c m => ?_
    --> h : … ∧ ∀ i ∈ range (ncen (lsite v) d), deg (fid d (dualf K d) i) = m✝ ∧ …;  c : ℕ
    --> m : c ∈ range (ncen (lsite v) d)
    --> ⊢ fco d (dualf K d) c * prim (fid d (dualf K d) c) x = (-1) ^ (c * fid d (dualf K d) 3) * hg (sal (lshell v)) 1 (sa (lshell v)) (cen (lsite v) d c) m✝ x
    have e : place (spot (lsite v) d c) = cen (lsite v) d c := by
      have := ((fact% H 5) v hv).2.2.2.2
      --> this : lsite v < 4
      unfold spot; split_ifs with a b; /-> a : d = 2  ⊢ place (lsite v) = cen (lsite v) d c -/ exacts [by simp [place, a, this.not_ge, cen], by simp [place, b], by simp [place, cen, a, b, frac]]
    simp only [prim, pa, pal, pA, h.2 c m, fco, e]
  have e s (h : s < ncen (lsite v) 1) : ip (Df (look v i j k s)) u = ∑ c ∈ range (ncen (lsite v) 1), (-1) ^ (c * s) * ip (osc v c i j k) u := by
    obtain ⟨-, a, b, c, d⟩ := f s h
    --> a : fits v (look v i j k s) 0 i = 1;  b : fits v (look v i j k s) 1 j = 1
    --> c : fits v (look v i j k s) 2 k = 1;  d : fid 1 (dualf (look v i j k s) 1) 3 = s
    rw [← ip_lc (F := fun c => osc v c i j k) _ _ (fun _ => L2.pr fun _ => (pg_hg ..).l2 (lt_max_of_lt_right (by linarith [(f_pos H).1]))) l]; congr 1; ext x
    --> x : R3
    --> ⊢ Df (look v i j k s) x = lc (ncen (lsite v) 1) (fun c => (-1) ^ (c * s)) (fun c => osc v c i j k) x
    rw [Df, Bf, pr, Fin.prod_univ_three]; refine (congr_arg₂ (· * ·) (congr_arg₂ (· * ·) (ft a (x 0)) (ft b (x 1))) (ft c (x 2))).trans ?_
    simp only [d, show ncen (lsite v) 0 = 1 by simp [ncen], show ncen (lsite v) 2 = 1 by simp [ncen], sum_range_one, mul_sum, sum_mul, lc]; congr! 1
    --> a✝ : x✝ ∈ range (ncen (lsite v) 1)
    --> ⊢ (-1) ^ (0 * fid 0 (dualf (look v i j k s) 0) 3) * hg (sal (lshell v)) 1 (sa (lshell v)) (cen (lsite v) 0 0) i (x.ofLp 0) * ((-1) ^ (x✝ * s) * hg (sal (lshell v)) 1 (sa (lshell v)) (cen (lsite v) 1 x✝) j (x.ofLp 1)) * ((-1) ^ (0 * fid 2 (dualf (look v i j k s) 2) 3) * hg (sal (lshell v)) 1 (sa (lshell v)) (cen (lsite v) 2 0) k (x.ofLp 2)) = (-1) ^ (x✝ * s) * osc v x✝ i j k x
    simp [osc, pr, Fin.prod_univ_three, cen]; ring
  rw [sum_congr rfl fun s m => if_pos (f s (mem_range.1 m)).1]
  --> ⊢ … = ∑ x ∈ range (ncen (lsite v) 1), …
  obtain q | q : ncen (lsite v) 1 = 1 ∨ ncen (lsite v) 1 = 2 := by unfold ncen; /-> ⊢ (if lsite v = 1 ∧ 1 = 1 then 2 else 1) = 1 ∨ (if lsite v = 1 ∧ 1 = 1 then 2 else 1) = 2 -/ split_ifs <;> simp
  all_goals simp only [q] at e ⊢; simp only [sum_range_succ, sum_range_zero, e, Nat.reduceLT, ocoef, Nat.cast_ofNat, Nat.cast_one]; ring

lemma lehmann (H : Facts) {u φ ψ r} {w : Fin 3 → R3 → ℝ} (h : ∀ d, H1 d u (w d)) (m : Hm φ ψ) (lψ : L2 ψ) (lr : L2 r) (lw : L2 (wt 1 r)) :
    2 * ip ψ u - ip φ ψ - 2 * (ip r u - ip r φ) - w0 * ip (wt 1 r) (wt 1 r) - ∑ K ∈ range (off 3 4), FW K * (ip (Df K) u - ip (Df K) φ) ^ 2 ≤ ∫ x, qd u w x := by
  obtain ⟨v, a, b⟩ := m.null
  --> v : Fin 3 → R3 → ℝ;  a : ∀ (d : Fin 3), H1 d φ (v d)
  --> b : ∀ (f : R3 → ℝ) (w : Fin 3 → R3 → ℝ), (∀ (d : Fin 3), H1 d f (w d)) → Is (fun x => kin / 2 * ∑ d, v d x * w d x + Us x * φ x * f x - ψ x * f x) 0
  have C := crude H fun d => (h d).sub (a d)
  --> C : Ge (fun x => qd (fun x => u x - φ x) (fun d x => w d x - v d x) x + -w0⁻¹ * (Real.exp (-(2 * tau) * DD2 2 0 x) * (u x - φ x) * (u x - φ x))) (∑ v ∈ range nl, lshare v * ∑ c ∈ range (ncen (lsite v) 1), -∑ i ∈ range (lN v), ∑ j ∈ range (lN v), ∑ k ∈ range (lN v), ocoef v i j k * (ip (osc v c i j k) fun x => u x - φ x) ^ 2)
  rw [duals_eq H ((h 0).sub (a 0)).l] at C; simp only [Df, ip_sub' (h 0).l (a 0).l (Bf_l2 H ..)] at C ⊢
  --> C : Ge … (-∑ x ∈ range (off 3 4), FW x * (ip (Bf (irr 3 x) (dual x) 3) u - ip (Bf (irr 3 x) (dual x) 3) φ) ^ 2)
  --> ⊢ … - ∑ K ∈ range (off 3 4), FW K * (ip (Bf (irr 3 K) (dual K) 3) u - ip (Bf (irr 3 K) (dual K) 3) φ) ^ 2 ≤ ∫ (x : R3), qd u w x
  have := C.le ((((((((qd_is h).add ((b _ _ h).cm (-2))).add (b _ _ a)).add ((lψ.is (h 0).l).cm (-2))).add ((a 0).l.is lψ)).add ((lr.is (h 0).l).cm 2)).add
    ((lr.is (a 0).l).cm (-2))).add ((lw.is lw).cm w0)) fun x => by
      --> x : R3
      --> ⊢ qd (fun x => u x - φ x) (fun d x => w d x - v d x) x + -w0⁻¹ * (Real.exp (-(2 * tau) * DD2 2 0 x) * (u x - φ x) * (u x - φ x)) ≤ qd u w x + -2 * (kin / 2 * ∑ d, v d x * w d x + Us x * φ x * u x - ψ x * u x) + (kin / 2 * ∑ d, v d x * v d x + Us x * φ x * φ x - ψ x * φ x) + -2 * (ψ x * u x) + φ x * ψ x + 2 * (r x * u x) + -2 * (r x * φ x) + w0 * (wt 1 r x * wt 1 r x)
      have p := (f_pos H).2.1; have q : 0 < rho 1 x := Real.exp_pos _
      --> p : 0 < w0
      have k : 0 ≤ w0⁻¹ * (Real.exp (-(2 * tau) * DD2 2 0 x) * (u x - φ x) * (u x - φ x)) + 2 * r x * (u x - φ x) + w0 * (wt 1 r x * wt 1 r x) := by
        rw [show Real.exp (-(2 * tau) * DD2 2 0 x) = (rho 1 x * rho 1 x)⁻¹ by rw [rho, ← Real.exp_add, ← Real.exp_neg]; simp; ring, wt]
        --> ⊢ 0 ≤ w0⁻¹ * ((rho 1 x * rho 1 x)⁻¹ * (u x - φ x) * (u x - φ x)) + 2 * r x * (u x - φ x) + w0 * (rho 1 x * r x * (rho 1 x * r x))
        exact le_of_le_of_eq (b := ((u x - φ x) / rho 1 x + w0 * rho 1 x * r x) ^ 2 / w0) (by positivity) (by field_simp; /-> ⊢ (u x - φ x + rho 1 x ^ 2 * w0 * r x) ^ 2 = (u x - φ x) * (u x - φ x + rho 1 x ^ 2 * w0 * r x * 2) + rho 1 x ^ 4 * w0 ^ 2 * r x ^ 2 -/ ring)
      simp only [qd, Fin.sum_univ_three]; linear_combination k
  --> this : -∑ x ∈ range (off 3 4), FW x * (ip (Bf (irr 3 x) (dual x) 3) u - ip (Bf (irr 3 x) (dual x) 3) φ) ^ 2 ≤ (∫ (x : R3), qd u w x) + -2 * 0 + 0 + -2 * ip ψ u + ip φ ψ + 2 * ip r u + -2 * ip r φ + w0 * ip (wt 1 r) (wt 1 r)
  linarith

def Vg (g : ℕ) : Submodule ℝ (R3 → ℝ) where
  carrier := {f | (∀ w, L2 (wt w f)) ∧ Sy g f}
  add_mem' a b := ⟨fun w => by convert (a.1 w).add (b.1 w) using 2; exact mul_add .., fun d h x => by simp [a.2 d h, b.2 d h, mul_add]⟩
  zero_mem' := ⟨fun w => by unfold wt L2; simp, fun _ _ _ => by simp⟩
  smul_mem' c _ a := ⟨fun w => by convert (a.1 w).cm c using 2; exact mul_left_comm .., fun d h x => by simp [a.2 d h, mul_left_comm]⟩
lemma vl2 {g} (f : Vg g) : L2 f.1 := by simpa using f.2.1 0
def ev {g} (w : ℕ) {u : R3 → ℝ} (l : L2 u) : Vg g →ₗ[ℝ] ℝ where
  toFun f := ip (wt w f.1) u
  map_add' a b := by rw [← ip_add (a.2.1 w) (b.2.1 w) l]; congr 1; ext; /-> x✝ : R3  ⊢ wt w (↑(a + b)) x✝ = wt w (↑a) x✝ + wt w (↑b) x✝ -/ exact mul_add ..
  map_smul' c a := Eq.trans (by congr 1; ext; exact mul_left_comm ..) (ip_cm c (wt w a.1) u)
def iw (g w : ℕ) : Vg g →ₗ[ℝ] Vg g →ₗ[ℝ] ℝ := .mk₂ ℝ (fun a b => ip (wt w a.1) (wt w b.1)) (fun a b c => (ev w (c.2.1 w)).map_add a b) (fun a b c => (ev w (c.2.1 w)).map_smul a b)
  (fun c a b => by simp only [ip_comm (wt w c.1)]; exact (ev w (c.2.1 w)).map_add a b) fun a c b => by simp only [ip_comm (wt w c.1)]; /-> ⊢ ip (wt w ↑(a • b)) (wt w ↑c) = a • ip (wt w ↑b) (wt w ↑c) -/ exact (ev w (c.2.1 w)).map_smul a b

lemma bil_sum (m) (a f g : ℕ → ℝ) : qf m (fun k l => f k * g l) a = (∑ k ∈ range m, a k * f k) * ∑ k ∈ range m, a k * g k := by
  rw [qf, sum_mul_sum]; congr! 2; ring
lemma qf_sum (m a) (s : Finset ℕ) (M : ℕ → ℕ → ℕ → ℝ) : qf m (fun k l => ∑ i ∈ s, M i k l) a = ∑ i ∈ s, qf m (M i) a := by
  simp only [qf, mul_sum, sum_mul]; rw [sum_comm (s := s)]; exact sum_congr rfl fun _ _ => sum_comm
lemma qf_add (m a) (M N : ℕ → ℕ → ℝ) : qf m (fun k l => M k l + N k l) a = qf m M a + qf m N a := by simp only [qf, mul_add, add_mul, sum_add_distrib]
lemma qf_sub (m a) (M N : ℕ → ℕ → ℝ) : qf m (fun k l => M k l - N k l) a = qf m M a - qf m N a := by simp only [qf, mul_sub, sub_mul, sum_sub_distrib]
lemma qf_fold (m N a) (Y T M : ℕ → ℕ → ℝ) (h : ∀ i < N, ∀ j ≤ i, T i j = (if i = j then 0.5 else 1) * (M i j + M j i)) :
    qf m (fun k l => ∑ i ∈ range N, Y k i * ∑ j ∈ range (i + 1), T i j * Y l j) a = qf N M fun i => ∑ k ∈ range m, a k * Y k i := by
  simp only [mul_sum, qf_sum, bil_sum]; rw [qf, ← fold]; refine sum_congr rfl fun i x => sum_congr rfl fun j y => ?_
  --> i : ℕ;  x : i ∈ range N;  j : ℕ;  y : j ∈ range (i + 1)
  --> ⊢ ∑ i_1 ∈ range m, (∑ k ∈ range m, a k * Y k i) * (a i_1 * (T i j * Y i_1 j)) = (if i = j then 0.5 else 1) * ((∑ k ∈ range m, a k * Y k i) * M i j * ∑ k ∈ range m, a k * Y k j + (∑ k ∈ range m, a k * Y k j) * M j i * ∑ k ∈ range m, a k * Y k i)
  simp only [← mul_sum, mul_left_comm (a _) (T _ _)]; rw [h i (mem_range.1 x) j (mem_range_succ_iff.1 y)]; /-> ⊢ (∑ k ∈ range m, a k * Y k i) * ((if i = j then 0.5 else 1) * (M i j + M j i) * ∑ i ∈ range m, a i * Y i j) = … -/ ring

section
variable {V : Type} [AddCommGroup V] [Module ℝ V]
def vs (N : ℕ) (a : ℕ → ℝ) (f : ℕ → V) : V := ∑ k ∈ range N, a k • f k
lemma vs_r (L : V →ₗ[ℝ] ℝ) (N a f) : L (vs N a f) = ∑ k ∈ range N, a k * L (f k) := by simp [vs]
lemma vs_l (B : V →ₗ[ℝ] V →ₗ[ℝ] ℝ) (N a f v) : B (vs N a f) v = ∑ k ∈ range N, a k * B (f k) v := by simp [vs]
lemma qf_vs (B : V →ₗ[ℝ] V →ₗ[ℝ] ℝ) (N a f g) : qf N (fun k l => B (f k) (g l)) a = B (vs N a f) (vs N a g) := by
  rw [vs_l]; simp only [qf, vs_r, mul_sum]; congr! 2; /-> a✝¹ : x✝¹ ∈ range N;  a✝ : x✝ ∈ range N  ⊢ a x✝¹ * (B (f x✝¹)) (g x✝) * a x✝ = a x✝¹ * (a x✝ * (B (f x✝¹)) (g x✝)) -/ ring
lemma qf_cm (m a) (c : ℝ) (M : ℕ → ℕ → ℝ) : qf m (fun k l => c * M k l) a = c * qf m M a := by simp only [qf, mul_sum]; congr! 2; /-> a✝¹ : x✝¹ ∈ range m;  a✝ : x✝ ∈ range m  ⊢ a x✝¹ * (c * M x✝¹ x✝) * a x✝ = c * (a x✝¹ * M x✝¹ x✝ * a x✝) -/ ring
lemma vs_vs (m N a) (Y : ℕ → ℕ → ℝ) (f : ℕ → V) : vs m a (fun k => vs N (Y k) f) = vs N (fun i => ∑ k ∈ range m, a k * Y k i) f := by
  simp only [vs, smul_sum, sum_smul, smul_smul]; exact sum_comm

lemma green_eq (H : Facts) {g} (g4 : g < 4) (I : ℕ → V →ₗ[ℝ] V →ₗ[ℝ] ℝ) (sym : ∀ w a b, I w a b = I w b a) (b h d : ℕ → V)
    (hd : ∀ k, d k = cone g k • b (cidx g k) + vs (cnt 1 g) (crest g k) b) (hS : ∀ w i j, SS g w i j = I w (b i) (b j))
    (hH : ∀ w < 2, ∀ i < nb g, ∀ j < nb g, HH g w i j = I w (b i) (h j))
    (h2 : ∀ i < nb g, ∀ j ≤ i, H2 g (tri i + j) = (if i = j then 0.5 else 1) * (2 * w0 * I 1 (h i) (h j) - I 0 (b i) (h j) - I 0 (b j) (h i))) (a) :
    ∃ y r, ∀ L : V →ₗ[ℝ] ℝ, 2 * ∑ k ∈ range (ncol g), a k * L (d k) - qf (ncol g) (green g) a - ∑ k ∈ range (nadd g), cmu g k * L (d k) ^ 2 =
      2 * L (vs (nb g) y h) - I 0 (vs (nb g) y b) (vs (nb g) y h) - 2 * (L r - I 0 r (vs (nb g) y b)) - w0 * I 1 r r
      - ∑ k ∈ range (nadd g), cmu g k * (L (d k) - I 0 (d k) (vs (nb g) y b)) ^ 2 := by
  obtain ⟨f1, f2⟩ := (fact% H 14) g g4
  --> f1 : cnt 1 g ≤ nb g;  f2 : ∀ k < ncol g, cidx g k < nb g
  have na {j} (m : j ∈ range (nadd g)) : j < ncol g := by rw [mem_range] at m; rw [ncol]; /-> m : j < nadd g  ⊢ j < nadd g + cnt 2 g -/ omega
  have dl w l v : I w (d l) v = cone g l * I w (b (cidx g l)) v + ∑ i ∈ range (cnt 1 g), crest g l i * I w (b i) v := by simp [hd, vs_l]
  have eD {k l} (x : k < ncol g) (y : l < ncol g) : DS g k l = I 0 (d l) (vs (nb g) (YY g k) b) := by rw [dl, DS, if_pos ⟨x, y⟩]; /-> ⊢ cone g l * SY g k (cidx g l) + ∑ i ∈ range (cnt 1 g), crest g l i * SY1 g k i = cone g l * ((I 0) (b (cidx g l))) (vs (nb g) (YY g k) b) + ∑ i ∈ range (cnt 1 g), crest g l i * ((I 0) (b i)) (vs (nb g) (YY g k) b) -/ simp only [SY1, SY, hS, vs_r]
  have eH k {i} (x : i < nb g) : HY g k i = I 1 (b i) (vs (nb g) (YY g k) h) := by
    rw [vs_r]; /-> ⊢ HY g k i = ∑ k_1 ∈ range (nb g), YY g k k_1 * ((I 1) (b i)) (h k_1) -/ exact sum_congr rfl fun j m => by rw [hH 1 one_lt_two i x j (mem_range.1 m)]
  have eC l k : CS g l k = I 1 (d l) (d k) := by rw [dl]; /-> ⊢ CS g l k = cone g l * ((I 1) (b (cidx g l))) (d k) + ∑ i ∈ range (cnt 1 g), crest g l i * ((I 1) (b i)) (d k) -/ simp [CS, SD1, SD, hS, hd, vs_r]
  have eW {k l} (x : k < ncol g) (y : l < ncol g) : RW g k l =
      w0 * (2 * I 1 (d l) (vs (nb g) (YY g k) h) + I 1 (d l) (vs (nadd g) (RM g k) d - d k)) - I 0 (d l) (vs (nb g) (YY g k) b) := by
    rw [RW, if_pos ⟨x, y⟩, eD x y, dl 1 l (vs _ _ h), eH k (f2 l y), map_sub, vs_r _ _ _ d, mul_comm w0]; simp only [eC, HY1]
    rw [sum_congr rfl fun i m => congr_arg (crest g l i * ·) (eH k ((mem_range.1 m).trans_le f1))]
  let y i := ∑ k ∈ range (ncol g), a k * YY g k i
  obtain ⟨m, hm⟩ : ∃ m, vs (ncol g) a (fun k => vs (nadd g) (RM g k) d - d k) = m := ⟨_, rfl⟩
  have Q : qf (ncol g) (green g) a = w0 * I 1 (vs (nb g) y h) (vs (nb g) y h) - I 0 (vs (nb g) y b) (vs (nb g) y h)
      + (w0 * (2 * I 1 m (vs (nb g) y h) + I 1 m m) - I 0 m (vs (nb g) y b)) + I 0 (vs (ncol g) a d) (vs (nb g) y b) := by
    unfold green; rw [qf_add, qf_add]; refine congr_arg₂ _ (congr_arg₂ _ ?_ ?_) ?_
    --> ⊢ qf (ncol g) (fun k l => ∑ i ∈ range (nb g), YY g k i * H2Y g l i) a = …
    · rw [← qf_vs, ← qf_vs, ← qf_cm, ← qf_sub, ← qf_fold _ _ _ _ (fun i j => H2 g (tri i + j)) _ fun i x j y => by rw [h2 i x j y, sym 1 (h j)]; /-> i : ℕ;  x : i < nb g;  j : ℕ;  y : j ≤ i  ⊢ (if i = j then 0.5 else 1) * (2 * w0 * ((I 1) (h i)) (h j) - ((I 0) (b i)) (h j) - ((I 0) (b j)) (h i)) = (if i = j then 0.5 else 1) * (w0 * ((I 1) (h i)) (h j) - ((I 0) (b i)) (h j) + (w0 * ((I 1) (h i)) (h j) - ((I 0) (b j)) (h i))) -/ ring]
      --> ⊢ … = qf (ncol g) (fun k l => ∑ i ∈ range (nb g), YY g k i * ∑ j ∈ range (i + 1), H2 g (tri i + j) * YY g l j) a
      exact qf_congr (fun k _ l x => sum_congr rfl fun i y => by rw [H2Y, if_pos ⟨x, mem_range.1 y⟩]) fun _ _ => rfl
    --> ⊢ qf (ncol g) (fun k l => ∑ j ∈ range (nadd g), RM g k j * RW g l j - RW g l k) a = … - ((I 0) m) (vs (nb g) y b)
    · simp only [y, ← vs_vs, ← hm, ← qf_vs, ← qf_cm, ← qf_add, ← qf_sub]; refine qf_congr (fun k x l y => ?_) fun _ _ => rfl
      --> k : ℕ;  x : k < ncol g;  l : ℕ;  y : l < ncol g
      --> ⊢ … = w0 * (2 * ((I 1) (vs (nadd g) (RM g k) d - d k)) (vs (nb g) (YY g l) h) + ((I 1) (vs (nadd g) (RM g k) d - d k)) (vs (nadd g) (RM g l) d - d l)) - ((I 0) (vs (nadd g) (RM g k) d - d k)) (vs (nb g) (YY g l) b)
      rw [sum_congr rfl fun j m => congr_arg (RM g k j * ·) (eW y (na m)), eW y x]
      --> ⊢ ∑ j ∈ range (nadd g), RM g k j * (w0 * (2 * ((I 1) (d j)) (vs (nb g) (YY g l) h) + ((I 1) (d j)) (vs (nadd g) (RM g l) d - d l)) - ((I 0) (d j)) (vs (nb g) (YY g l) b)) - (w0 * (2 * ((I 1) (d k)) (vs (nb g) (YY g l) h) + ((I 1) (d k)) (vs (nadd g) (RM g l) d - d l)) - ((I 0) (d k)) (vs (nb g) (YY g l) b)) = …
      generalize vs (nb g) (YY g l) h = A; generalize vs (nadd g) (RM g l) d - d l = B; generalize vs (nb g) (YY g l) b = C
      --> A B C : V
      --> ⊢ ∑ j ∈ range (nadd g), RM g k j * (w0 * (2 * ((I 1) (d j)) A + ((I 1) (d j)) B) - ((I 0) (d j)) C) - (w0 * (2 * ((I 1) (d k)) A + ((I 1) (d k)) B) - ((I 0) (d k)) C) = w0 * (2 * … A + … B) - … C
      simp only [map_sub, LinearMap.sub_apply, vs_l, mul_sub, mul_add, sum_sub_distrib, sum_add_distrib, mul_left_comm (RM _ _ _), ← mul_sum]; ring
    --> ⊢ qf (ncol g) (fun k l => DS g l k) a = ((I 0) (vs (ncol g) a d)) (vs (nb g) y b)
    · simp only [y, ← vs_vs, ← qf_vs]; /-> ⊢ qf (ncol g) (fun k l => DS g l k) a = qf (ncol g) (fun k l => ((I 0) (d k)) (vs (nb g) (YY g l) b)) a -/ exact qf_congr (fun k x l y => eD y x) fun _ _ => rfl
  have M : m = vs (nadd g) (fun j => cmu g j * I 0 (d j) (vs (nb g) y b)) d - vs (ncol g) a d := by
    trans vs (ncol g) a (fun k => vs (nadd g) (RM g k) d) - vs (ncol g) a d
    --> ⊢ m = (vs (ncol g) a fun k => vs (nadd g) (RM g k) d) - vs (ncol g) a d
    · simp only [← hm, vs, smul_sub, sum_sub_distrib]
    --> ⊢ (vs (ncol g) a fun k => vs (nadd g) (RM g k) d) - vs (ncol g) a d = …
    rw [vs_vs]; congr 1; refine sum_congr rfl fun j m => congr_arg (· • d j) ?_
    --> hm : (vs (ncol g) a fun k => vs (nadd g) (RM g k) d - d k) = m✝
    --> Q : qf (ncol g) (green g) a = … + (w0 * (2 * ((I 1) m✝) (vs (nb g) y h) + ((I 1) m✝) m✝) - ((I 0) m✝) (vs (nb g) y b)) + …
    --> j : ℕ;  m : j ∈ range (nadd g)
    --> ⊢ (fun i => ∑ k ∈ range (ncol g), a k * RM g k i) j = (fun j => cmu g j * ((I 0) (d j)) (vs (nb g) y b)) j
    simp only [y, ← vs_vs]; rw [vs_r, mul_sum]; /-> ⊢ ∑ k ∈ range (ncol g), a k * RM g k j = ∑ i ∈ range (ncol g), cmu g j * (a i * ((I 0) (d j)) (vs (nb g) (YY g i) b)) -/ exact sum_congr rfl fun k x => by rw [RM, eD (mem_range.1 x) (na m)]; /-> k : ℕ;  x : k ∈ range (ncol g)  ⊢ a k * (cmu g j * ((I 0) (d j)) (vs (nb g) (YY g k) b)) = cmu g j * (a k * ((I 0) (d j)) (vs (nb g) (YY g k) b)) -/ ring
  refine ⟨y, vs (nb g) y h + m, fun L => ?_⟩
  --> L : V →ₗ[ℝ] ℝ
  --> ⊢ … = … - 2 * (L (vs (nb g) y h + m) - ((I 0) (vs (nb g) y h + m)) (vs (nb g) y b)) - w0 * ((I 1) (vs (nb g) y h + m)) (vs (nb g) y h + m) - …
  generalize vs (nb g) y b = φ at *; generalize vs (nb g) y h = ψ at *
  --> φ : V;  M : m = vs (nadd g) (fun j => cmu g j * ((I 0) (d j)) φ) d - vs (ncol g) a d;  ψ : V
  --> Q : qf (ncol g) (green g) a = w0 * ((I 1) ψ) ψ - ((I 0) φ) ψ + (w0 * (2 * ((I 1) m) ψ + ((I 1) m) m) - ((I 0) m) φ) + ((I 0) (vs (ncol g) a d)) φ
  --> ⊢ … = 2 * L ψ - ((I 0) φ) ψ - 2 * (L (ψ + m) - ((I 0) (ψ + m)) φ) - w0 * ((I 1) (ψ + m)) (ψ + m) - ∑ k ∈ range (nadd g), cmu g k * (L (d k) - ((I 0) (d k)) φ) ^ 2
  have e : ∑ k ∈ range (nadd g), cmu g k * (L (d k) - I 0 (d k) φ) ^ 2 =
      ∑ k ∈ range (nadd g), cmu g k * L (d k) ^ 2 - 2 * L (m + vs (ncol g) a d) + I 0 (m + vs (ncol g) a d) φ := by
    rw [M, sub_add_cancel, vs_r, vs_l, mul_sum, ← sum_sub_distrib, ← sum_add_distrib]; congr! 1; /-> a✝ : x✝ ∈ range (nadd g)  ⊢ cmu g x✝ * (L (d x✝) - ((I 0) (d x✝)) φ) ^ 2 = cmu g x✝ * L (d x✝) ^ 2 - 2 * (cmu g x✝ * ((I 0) (d x✝)) φ * L (d x✝)) + cmu g x✝ * ((I 0) (d x✝)) φ * ((I 0) (d x✝)) φ -/ ring
  rw [Q, e, ← vs_r]; simp only [map_add, LinearMap.add_apply, sym _ ψ m, sym _ ψ φ]; /-> ⊢ 2 * L (vs (ncol g) a d) - (w0 * ((I 1) ψ) ψ - ((I 0) φ) ψ + (w0 * (2 * ((I 1) m) ψ + ((I 1) m) m) - ((I 0) m) φ) + ((I 0) (vs (ncol g) a d)) φ) - … = 2 * L ψ - ((I 0) φ) ψ - 2 * (L ψ + L m - (((I 0) φ) ψ + ((I 0) m) φ)) - w0 * (((I 1) ψ) ψ + ((I 1) m) ψ + (((I 1) m) ψ + ((I 1) m) m)) - (∑ k ∈ range (nadd g), cmu g k * L (d k) ^ 2 - 2 * (L m + L (vs (ncol g) a d)) + (((I 0) m) φ + ((I 0) (vs (ncol g) a d)) φ)) -/ ring
end

def Of (p : ℕ) : R3 → ℝ := lc (cnt 1 (irr 0 p)) (orb p) (Bf (irr 0 p) · 3)
def Jf (J : ℕ) : R3 → ℝ := Bf (irr 2 J) (gemf J) 3
def Ef (J : ℕ) : R3 → ℝ := lc (cnt 1 (irr 2 J)) (EC J) (Bf (irr 2 J) · 3)
def Tf (s : ℝ) (J : ℕ) (x : R3) : ℝ := Jf J x + s * Ef J x
lemma Of_l2 (H : Facts) (p) : L2 (Of p) := L2.lc _ _ fun _ => Bf_l2 H ..
lemma Ef_l2 (H : Facts) (p) : L2 (Ef p) := L2.lc _ _ fun _ => Bf_l2 H ..
lemma Jf_l2 (H : Facts) (p) : L2 (Jf p) := Bf_l2 H ..
lemma Tf_l2 (H : Facts) (s p) : L2 (Tf s p) := (Jf_l2 H p).add ((Ef_l2 H p).cm s)

lemma target_eq (g) (x e : ℕ → ℝ) : ∃ a : ℕ → ℝ, 2 * ∑ k ∈ range (ncol g), a k * x k - qf (ncol g) (target g) a - ∑ k ∈ range (nadd g), cmu g k * x k ^ 2 =
    qf (cnt 0 g) (hblock g) (fun i => x (cnt 3 g + i)) + (2 * ∑ j ∈ range (cnt 2 g), e j * x (nadd g + j) - qf (cnt 2 g) (fun i j => BB (off 2 g + i) (off 2 g + j)) e) := by
  obtain ⟨c, hc⟩ : ∃ c : ℕ → ℝ, ∀ k, ∑ j ∈ range (cnt 0 g), x (cnt 3 g + j) * hraw g k j = c k := ⟨_, fun _ => rfl⟩
  have h : qf (cnt 0 g) (hblock g) (fun i => x (cnt 3 g + i)) = 2 * ∑ k ∈ range (cnt 0 g), c k * x (cnt 3 g + k) - qf (cnt 0 g) (hinv g) c - ∑ k ∈ range (cnt 0 g), MU * x (cnt 3 g + k) ^ 2 := by
    unfold hblock; rw [qf_sub, qf_sub, qf_cm]; refine congr_arg₂ _ (congr_arg₂ _ (congr_arg _ ?_) ?_) ?_
    --> ⊢ (qf (cnt 0 g) (hraw g) fun i => x (cnt 3 g + i)) = ∑ k ∈ range (cnt 0 g), c k * x (cnt 3 g + k)
    · simp only [qf, ← hc, sum_mul]; congr! 2; /-> a✝¹ : x✝¹ ∈ range (cnt 0 g);  a✝ : x✝ ∈ range (cnt 0 g)  ⊢ x (cnt 3 g + x✝¹) * hraw g x✝¹ x✝ * x (cnt 3 g + x✝) = x (cnt 3 g + x✝) * hraw g x✝¹ x✝ * x (cnt 3 g + x✝¹) -/ ring
    --> ⊢ (qf (cnt 0 g) (fun i j => ∑ k ∈ range (cnt 0 g), ∑ l ∈ range (cnt 0 g), hraw g k i * hinv g k l * hraw g l j) fun i => x (cnt 3 g + i)) = qf (cnt 0 g) (hinv g) c
    · simp only [qf_sum, bil_sum, ← mul_assoc, ← sum_mul, hc]; /-> ⊢ ∑ x ∈ range (cnt 0 g), ∑ x_1 ∈ range (cnt 0 g), c x * hinv g x x_1 * c x_1 = qf (cnt 0 g) (hinv g) c -/ rfl
    --> ⊢ (qf (cnt 0 g) (fun i j => if i = j then MU else 0) fun i => x (cnt 3 g + i)) = …
    · exact sum_congr rfl fun k m => by simp [mem_range.1 m]; /-> k : ℕ;  m : k ∈ range (cnt 0 g)  ⊢ x (cnt 3 g + k) * MU * x (cnt 3 g + k) = MU * x (cnt 3 g + k) ^ 2 -/ ring
  refine ⟨fun k => if k < cnt 3 g then cmu g k * x k else if k < nadd g then c (k - cnt 3 g) else e (k - nadd g), ?_⟩
  --> ⊢ (2 * ∑ k ∈ range (ncol g), (fun k => if k < cnt 3 g then cmu g k * x k else if k < nadd g then c (k - cnt 3 g) else e (k - nadd g)) k * x k - qf (ncol g) (target g) fun k => if k < cnt 3 g then cmu g k * x k else if k < nadd g then c (k - cnt 3 g) else e (k - nadd g)) - … = …
  have a (i : Fin (cnt 3 g)) j : (i : ℕ) ≠ cnt 3 g + j ∧ cnt 3 g + j ≠ i := by omega
  have b (m y : ℝ) : m * y * m⁻¹ * (m * y) = m * y ^ 2 := by by_cases e : m = 0; simp [e]; /-> e : ¬m = 0 -/ field_simp
  have d (m y : ℝ) : m * y * y = m * y ^ 2 := by ring
  rw [h]; simp only [qf, ncol, nadd, sum_range_add]; simp only [sum_range]
  simp [target, nadd, add_assoc, a, Fin.val_inj, b, d, Nat.add_sub_add_left, show ∀ k, cmu g (cnt 3 g + k) = MU by simp [cmu], fun i : Fin (cnt 0 g) => i.2.not_ge]; ring

theorem one_electron (H : Facts) {u} {w : Fin 3 → R3 → ℝ} (hu : ∀ d, H1 d u (w d)) (e : ℕ → ℝ) :
    qf n heff (fun p => ip (Of p) u) + (2 * ∑ J ∈ range nJ, e J * ip (Tf (-1) J) u - qf nJ BB e) ≤ ∫ x, qd u w x := by
  let b g i : Vg g := ⟨Bf g i 3, fun w => Bf_wl2 H .., Bf_sy H _ _ _⟩
  let h g i : Vg g := ⟨hB g i, fun w => hB_wl2 H .., hB_sy H _ _⟩
  have val {g} N y (f : ℕ → Vg g) : (vs N y f).1 = lc N y fun i => (f i).1 := by ext; /-> x✝ : R3  ⊢ ↑(vs N y f) x✝ = lc N y (fun i => ↑(f i)) x✝ -/ simp [vs, lc]
  obtain ⟨d, hd⟩ : ∃ d : ∀ g, ℕ → Vg g, ∀ g k, d g k = cone g k • b g (cidx g k) + vs (cnt 1 g) (crest g k) (b g) := ⟨_, fun _ _ => rfl⟩
  have lu := (hu 0).l
  --> lu : L2 u
  have key g : ∃ φ ψ r : Vg g, Hm φ.1 ψ.1 ∧ (g < 4 → qf (cnt 0 g) (fun i j => heff (off 0 g + i) (off 0 g + j)) (fun i => ip (Of (off 0 g + i)) u) +
      (2 * ∑ j ∈ range (cnt 2 g), e (off 2 g + j) * ip (Tf (-1) (off 2 g + j)) u - qf (cnt 2 g) (fun i j => BB (off 2 g + i) (off 2 g + j)) fun j => e (off 2 g + j)) ≤
      2 * ip ψ.1 u - ip φ.1 ψ.1 - 2 * (ip r.1 u - ip r.1 φ.1) - w0 * ip (wt 1 r.1) (wt 1 r.1) - ∑ k ∈ range (cnt 3 g), FW (off 3 g + k) * (ip (Df (off 3 g + k)) u - ip (Df (off 3 g + k)) φ.1) ^ 2) := by
    have hm y : Hm (vs (nb g) y (b g)).1 (vs (nb g) y (h g)).1 := by rw [val, val]; /-> ⊢ Hm (lc (nb g) y fun i => ↑(b g i)) (lc (nb g) y fun i => ↑(h g i)) -/ exact Hm.sum _ fun i => (Bf_hm H g i).cm _
    by_cases g4 : g < 4; swap; /-> g4 : ¬g < 4 -/ exact ⟨_, _, 0, hm 0, fun h => (g4 h).elim⟩
    --> g4 : g < 4
    obtain ⟨a, ha⟩ := target_eq g (fun k => ip (d g k).1 u) fun j => e (off 2 g + j)
    --> a : ℕ → ℝ
    --> ha : 2 * ∑ k ∈ range (ncol g), a k * ip (↑(d g k)) u - qf (ncol g) (target g) a - ∑ k ∈ range (nadd g), cmu g k * ip (↑(d g k)) u ^ 2 = (qf (cnt 0 g) (hblock g) fun i => ip (↑(d g (cnt 3 g + i))) u) + (2 * ∑ j ∈ range (cnt 2 g), e (off 2 g + j) * ip (↑(d g (nadd g + j))) u - qf (cnt 2 g) (fun i j => BB (off 2 g + i) (off 2 g + j)) fun j => e (off 2 g + j))
    obtain ⟨y, r, hr⟩ := green_eq H g4 (iw g) (fun _ _ _ => ip_comm ..) (b g) (h g) (d g) (hd g) (SS_eq H g) (fun _ x _ y _ z => HH_eq H x y z) (fun _ x _ y => H2_eq H x y) a
    --> y : ℕ → ℝ;  r : ↥(Vg g)
    --> hr : ∀ (L : ↥(Vg g) →ₗ[ℝ] ℝ), 2 * ∑ k ∈ range (ncol g), a k * L (d g k) - qf (ncol g) (green g) a - ∑ k ∈ range (nadd g), cmu g k * L (d g k) ^ 2 = 2 * L (vs (nb g) y (h g)) - ((iw g 0) (vs (nb g) y (b g))) (vs (nb g) y (h g)) - 2 * (L r - ((iw g 0) r) (vs (nb g) y (b g))) - w0 * ((iw g 1) r) r - ∑ k ∈ range (nadd g), cmu g k * (L (d g k) - ((iw g 0) (d g k)) (vs (nb g) y (b g))) ^ 2
    refine ⟨_, _, r, hm y, fun _ => ?_⟩
    --> ⊢ … ≤ 2 * ip (↑(vs (nb g) y (h g))) u - ip ↑(vs (nb g) y (b g)) ↑(vs (nb g) y (h g)) - 2 * (ip (↑r) u - ip ↑r ↑(vs (nb g) y (b g))) - w0 * ip (wt 1 ↑r) (wt 1 ↑r) - ∑ k ∈ range (cnt 3 g), FW (off 3 g + k) * (ip (Df (off 3 g + k)) u - ip (Df (off 3 g + k)) ↑(vs (nb g) y (b g))) ^ 2
    replace hr := hr (ev 0 lu); simp only [ev, show ∀ w a b, iw g w a b = ip (wt w a.1) (wt w b.1) from fun _ _ _ => rfl, LinearMap.coe_mk, AddHom.coe_mk, wt_zero] at hr
    --> hr : 2 * ∑ x ∈ range (ncol g), a x * ip (↑(d g x)) u - qf (ncol g) (green g) a - ∑ x ∈ range (nadd g), cmu g x * ip (↑(d g x)) u ^ 2 = 2 * ip (↑(vs (nb g) y (h g))) u - ip ↑(vs (nb g) y (b g)) ↑(vs (nb g) y (h g)) - 2 * (ip (↑r) u - ip ↑r ↑(vs (nb g) y (b g))) - w0 * ip (wt 1 ↑r) (wt 1 ↑r) - ∑ x ∈ range (nadd g), cmu g x * (ip (↑(d g x)) u - ip ↑(d g x) ↑(vs (nb g) y (b g))) ^ 2
    have P : 0 ≤ qf _ _ a := (fact% H 15) g g4 a
    --> P : 0 ≤ qf (ncol g) (fun k l => target g k l - green g k l) a
    rw [qf_sub] at P; generalize vs (nb g) y (b g) = φ at *
    --> P : 0 ≤ qf (ncol g) (target g) a - qf (ncol g) (green g) a;  φ : ↥(Vg g)
    --> hr : … = 2 * ip (↑(vs (nb g) y (h g))) u - ip ↑φ ↑(vs (nb g) y (h g)) - 2 * (ip (↑r) u - ip ↑r ↑φ) - w0 * ip (wt 1 ↑r) (wt 1 ↑r) - ∑ x ∈ range (nadd g), cmu g x * (ip (↑(d g x)) u - ip ↑(d g x) ↑φ) ^ 2
    --> ⊢ … ≤ 2 * ip (↑(vs (nb g) y (h g))) u - ip ↑φ ↑(vs (nb g) y (h g)) - 2 * (ip (↑r) u - ip ↑r ↑φ) - w0 * ip (wt 1 ↑r) (wt 1 ↑r) - ∑ k ∈ range (cnt 3 g), FW (off 3 g + k) * (ip (Df (off 3 g + k)) u - ip (Df (off 3 g + k)) ↑φ) ^ 2
    have F : ∑ k ∈ range (cnt 3 g), FW (off 3 g + k) * (ip (Df (off 3 g + k)) u - ip (Df (off 3 g + k)) φ.1) ^ 2 ≤ ∑ k ∈ range (nadd g), cmu g k * (ip (d g k).1 u - ip (d g k).1 φ.1) ^ 2 := by
      rw [nadd, sum_range_add]; refine le_add_of_le_of_nonneg (sum_le_sum fun k m => ?_) (sum_nonneg fun k _ => mul_nonneg (by simp [cmu, (f_pos H).2.2.1]) (sq_nonneg _))
      --> k : ℕ;  m : k ∈ range (cnt 3 g)
      --> ⊢ FW (off 3 g + k) * (ip (Df (off 3 g + k)) u - ip (Df (off 3 g + k)) ↑φ) ^ 2 ≤ cmu g k * (ip (↑(d g k)) u - ip ↑(d g k) ↑φ) ^ 2
      rw [mem_range] at m; /-> m : k < cnt 3 g -/ rw [cmu, if_pos m, show (d g k).1 = Df (off 3 g + k) by ext; /-> x✝ : R3  ⊢ ↑(d g k) x✝ = Df (off 3 g + k) x✝ -/ simp [hd, val, lc, cone, cidx, crest, m, m.not_ge, Df, irr_off g4 m, b]]
    rw [qf_congr (M := hblock g) (M' := fun i j => heff (off 0 g + i) (off 0 g + j)) (x' := fun i => ip (Of (off 0 g + i)) u) (fun i x j y => by simp [heff, irr_off g4 x, irr_off g4 y])
      fun i x => congr_arg (ip · u) (by ext; /-> i : ℕ;  x : i < cnt 0 g;  x✝ : R3  ⊢ ↑(d g (cnt 3 g + i)) x✝ = Of (off 0 g + i) x✝ -/ simp [hd, val, lc, cone, crest, nadd, x, Of, irr_off g4 x, b]),
      sum_congr (s₁ := range (cnt 2 g)) (g := fun j => e (off 2 g + j) * ip (Tf (-1) (off 2 g + j)) u) rfl fun j x => by
        --> ha : … = (qf (cnt 0 g) (fun i j => heff (off 0 g + i) (off 0 g + j)) fun i => ip (Of (off 0 g + i)) u) + …
        --> j : ℕ;  x : j ∈ range (cnt 2 g)
        --> ⊢ e (off 2 g + j) * ip (↑(d g (nadd g + j))) u = e (off 2 g + j) * ip (Tf (-1) (off 2 g + j)) u
        rw [mem_range] at x; congr 2; ext
        --> x : j < cnt 2 g;  x✝ : R3  ⊢ ↑(d g (nadd g + j)) x✝ = Tf (-1) (off 2 g + j) x✝
        simp [hd, val, lc, cone, crest, cidx, ncol, x, Tf, Jf, Ef, irr_off g4 x, b, show ¬nadd g + j < cnt 3 g by rw [nadd]; omega]] at ha
    --> ha : … = (qf (cnt 0 g) (fun i j => heff (off 0 g + i) (off 0 g + j)) fun i => ip (Of (off 0 g + i)) u) + (2 * ∑ j ∈ range (cnt 2 g), e (off 2 g + j) * ip (Tf (-1) (off 2 g + j)) u - …)
    linarith
  choose φ ψ r hm key using key
  --> φ ψ r : (g : ℕ) → ↥(Vg g);  hm : ∀ (g : ℕ), Hm ↑(φ g) ↑(ψ g)
  --> key : ∀ g < 4, … ≤ 2 * ip (↑(ψ g)) u - ip ↑(φ g) ↑(ψ g) - 2 * (ip (↑(r g)) u - ip ↑(r g) ↑(φ g)) - w0 * ip (wt 1 ↑(r g)) (wt 1 ↑(r g)) - ∑ k ∈ range (cnt 3 g), FW (off 3 g + k) * (ip (Df (off 3 g + k)) u - ip (Df (off 3 g + k)) ↑(φ g)) ^ 2
  have ws w (f : ∀ g, Vg g) : wt w (fun x => ∑ g ∈ range 4, (f g).1 x) = fun x => ∑ g ∈ range 4, wt w (f g).1 x := funext fun x => mul_sum ..
  have ls w (f : ∀ g, Vg g) : L2 (wt w fun x => ∑ g ∈ range 4, (f g).1 x) := ws w f ▸ L2.sum _ fun g => (f g).2.1 w
  have o1 w (f : ∀ g, Vg g) {g} (m : g ∈ range 4) (k : Vg g) : ip (wt w k.1) (wt w fun x => ∑ g ∈ range 4, (f g).1 x) = ip (wt w k.1) (wt w (f g).1) := by
    rw [ws, ip_sum' _ (fun g => (f g).2.1 w) (k.2.1 w)]; /-> ⊢ ∑ i ∈ range 4, ip (wt w ↑k) (wt w ↑(f i)) = ip (wt w ↑k) (wt w ↑(f g)) -/ exact sum_eq_single_of_mem g m fun j x ne => k.2.2.orth (f j).2.2 (mem_range.1 m) (mem_range.1 x) ne.symm w
  have o2 w (k f : ∀ g, Vg g) : ip (wt w fun x => ∑ g ∈ range 4, (k g).1 x) (wt w fun x => ∑ g ∈ range 4, (f g).1 x) = ∑ g ∈ range 4, ip (wt w (k g).1) (wt w (f g).1) := by
    rw [ws w k, ip_sum _ (fun g => (k g).2.1 w) (ls w f)]; /-> ⊢ ∑ i ∈ range 4, ip (wt w ↑(k i)) … = … -/ exact sum_congr rfl fun g m => o1 w f m _
  have o0 := o2 0; simp only [wt_zero] at o0
  --> o0 : ∀ (k f : (g : ℕ) → ↥(Vg g)), (ip (fun x => ∑ g ∈ range 4, ↑(k g) x) fun x => ∑ g ∈ range 4, ↑(f g) x) = ∑ x ∈ range 4, ip ↑(k x) ↑(f x)
  have L := lehmann H hu (Hm.sum (range 4) hm) (by simpa using ls 0 ψ) (by simpa using ls 0 r) (ls 1 r)
  simp only [o2, o0, fun f : ∀ g, Vg g => ip_sum (range 4) (fun g => vl2 (f g)) lu] at L
  --> L : 2 * ∑ i ∈ range 4, ip (↑(ψ i)) u - ∑ x ∈ range 4, ip ↑(φ x) ↑(ψ x) - 2 * (∑ i ∈ range 4, ip (↑(r i)) u - ∑ x ∈ range 4, ip ↑(r x) ↑(φ x)) - w0 * ∑ g ∈ range 4, ip (wt 1 ↑(r g)) (wt 1 ↑(r g)) - ∑ K ∈ range (off 3 4), FW K * (ip (Df K) u - ip (Df K) fun x => ∑ i ∈ range 4, ↑(φ i) x) ^ 2 ≤ ∫ (x : R3), qd u w x
  refine le_trans ?_ L
  --> ⊢ … ≤ 2 * ∑ i ∈ range 4, ip (↑(ψ i)) u - ∑ x ∈ range 4, ip ↑(φ x) ↑(ψ x) - 2 * (∑ i ∈ range 4, ip (↑(r i)) u - ∑ x ∈ range 4, ip ↑(r x) ↑(φ x)) - w0 * ∑ g ∈ range 4, ip (wt 1 ↑(r g)) (wt 1 ↑(r g)) - ∑ K ∈ range (off 3 4), FW K * (ip (Df K) u - ip (Df K) fun x => ∑ i ∈ range 4, ↑(φ i) x) ^ 2
  rw [n, nJ, qf_off 0 heff _ fun _ _ h => if_neg h, qf_off 2 BB _ fun _ _ h => if_neg h, sum_off, sum_off]
  simp only [mul_sum (range 4), ← sum_sub_distrib (s := range 4), ← sum_add_distrib (s := range 4)]
  refine sum_le_sum fun g m => (key g (mem_range.1 m)).trans (le_of_eq (congr_arg _ (sum_congr rfl fun k x => ?_)))
  --> g : ℕ;  m : g ∈ range 4;  k : ℕ;  x : k ∈ range (cnt 3 g)
  --> ⊢ FW (off 3 g + k) * (ip (Df (off 3 g + k)) u - ip (Df (off 3 g + k)) ↑(φ g)) ^ 2 = FW (off 3 g + k) * (ip (Df (off 3 g + k)) u - ip (Df (off 3 g + k)) fun x => ∑ i ∈ range 4, ↑(φ i) x) ^ 2
  have := o1 0 φ m (b g (dual (off 3 g + k))); simp only [wt_zero, b] at this
  --> this : (ip (Bf g (dual (off 3 g + k)) 3) fun x => ∑ g ∈ range 4, ↑(φ g) x) = ip (Bf g (dual (off 3 g + k)) 3) ↑(φ g)
  simp only [Df, irr_off (mem_range.1 m) (mem_range.1 x), this]

lemma Sy.lc {g} {F : ℕ → R3 → ℝ} (N c) (h : ∀ i, Sy g (F i)) : Sy g (lc N c F) := fun d hd x => by simp only [LB.lc, h _ d hd, mul_sum, mul_left_comm]
lemma Of_sy (H : Facts) (p) : Sy (irr 0 p) (Of p) := Sy.lc _ _ fun _ => Bf_sy H _ _ _
lemma SS0 (H : Facts) (g i j) : SS g 0 i j = ip (Bf g i 3) (Bf g j 3) := by simpa using SS_eq H g 0 i j
lemma orbitals_gram (H : Facts) (y) : 0 ≤ qf n (fun p q => dl p q - ip (Of p) (Of q)) y := by
  refine le_of_le_of_eq ((fact% H 16) y) (qf_congr (fun p _ q _ => congr_arg₂ _ rfl ?_) fun _ _ => rfl); split_ifs with e
  --> p : ℕ;  x✝¹ : p < n;  q : ℕ;  x✝ : q < n;  e : irr 0 p = irr 0 q
  --> ⊢ ∑ i ∈ range (cnt 1 (irr 0 p)), orb p i * ∑ j ∈ range (cnt 1 (irr 0 p)), orb q j * SS (irr 0 p) 0 i j = ip (Of p) (Of q)
  · rw [Of, ip_lc _ _ (fun _ => Bf_l2 H ..) (Of_l2 H q)]; /-> ⊢ … = ∑ i ∈ range (cnt 1 (irr 0 p)), orb p i * ip (Bf (irr 0 p) i 3) (Of q) -/ simp only [Of, ip_lc' _ _ (fun _ => Bf_l2 H ..) (Bf_l2 H ..), SS0 H, e]
  --> p : ℕ;  x✝¹ : p < n;  q : ℕ;  x✝ : q < n;  e : ¬irr 0 p = irr 0 q  ⊢ 0 = ip (Of p) (Of q)
  · simpa using ((Of_sy H p).orth (Of_sy H q) (irr_lt ..) (irr_lt ..) e 0).symm
lemma SP_eq (H : Facts) (J K) : ip (Tf 1 J) (Tf 1 K) = SP J K := by
  have a J {f} (l : L2 f) : ip (Tf 1 J) f = ip (Jf J) f + ∑ i ∈ range (cnt 1 (irr 2 J)), EC J i * ip (Bf (irr 2 J) i 3) f := by
    unfold Tf; /-> ⊢ ip (fun x => Jf J x + 1 * Ef J x) f = … -/ rw [ip_add (Jf_l2 H J) ((Ef_l2 H J).cm 1) l, ip_cm, one_mul, Ef, ip_lc _ _ (fun _ => Bf_l2 H ..) l]
  have b i : SP1 K i = ip (Bf (irr 2 K) i 3) (Tf 1 K) := by simp only [SP1, SS0 H, ip_comm (Bf _ i 3), a K (Bf_l2 H ..), Jf]
  have s J : Sy (irr 2 J) (Tf 1 J) := fun d h x => by simp only [Tf, Jf, Ef, Bf_sy H _ _ _ d h, Sy.lc _ _ (fun _ => Bf_sy H _ _ _) d h]; /-> d : ℕ;  h : d < 2;  x : R3  ⊢ chi d (irr 2 J) * Bf (irr 2 J) (gemf J) 3 x + 1 * (chi d (irr 2 J) * lc (cnt 1 (irr 2 J)) (EC J) (fun x => Bf (irr 2 J) x 3) x) = chi d (irr 2 J) * (Bf (irr 2 J) (gemf J) 3 x + 1 * lc (cnt 1 (irr 2 J)) (EC J) (fun x => Bf (irr 2 J) x 3) x) -/ ring
  rw [SP]; split_ifs with e
  --> e : irr 2 J = irr 2 K
  --> ⊢ ip (Tf 1 J) (Tf 1 K) = SP1 K (gemf J) + ∑ i ∈ range (cnt 1 (irr 2 J)), EC J i * SP1 K i
  · simp only [a J (Tf_l2 H 1 K), b, Jf, e]
  --> e : ¬irr 2 J = irr 2 K  ⊢ ip (Tf 1 J) (Tf 1 K) = 0
  · simpa using (s J).orth (s K) (irr_lt ..) (irr_lt ..) e 0
end

section
/-! ### The sum of squares -/
open Numerics

lemma gram_ker : Ker gram := by
  let F i m := if m < rlen i then rscale i * rraw (rstart i + m) else 0
  have e i j M (h : rlen i ≤ M) : gram i j = ∑ m ∈ range M, F i m * F j m := by
    rw [← sum_subset (range_mono ((min_le_left _ (rlen j)).trans h)) fun m _ h => by simp only [F, mem_range] at h ⊢; /-> m : ℕ;  x✝ : m ∈ range M;  h : ¬m < min (rlen i) (rlen j)  ⊢ ((if m < rlen i then rscale i * rraw (rstart i + m) else 0) * if m < rlen j then rscale j * rraw (rstart j + m) else 0) = 0 -/ split_ifs <;> first | omega | simp]
    --> ⊢ gram i j = ∑ x ∈ range (min (rlen i) (rlen j)), F i x * F j x
    simp only [gram]; split_ifs with z; simp only [z]; /-> z : min (rlen i) (rlen j) = 0  ⊢ 0 = ∑ x ∈ range 0, F i x * F j x -/ rfl
    --> z : ¬min (rlen i) (rlen j) = 0
    --> ⊢ rscale i * rscale j * ∑ m ∈ range (min (rlen i) (rlen j)), rraw (rstart i + m) * rraw (rstart j + m) = …
    rw [mul_sum]; refine sum_congr rfl fun m h => ?_; rw [mem_range, lt_min_iff] at h; simp only [F, h, if_true]; /-> m : ℕ;  h : m < rlen i ∧ m < rlen j  ⊢ rscale i * rscale j * (rraw (rstart i + m) * rraw (rstart j + m)) = rscale i * rraw (rstart i + m) * (rscale j * rraw (rstart j + m)) -/ ring
  refine ⟨fun i j => by simp only [e i j _ (le_max_left _ (rlen j)), e j i _ (le_max_right (rlen i) _), mul_comm], fun {κ} _ f v => ?_⟩
  --> κ : Type;  x✝ : Fintype κ;  f : κ → ℕ;  v : κ → ℝ
  --> ⊢ 0 ≤ ∑ x, ∑ y, v x * (fun x y => gram (f x) (f y)) x y * v y
  simp only [fun x y => e (f x) (f y) _ (le_sup (f := fun x => rlen (f x)) (mem_univ x)), mul_sum, sum_mul, sum_comm (γ := κ) (α := ℕ)]
  --> ⊢ 0 ≤ ∑ y ∈ range (univ.sup fun x => rlen (f x)), ∑ x, ∑ x_1, v x * (F (f x) y * F (f x_1) y) * v x_1
  exact sum_nonneg fun m _ => le_of_le_of_eq (mul_self_nonneg (∑ x, v x * F (f x) m)) (by rw [sum_mul_sum]; congr! 2; /-> m : ℕ;  x✝² : m ∈ range (univ.sup fun x => rlen (f x));  x✝¹ : κ;  a✝¹ : x✝¹ ∈ univ;  x✝ : κ;  a✝ : x✝ ∈ univ  ⊢ v x✝¹ * F (f x✝¹) m * (v x✝ * F (f x✝) m) = v x✝¹ * (F (f x✝¹) m * F (f x✝) m) * v x✝ -/ ring)

lemma xr_lt (a b) : xr a b < 4 := by unfold xr; omega
lemma xr_comm (a b) : xr a b = xr b a := by simp only [xr, add_comm]
lemma xr_swap : ∀ p q r s : Fin 4, xr p q = xr r s → xr q s = xr p r := by unfold xr; /-> ⊢ ∀ (p q r s : Fin 4), (↑p + ↑q) % 2 + 2 * ((↑p / 2 + ↑q / 2) % 2) = (↑r + ↑s) % 2 + 2 * ((↑r / 2 + ↑s / 2) % 2) → (↑q + ↑s) % 2 + 2 * ((↑q / 2 + ↑s / 2) % 2) = (↑p + ↑r) % 2 + 2 * ((↑p / 2 + ↑r / 2) % 2) -/ decide
abbrev cl (p q : ℕ) : ℕ := xr (irr 0 p) (irr 0 q)
def cm2 (p q r s : ℕ) : ℝ := if cl p q = cl r s then (c2 p q r s + c2 q p s r) / 2 else 0

lemma sum_of_squares (H : Facts) : CValid n c0 heff cm2 := by
  have V : Valid n c0 (fun a b => c1G a b + c1T a b + (5 * cA a b - cB a b - nu * Numerics.delta a b)) fun p q r s => (c2 p q r s + c2 q p s r) / 2 := by
    intro ι _ _ Ψ m S inj
    --> ι : Type;  Ψ : Fk (ι × Bool) 6;  m : Fin n → ι;  S : FState Ψ;  inj : Function.Injective m
    --> ⊢ 0 ≤ Lf Ψ m c0 (fun p q => … ↑p ↑q) fun p q r s => (fun p q r s => (c2 p q r s + c2 q p s r) / 2) ↑p ↑q ↑r ↑s
    have de (a b : Fin n) : Numerics.delta a b = dl a b := by simp only [Numerics.delta, dl, Fin.val_inj]
    have a := condG S inj gram_ker (fun p q => grow 0 p q) (fun p q => grow 1 p q) unit
    --> a : 0 ≤ Lf Ψ m (gram unit unit) (fun a b => 2 * gram (grow 0 ↑b ↑a) unit + ∑ k, (gram (grow 0 ↑k ↑a) (grow 0 ↑k ↑b) + 3 * gram (grow 1 ↑k ↑a) (grow 1 ↑k ↑b))) fun a b c d => gram (grow 0 ↑c ↑a) (grow 0 ↑b ↑d) - gram (grow 1 ↑c ↑a) (grow 1 ↑b ↑d) - 2 * gram (grow 1 ↑d ↑a) (grow 1 ↑b ↑c)
    have b := condT S inj gram_ker (fun p q r => trow p q r) (fun p => lrow 0 p) fun p => lrow 1 p
    have c := condO S inj gram_ker (S := fun a b => ZS a b) (fun y => by simpa [sum_range] using (fact% H 17) fun i => if h : i < n then y ⟨i, h⟩ else 0)
      (fun p => lrow 2 p) (fun p => lrow 3 p) (fun p => lrow 4 p) (x := nus) (y := nut) (ν := nu) (abs_nonneg _) (abs_nonneg _) (A := fun a b => cA a b) (B := fun a b => cB a b)
      (by simp only [nu, lg, sum_range]) (fun a b => by simp only [cA, lg, de]) fun a b => by simp only [cB, lg, de]
    --> c : 0 ≤ Lf Ψ m (6 * nu) (fun a b => 5 * cA ↑a ↑b - cB ↑a ↑b - nu * dl a b) fun a b c d => -(dl b d * cA ↑a ↑c + dl b c * cB ↑a ↑d)
    have t (a b c d : Fin n) : c2T a b c d (min n (max (min (reach a b) (reach c d)) (max (min (reach a c) (reach b d)) (min (reach a d) (reach b c))))) = c2T a b c d n := by
      rw [c2T, c2T, add_right_inj]; refine (sum_subset (range_mono (min_le_left _ _)) fun k x y => ?_)
      --> k : ℕ;  x : k ∈ range n
      --> y : k ∉ range (min n (max (min (reach ↑a ↑b) (reach ↑c ↑d)) (max (min (reach ↑a ↑c) (reach ↑b ↑d)) (min (reach ↑a ↑d) (reach ↑b ↑c)))))
      --> ⊢ gram (trow k ↑b ↑a) (trow k ↑d ↑c) + 2 * gram (trow (↑d) (↑b) k) (trow (↑a) (↑c) k) - gram (trow (↑c) k ↑b) (trow (↑a) k ↑d) - gram (trow (↑d) k ↑b) (trow (↑a) (↑c) k) - gram (trow (↑d) (↑b) k) (trow (↑a) k ↑c) = 0
      have f (a b : Fin n) (h : reach a b ≤ k ∨ reach b a ≤ k) := ((fact% H 19) a a.2 b b.2 k (mem_range.1 x)).resolve_left (by omega)
      --> f : ∀ (a b : Fin n), reach ↑a ↑b ≤ k ∨ reach ↑b ↑a ≤ k → rlen (trow k ↑a ↑b) = 0 ∧ rlen (trow (↑a) k ↑b) = 0 ∧ rlen (trow (↑a) (↑b) k) = 0
      have g (a b : Fin n) (h : reach a b ≤ k) := And.intro (f a b (.inl h)) (f b a (.inr h))
      --> g : ∀ (a b : Fin n), reach ↑a ↑b ≤ k → (rlen (trow k ↑a ↑b) = 0 ∧ rlen (trow (↑a) k ↑b) = 0 ∧ rlen (trow (↑a) (↑b) k) = 0) ∧ rlen (trow k ↑b ↑a) = 0 ∧ rlen (trow (↑b) k ↑a) = 0 ∧ rlen (trow (↑b) (↑a) k) = 0
      simp only [mem_range, lt_min_iff, mem_range.1 x, true_and] at y; simp only [not_lt, max_le_iff, min_le_iff] at y
      --> y : (reach ↑a ↑b ≤ k ∨ reach ↑c ↑d ≤ k) ∧ (reach ↑a ↑c ≤ k ∨ reach ↑b ↑d ≤ k) ∧ (reach ↑a ↑d ≤ k ∨ reach ↑b ↑c ≤ k)
      rcases y with ⟨x | x, y | y, z | z⟩ <;> simp [gram, g _ _ x, g _ _ y, g _ _ z]
    have sw (F : Fin n → Fin n → Fin n → Fin n → ℝ) : ∑ p, ∑ q, ∑ r, ∑ s, (F p q r s + F q p s r) / 2 * Ga Ψ (m p) (m q) (m r) (m s) = ∑ p, ∑ q, ∑ r, ∑ s, F p q r s * Ga Ψ (m p) (m q) (m r) (m s) := by
      have : ∑ p, ∑ q, ∑ r, ∑ s, F q p s r * Ga Ψ (m p) (m q) (m r) (m s) = ∑ p, ∑ q, ∑ r, ∑ s, F p q r s * Ga Ψ (m p) (m q) (m r) (m s) := by
        rw [sum_comm]; congr! 2; rw [sum_comm]; congr! 2; /-> x✝³ : Fin n;  a✝³ : x✝³ ∈ univ;  x✝² : Fin n;  a✝² : x✝² ∈ univ;  x✝¹ : Fin n;  a✝¹ : x✝¹ ∈ univ;  x✝ : Fin n;  a✝ : x✝ ∈ univ  ⊢ F x✝³ x✝² x✝¹ x✝ * Ga Ψ (m x✝²) (m x✝³) (m x✝) (m x✝¹) = F x✝³ x✝² x✝¹ x✝ * Ga Ψ (m x✝³) (m x✝²) (m x✝¹) (m x✝) -/ rw [Ga_swap S]
      simp only [div_mul_eq_mul_div, ← sum_div, add_mul, sum_add_distrib, this]; /-> ⊢ (∑ x, ∑ x_1, ∑ x_2, ∑ x_3, F x x_1 x_2 x_3 * Ga Ψ (m x) (m x_1) (m x_2) (m x_3) + …) / 2 = ∑ p, ∑ q, ∑ r, ∑ s, F p q r s * Ga Ψ (m p) (m q) (m r) (m s) -/ ring
    refine (add_nonneg (add_nonneg a b) c).trans (le_of_eq ?_)
    rw [Lf, Lf, Lf, Lf, sw fun p q r s => c2 p q r s]; simp only [c2, t]
    have k {A B C D E F G I J x y z : ℝ} (_ : A + D + G = x) (_ : B + E + I = y) (_ : C + F + J = z) : A + B + C + (D + E + F) + (G + I + J) = x + y + z := by linarith
    apply k <;> simp only [← sum_add_distrib, ← add_mul, c0, c1G, c1T, c2T, lg, sum_range, de, ← sub_eq_add_neg]
  have sq d g : chi d g * chi d g = 1 := by simp only [chi, ← mul_pow]; /-> ⊢ ((-1 * -1) ^ if d = 0 then g / 2 else g) = 1 -/ simp
  have k {a b} (x : a < 4) (y : b < 4) (z : ℝ) : (1 + chi 1 a * chi 1 b) / 2 * ((1 + chi 0 a * chi 0 b) / 2 * z) = if a = b then z else 0 := by
    interval_cases a <;> interval_cases b <;> norm_num [chi]
  have W := (V.cont.mask (fun p => chi 0 (irr 0 p)) fun _ => sq ..).mask (fun p => chi 1 (irr 0 p)) fun _ => sq ..
  --> W : CValid n c0 (fun p q => (1 + chi 1 (irr 0 p) * chi 1 (irr 0 q)) / 2 * ((1 + chi 0 (irr 0 p) * chi 0 (irr 0 q)) / 2 * (c1G p q + c1T p q + (5 * cA p q - cB p q - nu * delta p q)))) fun p q r t => (1 + chi 1 (irr 0 p) * chi 1 (irr 0 q) * (chi 1 (irr 0 r) * chi 1 (irr 0 t))) / 2 * ((1 + chi 0 (irr 0 p) * chi 0 (irr 0 q) * (chi 0 (irr 0 r) * chi 0 (irr 0 t))) / 2 * ((c2 p q r t + c2 q p t r) / 2))
  simp only [k (irr_lt ..) (irr_lt ..)] at W; simp only [← chi_xr _ (irr _ _), k (xr_lt ..) (xr_lt ..)] at W
  --> W : CValid n c0 (fun p q => if irr 0 p = irr 0 q then c1G p q + c1T p q + … else 0) fun p q r t => if xr (irr 0 p) (irr 0 q) = xr (irr 0 r) (irr 0 t) then (c2 p q r t + c2 q p t r) / 2 else 0
  refine Eq.subst (motive := fun h => CValid n c0 h cm2) (funext₂ fun p q => ?_) W
  --> p q : ℕ
  --> ⊢ (if irr 0 p = irr 0 q then c1G p q + c1T p q + (5 * cA p q - cB p q - nu * delta p q) else 0) = heff p q
  split_ifs with e; simp only [cA, cB, ZS, if_pos e]; ring; /-> e : ¬irr 0 p = irr 0 q  ⊢ 0 = heff p q -/ exact (if_neg e).symm

/-! ### The matrix of omega -/

def om (p : R3 × R3) : ℝ := gs 3 (d2 p.2 p.1)
lemma bd_om : Bd om := bd_gs (by unfold d2; fun_prop) (fun _ => d2_nonneg _ _) 3
def ts (f g : R3 → ℝ) (p : R3 × R3) : ℝ := f p.1 * g p.2
def io (F G : R3 × R3 → ℝ) : ℝ := ip F fun p => om p * G p
def ee (f F g G : R3 → ℝ) : ℝ := io (ts f g) (ts F G)
lemma L2.ts {f g} (a : L2 f) (b : L2 g) : L2 (ts f g) := a.tens b
lemma io_comm (F G) : io F G = io G F := by simp only [io, ip]; congr! 2; /-> x✝ : R3 × R3  ⊢ F x✝ * (om x✝ * G x✝) = G x✝ * (om x✝ * F x✝) -/ ring
lemma int_swap (F : R3 × R3 → ℝ) : ∫ p : R3 × R3, F p.swap = ∫ p, F p := integral_prod_swap F
lemma om_swap (p : R3 × R3) : om p.swap = om p := by simp only [om, ← dist_d2, Prod.swap, dist_comm]
lemma ee_comm (f F g G) : ee f F g G = ee F f g G := by simp only [ee, io, ip, ts]; congr! 2; /-> x✝ : R3 × R3  ⊢ f x✝.1 * g x✝.2 * (om x✝ * (F x✝.1 * G x✝.2)) = F x✝.1 * g x✝.2 * (om x✝ * (f x✝.1 * G x✝.2)) -/ ring
lemma ee_swap (f F g G) : ee f F g G = ee g G f F := by simp only [ee, io, ip]; rw [← int_swap]; simp only [om_swap]; simp only [ts, Prod.swap]; congr! 2; /-> x✝ : R3 × R3  ⊢ f x✝.2 * g x✝.1 * (om x✝ * (F x✝.2 * G x✝.1)) = g x✝.1 * f x✝.2 * (om x✝ * (G x✝.1 * F x✝.2)) -/ ring
lemma ts_lc (N c) (f : ℕ → R3 → ℝ) (g) : ts (lc N c f) g = lc N c fun i => ts (f i) g := by ext; /-> x✝ : R3 × R3  ⊢ ts (lc N c f) g x✝ = lc N c (fun i => ts (f i) g) x✝ -/ simp only [ts, lc, sum_mul, mul_assoc]
lemma ts_lc' (N c) (f : ℕ → R3 → ℝ) (g) : ts g (lc N c f) = lc N c fun i => ts g (f i) := by ext; /-> x✝ : R3 × R3  ⊢ ts g (lc N c f) x✝ = lc N c (fun i => ts g (f i)) x✝ -/ simp only [ts, lc, mul_sum, mul_left_comm]
lemma io_lc {f : ℕ → R3 × R3 → ℝ} {G} (N c) (a : ∀ i, L2 (f i)) (b : L2 G) : io (lc N c f) G = ∑ i ∈ range N, c i * io (f i) G := ip_lc _ _ a (bd_om.l2 b)
lemma ee_lc {f : ℕ → R3 → ℝ} {F g G} (N c) (a : ∀ i, L2 (f i)) (b : L2 F) (x : L2 g) (y : L2 G) : ee (lc N c f) F g G = ∑ i ∈ range N, c i * ee (f i) F g G := by
  rw [ee, ts_lc]; /-> ⊢ io (lc N c fun i => ts (f i) g) (ts F G) = ∑ i ∈ range N, c i * ee (f i) F g G -/ exact io_lc _ _ (fun i => (a i).ts x) (b.ts y)

lemma is_pr2 {F : Fin 3 → ℝ × ℝ → ℝ} {a : Fin 3 → ℝ} (h : ∀ d, Is (F d) (a d)) : Is (fun p : R3 × R3 => ∏ d, F d (p.1 d, p.2 d)) (∏ d, a d) := …  -- left out, as it's proved elsewhere

def Xf (f : ℕ → ℕ) : R3 → ℝ := pr fun d => fn d (f d) 0
lemma Bf_X (g i) : Bf g i 3 = Xf (bx g i) := by simp only [Bf, Xf, same, fun d : Fin 3 => d.2.ne, if_false]
lemma ee_X (H : Facts) (f F g G) : ee (Xf f) (Xf F) (Xf g) (Xf G) = ∑ t ∈ range nt, ∏ d ∈ range 3, two1 d (f d) (F d) (g d) (G d) t := by
  simp only [prod_range]; refine ((Is.sum _ fun t => is_pr2 fun d => two1_is H ..).congr (fun p => ?_) rfl).2
  --> p : R3 × R3
  --> ⊢ ∑ i ∈ range nt, ∏ d, (if ↑d = 0 then kc i else 1) * (fn (↑d) (f ↑d) 0 (p.1.ofLp d, p.2.ofLp d).1 * fn (↑d) (F ↑d) 0 (p.1.ofLp d, p.2.ofLp d).1 * (fn (↑d) (g ↑d) 0 (p.1.ofLp d, p.2.ofLp d).2 * fn (↑d) (G ↑d) 0 (p.1.ofLp d, p.2.ofLp d).2) * Real.exp (-kt i * ((p.1.ofLp d, p.2.ofLp d).1 - (p.1.ofLp d, p.2.ofLp d).2) ^ 2)) = ts (Xf f) (Xf g) p * (fun p => om p * ts (Xf F) (Xf G) p) p
  have : om p = ∑ t ∈ range nt, kc t * Real.exp (-kt t * d2 p.2 p.1) := by rw [nt, sum_range_succ']; /-> ⊢ om p = ∑ k ∈ range (gn 3), kc (k + 1) * Real.exp (-kt (k + 1) * d2 p.2.ofLp p.1) + kc 0 * Real.exp (-kt 0 * d2 p.2.ofLp p.1) -/ simp [om, gs, kc, kt, add_comm]
  simp only [this, sum_mul, mul_sum]; congr! 1
  --> x✝ : ℕ;  a✝ : x✝ ∈ range nt
  --> ⊢ ∏ x, (if ↑x = 0 then kc x✝ else 1) * (fn (↑x) (f ↑x) 0 (p.1.ofLp x) * fn (↑x) (F ↑x) 0 (p.1.ofLp x) * (fn (↑x) (g ↑x) 0 (p.2.ofLp x) * fn (↑x) (G ↑x) 0 (p.2.ofLp x)) * Real.exp (-kt x✝ * (p.1.ofLp x - p.2.ofLp x) ^ 2)) = ts (Xf f) (Xf g) p * (kc x✝ * Real.exp (-kt x✝ * d2 p.2.ofLp p.1) * ts (Xf F) (Xf G) p)
  simp only [ts, Xf, pr, d2, Fin.prod_univ_three, Fin.sum_univ_three, mul_add, Real.exp_add, Fin.val_zero, Fin.val_one, Fin.val_two, one_ne_zero, two_ne_zero, if_true, if_false]; ring

def Pf (P : ℕ) : R3 → ℝ := Xf (px P)
lemma Xf_l2 (H : Facts) (f) : L2 (Xf f) := L2.pr fun _ => fn_l2 H ..
lemma Pf_l2 (H : Facts) (P) : L2 (Pf P) := Xf_l2 H _
lemma eri_eq (H : Facts) (P Q R S) : eri (pk P Q) (pk R S) = ee (Pf P) (Pf Q) (Pf R) (Pf S) := by
  have sw d a b c e t : two1 d a b c e t = two1 d c e a b t := by
    rw [← (two1_is H ..).2, ← (two1_is H ..).2]; refine (integral_prod_swap _).symm.trans (integral_congr_ae (.of_forall fun p => ?_)); simp only [Prod.swap]; /-> p : ℝ × ℝ  ⊢ (if d = 0 then kc t else 1) * (fn d a 0 p.2 * fn d b 0 p.2 * (fn d c 0 p.1 * fn d e 0 p.1) * Real.exp (-kt t * (p.2 - p.1) ^ 2)) = (if d = 0 then kc t else 1) * (fn d c 0 p.1 * fn d e 0 p.1 * (fn d a 0 p.2 * fn d b 0 p.2) * Real.exp (-kt t * (p.1 - p.2) ^ 2)) -/ ring_nf
  have k d a b c e t : packed d (pk (pk a b) (pk c e)) t = two1 d a b c e t :=
    ((unpk (fun u v => two1 d (hi u) (lo u) (hi v) (lo v) t) (fun _ _ => sw ..) _ _).trans
      (unpk (two1 d · · _ _ t) (fun _ _ => (two1_is H ..).eq (two1_is H ..) fun _ => by ring) a b)).trans (unpk (two1 d _ _ · · t) (fun _ _ => (two1_is H ..).eq (two1_is H ..) fun _ => by ring) c e)
  have l P Q d : ppx (pk P Q) d = pk (px P d) (px Q d) := unpk (fun P Q => pk (px P d) (px Q d)) (fun _ _ => pk_comm ..) P Q
  simp only [Pf, ee_X H, eri, EX, EY, EZ, l, k, prod_range_succ, prod_range_zero, one_mul]

lemma Of_P (p) : Of p = lc (cnt 1 (irr 0 p)) (orb p) fun i => Pf (off 1 (irr 0 p) + i) :=
  funext fun x => by simp only [Of, lc]; refine sum_congr rfl fun i m => ?_; unfold Pf px; /-> i : ℕ;  m : i ∈ range (cnt 1 (irr 0 p))  ⊢ orb p i * Bf (irr 0 p) i 3 x = orb p i * Xf (fun d => bx (irr 1 (off 1 (irr 0 p) + i)) (off 1 (irr 0 p) + i - off 1 (irr 1 (off 1 (irr 0 p) + i))) d) x -/ simp [Bf_X, irr_off (irr_lt ..) (mem_range.1 m)]
lemma half (H : Facts) {r s} (x : r < n) (y : s ≤ r) {g G} (a : L2 g) (b : L2 G) (T : ℕ → ℕ → ℝ)
    (h : ∀ P < nP, ∀ S < nP, xr (irr 1 P) (irr 1 S) = cl r s → T (cl r s) (ppos 1 (pk P S)) = ee (Pf P) (Pf S) g G) :
    ∑ j ∈ range (cnt 1 (irr 0 s)), orb s j * (fun r S => ∑ i ∈ range (cnt 1 (irr 0 r)), orb r i * T (xr (irr 0 r) (irr 1 S)) (ppos 1 (pk (off 1 (irr 0 r) + i) S)))
      (qkey (qpos r (off 1 (irr 0 s) + j)) 0) (qkey (qpos r (off 1 (irr 0 s) + j)) 1) = ee (Of r) (Of s) g G := by
  rw [ee_comm, Of_P s, ee_lc _ _ (fun _ => Pf_l2 H _) (Of_l2 H r) a b]; refine sum_congr rfl fun j m => congr_arg _ ?_
  --> j : ℕ;  m : j ∈ range (cnt 1 (irr 0 s))  ⊢ … = ee (Pf (off 1 (irr 0 s) + j)) (Of r) g G
  have u := irr_off (irr_lt ..) (mem_range.1 m)
  --> u : irr 1 (off 1 (irr 0 s) + j) = irr 0 s ∧ off 1 (irr 0 s) + j < off 1 4
  have k := ((fact% H 21) r x _ u.2).resolve_left (by rw [u.1]; unfold irr; /-> ⊢ ¬(if r < off 0 1 then 0 else if r < off 0 2 then 1 else if r < off 0 3 then 2 else 3) < if s < off 0 1 then 0 else if s < off 0 2 then 1 else if s < off 0 3 then 2 else 3 -/ split_ifs <;> omega)
  --> k : qkey (qpos r (off 1 (irr 0 s) + j)) 0 = r ∧ qkey (qpos r (off 1 (irr 0 s) + j)) 1 = off 1 (irr 0 s) + j
  rw [k.1, k.2, ee_comm, Of_P r, ee_lc _ _ (fun _ => Pf_l2 H _) (Pf_l2 H _) a b]; refine sum_congr rfl fun i m => congr_arg _ ?_
  --> i : ℕ;  m : i ∈ range (cnt 1 (irr 0 r))
  --> ⊢ T (xr (irr 0 r) (irr 1 (off 1 (irr 0 s) + j))) (ppos 1 (pk (off 1 (irr 0 r) + i) (off 1 (irr 0 s) + j))) = ee (Pf (off 1 (irr 0 r) + i)) (Pf (off 1 (irr 0 s) + j)) g G
  have v := irr_off (irr_lt ..) (mem_range.1 m)
  --> v : irr 1 (off 1 (irr 0 r) + i) = irr 0 r ∧ off 1 (irr 0 r) + i < off 1 4
  rw [u.1]; /-> ⊢ T (xr (irr 0 r) (irr 0 s)) … = … -/ exact h _ v.2 _ u.2 (by rw [u.1, v.1])

lemma Q2_eq (H : Facts) {r s P Q} (x : r < n) (y : s < n) (a : P < nP) (b : Q < nP) (e : xr (irr 1 P) (irr 1 Q) = cl r s) :
    Q2 (ppos 1 (pk P Q)) (pk r s) = ee (Of r) (Of s) (Pf P) (Pf Q) := by
  wlog h : s ≤ r; rw [pk_comm r, ee_comm]; /-> this : Facts → ∀ {r s P Q : ℕ}, r < n → s < n → P < nP → Q < nP → xr (irr 1 P) (irr 1 Q) = cl r s → s ≤ r → Q2 (ppos 1 (pk P Q)) (pk r s) = ee (Of r) (Of s) (Pf P) (Pf Q);  h : ¬s ≤ r  ⊢ Q2 (ppos 1 (pk P Q)) (pk s r) = ee (Of s) (Of r) (Pf P) (Pf Q) -/ exact this H y x a b (e.trans (xr_comm ..)) (by omega)
  --> h : s ≤ r
  simp only [Q2, hi_pk, max_eq_left h, min_eq_right h]
  --> ⊢ ∑ x ∈ range (cnt 1 (irr 0 s)), orb s x * Q1 (ppos 1 (pk P Q)) (qpos r (off 1 (irr 0 s) + x)) = ee (Of r) (Of s) (Pf P) (Pf Q)
  refine half H x h (Pf_l2 H _) (Pf_l2 H _) (fun g v => ER g (pk (ppos 1 (pk P Q)) v)) fun R c S d f => ?_
  --> R : ℕ;  c : R < nP;  S : ℕ;  d : S < nP;  f : xr (irr 1 R) (irr 1 S) = cl r s
  --> ⊢ ER (cl r s) (pk (ppos 1 (pk P Q)) (ppos 1 (pk R S))) = ee (Pf R) (Pf S) (Pf P) (Pf Q)
  have k := (fact% H 20) 1 one_lt_two P a Q b; have l := (fact% H 20) 1 one_lt_two R c S d; rw [e] at k; rw [f] at l
  --> k : pkey 1 (cl r s) (ppos 1 (pk P Q)) = pk P Q;  l : pkey 1 (cl r s) (ppos 1 (pk R S)) = pk R S
  simp only [ER, hi_pk]; /-> ⊢ eri (pkey 1 (cl r s) (max (ppos 1 (pk P Q)) (ppos 1 (pk R S)))) (pkey 1 (cl r s) (min (ppos 1 (pk P Q)) (ppos 1 (pk R S)))) = ee (Pf R) (Pf S) (Pf P) (Pf Q) -/ rcases le_total (ppos 1 (pk P Q)) (ppos 1 (pk R S)) with z | z <;> simp [z, k, l, eri_eq H, ee_swap (Pf P) (Pf Q)]

lemma om4_eq (H : Facts) {p q r s} (x : p < n) (y : r < n) (a : q < n) (b : s < n) (e : cl p q = cl r s) : om4 p q r s = ee (Of p) (Of r) (Of q) (Of s) := by
  replace e : cl q s = cl p r := xr_swap ⟨_, irr_lt 0 p⟩ ⟨_, irr_lt 0 q⟩ ⟨_, irr_lt 0 r⟩ ⟨_, irr_lt 0 s⟩ e
  rw [om4]; wlog h : r ≤ p; rw [pk_comm p, ee_comm]; /-> this : Facts → ∀ {p q r s : ℕ}, p < n → r < n → q < n → s < n → cl q s = cl p r → r ≤ p → Q4 (ppos 0 (pk q s)) (pk p r) = ee (Of p) (Of r) (Of q) (Of s);  h : ¬r ≤ p  ⊢ Q4 (ppos 0 (pk q s)) (pk r p) = ee (Of r) (Of p) (Of q) (Of s) -/ exact this H y x a b (e.trans (xr_comm ..)) (by omega)
  --> h : r ≤ p  ⊢ Q4 (ppos 0 (pk q s)) (pk p r) = ee (Of p) (Of r) (Of q) (Of s)
  simp only [Q4, hi_pk, max_eq_left h, min_eq_right h]
  --> ⊢ ∑ x ∈ range (cnt 1 (irr 0 r)), orb r x * Q3 (ppos 0 (pk q s)) (qpos p (off 1 (irr 0 r) + x)) = ee (Of p) (Of r) (Of q) (Of s)
  refine half H x h (Of_l2 H _) (Of_l2 H _) (fun g v => Q2 v (pkey 0 g (ppos 0 (pk q s)))) fun R c S d f => ?_
  --> R : ℕ;  c : R < nP;  S : ℕ;  d : S < nP;  f : xr (irr 1 R) (irr 1 S) = cl p r
  --> ⊢ Q2 (ppos 1 (pk R S)) (pkey 0 (cl p r) (ppos 0 (pk q s))) = ee (Pf R) (Pf S) (Of q) (Of s)
  rw [← e, (fact% H 20) 0 two_pos q a s b, Q2_eq H a b c d (f.trans e.symm), ee_swap]

def sy (s : ℕ) (f g : R3 → ℝ) (p : R3 × R3) : ℝ := ts f g p + (-1) ^ s * ts g f p
lemma L2.sy {f g} (a : L2 f) (b : L2 g) (s) : L2 (sy s f g) := (a.ts b).add ((b.ts a).cm _)
lemma ip_sy {f g u} (a : L2 f) (b : L2 g) (l : L2 u) (s) : ip (sy s f g) u = ip (ts f g) u + (-1) ^ s * ip (ts g f) u := by
  unfold sy; /-> ⊢ ip (fun p => ts f g p + (-1) ^ s * ts g f p) u = ip (ts f g) u + (-1) ^ s * ip (ts g f) u -/ rw [ip_add (a.ts b) ((b.ts a).cm _) l, ip_cm]
lemma io_sy {f g F G} (a : L2 f) (b : L2 g) (c : L2 F) (d : L2 G) (s) : io (sy s f g) (sy s F G) = 2 * (ee f F g G + (-1) ^ s * ee f G g F) := by
  have k {f g} (a : L2 f) (b : L2 g) : io (ts f g) (sy s F G) = ee f F g G + (-1) ^ s * ee f G g F := by
    simp only [ee, io_comm (ts f g)]; /-> ⊢ io (sy s F G) (ts f g) = io (ts F G) (ts f g) + (-1) ^ s * io (ts G F) (ts f g) -/ exact ip_sy c d (bd_om.l2 (a.ts b)) s
  rw [io, ip_sy a b (bd_om.l2 (c.sy d s)), ← io, ← io, k a b, k b a, ee_swap g, ee_swap g]
  --> ⊢ ee f F g G + (-1) ^ s * ee f G g F + (-1) ^ s * (ee f G g F + (-1) ^ s * ee f F g G) = …
  rcases neg_one_pow_eq_or ℝ s with e | e <;> rw [e] <;> ring
def Gm (a : ℕ) : R3 × R3 → ℝ := lc (terms a) (tco a) fun m => sy 0 (Jf (tfun a m 0)) (Jf (tfun a m 1))
def TF (s g i : ℕ) : R3 × R3 → ℝ := if i < npair s g then sy s (Of (pair g i 0)) (Of (pair g i 1)) else Gm (extra g i)
lemma Gm_l2 (H : Facts) (a) : L2 (Gm a) := L2.lc _ _ fun _ => (Jf_l2 H _).sy (Jf_l2 H _) 0
lemma TF_l2 (H : Facts) (s g i) : L2 (TF s g i) := by unfold TF; split_ifs; /-> h✝ : i < npair s g  ⊢ L2 (sy s (Of (pair g i 0)) (Of (pair g i 1))) -/ exacts [(Of_l2 H _).sy (Of_l2 H _) s, Gm_l2 H _]
def Gh (a : ℕ) : R3 × R3 → ℝ := lc (terms a) (tco a) fun m => ts (Jf (tfun a m 0)) (Jf (tfun a m 1))
lemma Gh_l2 (H : Facts) (a) : L2 (Gh a) := L2.lc _ _ fun _ => (Jf_l2 H _).ts (Jf_l2 H _)
lemma io_Gm (H : Facts) (a) {f g} (x : L2 f) (y : L2 g) : io (Gm a) (sy 0 f g) = 2 * (io (Gh a) (ts f g) + io (Gh a) (ts g f)) := by
  simp only [Gm, Gh, io_lc _ _ (fun _ => (Jf_l2 H _).sy (Jf_l2 H _) 0) (x.sy y 0), io_sy (Jf_l2 H _) (Jf_l2 H _) x y, ee,
    io_lc _ _ (fun _ => (Jf_l2 H _).ts (Jf_l2 H _)) (x.ts y), io_lc _ _ (fun _ => (Jf_l2 H _).ts (Jf_l2 H _)) (y.ts x), ← sum_add_distrib, mul_sum]; congr! 1; /-> a✝ : x✝ ∈ range (terms a)  ⊢ tco a x✝ * (2 * (io (ts (Jf (tfun a x✝ 0)) (Jf (tfun a x✝ 1))) (ts f g) + (-1) ^ 0 * io (ts (Jf (tfun a x✝ 0)) (Jf (tfun a x✝ 1))) (ts g f))) = 2 * (tco a x✝ * io (ts (Jf (tfun a x✝ 0)) (Jf (tfun a x✝ 1))) (ts f g) + tco a x✝ * io (ts (Jf (tfun a x✝ 0)) (Jf (tfun a x✝ 1))) (ts g f)) -/ ring
lemma Jf_X (J) : Jf J = Xf (jx J) := Bf_X ..
lemma gsum_eq (H : Facts) (a k P Q) : gsum a k P Q = io (Gh a) (ts (Xf (anyx k P)) (Xf (anyx k Q))) := by
  rw [Gh, io_lc _ _ (fun _ => (Jf_l2 H _).ts (Jf_l2 H _)) ((Xf_l2 H _).ts (Xf_l2 H _))]; refine sum_congr rfl fun m _ => congr_arg _ ?_
  --> m : ℕ;  x✝ : m ∈ range (terms a)
  --> ⊢ gom (tfun a m 0) (tfun a m 1) k P Q = io (ts (Jf (tfun a m 0)) (Jf (tfun a m 1))) …
  rw [← ee, Jf_X, Jf_X, ee_X H]; simp only [gom]; split_ifs with h; swap; rfl
  --> h : found 0 (jx (tfun a m 0) 0) (jx (tfun a m 1) 0) (anyx k P 0) (anyx k Q 0) = 1 ∧ found 1 (jx (tfun a m 0) 1) (jx (tfun a m 1) 1) (anyx k P 1) (anyx k Q 1) = 1 ∧ found 2 (jx (tfun a m 0) 2) (jx (tfun a m 1) 2) (anyx k P 2) (anyx k Q 2) = 1
  --> ⊢ ∑ x ∈ range nt, GT (apos 0 (jx (tfun a m 0) 0) (jx (tfun a m 1) 0)) (bpos 0 (anyx k P 0) (anyx k Q 0)) x * GT (apos 1 (jx (tfun a m 0) 1) (jx (tfun a m 1) 1)) (bpos 1 (anyx k P 1) (anyx k Q 1)) x * GT (apos 2 (jx (tfun a m 0) 2) (jx (tfun a m 1) 2)) (bpos 2 (anyx k P 2) (anyx k Q 2)) x = ∑ t ∈ range nt, ∏ d ∈ range 3, two1 d (jx (tfun a m 0) d) (anyx k P d) (jx (tfun a m 1) d) (anyx k Q d) t
  simp only [found, ite_eq_left_iff, zero_ne_one, imp_false, not_not] at h; simp only [GT, h, prod_range_succ, prod_range_zero, one_mul]
lemma ip_ts_lc {f g : ℕ → R3 → ℝ} {u} (N M c d) (a : ∀ i, L2 (f i)) (b : ∀ i, L2 (g i)) (l : L2 u) :
    ip (ts (lc N c f) (lc M d g)) u = ∑ i ∈ range N, c i * ∑ j ∈ range M, d j * ip (ts (f i) (g j)) u := by
  rw [ts_lc, ip_lc _ _ (fun i => (a i).ts (L2.lc _ _ b)) l]; congr! 2 with i; /-> i : ℕ;  a✝ : i ∈ range N  ⊢ ip (ts (f i) (lc M d g)) u = ∑ j ∈ range M, d j * ip (ts (f i) (g j)) u -/ rw [ts_lc', ip_lc _ _ (fun j => (a i).ts (b j)) l]
lemma GO_eq (H : Facts) {a p q} (e : cl p q = irr 4 a) : GO a p q = io (Gh a) (ts (Of p) (Of q)) := by
  rw [io_comm, io, Of_P, Of_P, ip_ts_lc _ _ _ _ (fun _ => Pf_l2 H _) (fun _ => Pf_l2 H _) (bd_om.l2 (Gh_l2 H a))]
  --> ⊢ GO a p q = ∑ i ∈ range (cnt 1 (irr 0 p)), orb p i * ∑ j ∈ range (cnt 1 (irr 0 q)), orb q j * ip (ts (Pf (off 1 (irr 0 p) + i)) (Pf (off 1 (irr 0 q) + j))) fun x => om x * Gh a x
  refine sum_congr rfl fun i x => congr_arg _ (sum_congr rfl fun j y => congr_arg _ ?_)
  --> i : ℕ;  x : i ∈ range (cnt 1 (irr 0 p));  j : ℕ;  y : j ∈ range (cnt 1 (irr 0 q))
  --> ⊢ GP a (off 1 (irr 0 p) + i) (off 1 (irr 0 q) + j) = …
  rw [GP, (irr_off (irr_lt ..) (mem_range.1 x)).1, (irr_off (irr_lt ..) (mem_range.1 y)).1, if_pos e, gsum_eq H, io_comm]; /-> ⊢ io (ts (Xf (anyx 1 (off 1 (irr 0 p) + i))) (Xf (anyx 1 (off 1 (irr 0 q) + j)))) (Gh a) = … -/ rfl

lemma extra_ok {s g i} (g4 : g < 4) (a : i < size s g) (b : ¬i < npair s g) : s = 0 ∧ irr 4 (extra g i) = g ∧ extra g i < nG := by
  unfold size at a; split_ifs at a with e; swap; /-> e : ¬s = 0;  a : i < npair s g + 0 -/ omega
  --> e : s = 0;  a : i < npair s g + cnt 4 g
  subst e; /-> b : ¬i < npair 0 g;  a : i < npair 0 g + cnt 4 g  ⊢ 0 = 0 ∧ irr 4 (extra g i) = g ∧ extra g i < nG -/ exact ⟨rfl, irr_off g4 (by omega)⟩
lemma OM_eq (H : Facts) {s g i j} (s2 : s < 2) (g4 : g < 4) (a : i < size s g) (b : j < size s g) : OM s g i j = io (TF s g i) (TF s g j) := by
  have f := (fact% H 24) s s2 g g4
  --> f : ∀ i < npair s g, pair g i 0 < n ∧ pair g i 1 < n ∧ xr (irr 0 (pair g i 0)) (irr 0 (pair g i 1)) = g ∧ i < npair 0 g
  have m {i j} (a : i < size s g) (x : ¬i < npair s g) (y : j < npair s g) : 2 * mixed g i j = io (Gm (extra g i)) (sy s (Of (pair g j 0)) (Of (pair g j 1))) := by
    obtain ⟨rfl, e, -⟩ := extra_ok g4 a x; have k := (f j y).2.2.1.trans e.symm
    --> s2 : 0 < 2;  a✝ : i✝ < size 0 g;  b : j✝ < size 0 g;  f : ∀ i < npair 0 g, …;  a : i < size 0 g
    --> x : ¬i < npair 0 g;  y : j < npair 0 g;  e : irr 4 (extra g i) = g
    --> k : xr (irr 0 (pair g j 0)) (irr 0 (pair g j 1)) = irr 4 (extra g i)
    --> ⊢ 2 * mixed g i j = io (Gm (extra g i)) (sy 0 (Of (pair g j 0)) (Of (pair g j 1)))
    rw [io_Gm H _ (Of_l2 H _) (Of_l2 H _), mixed, GO_eq H k, GO_eq H ((xr_comm ..).trans k)]
  rw [OM, if_neg (by omega)]; unfold TF; split_ifs with x y y
  --> x : i < npair s g;  y : j < npair s g
  --> ⊢ 2 * (om4 (pair g i 0) (pair g i 1) (pair g j 0) (pair g j 1) + (-1) ^ s * om4 (pair g i 0) (pair g i 1) (pair g j 1) (pair g j 0)) = io (sy s (Of (pair g i 0)) (Of (pair g i 1))) (sy s (Of (pair g j 0)) (Of (pair g j 1)))
  · obtain ⟨p, q, e, -⟩ := f i x; obtain ⟨r, t, k, -⟩ := f j y
    --> p : pair g i 0 < n;  q : pair g i 1 < n;  e : xr (irr 0 (pair g i 0)) (irr 0 (pair g i 1)) = g
    --> r : pair g j 0 < n;  t : pair g j 1 < n;  k : xr (irr 0 (pair g j 0)) (irr 0 (pair g j 1)) = g
    rw [io_sy (Of_l2 H _) (Of_l2 H _) (Of_l2 H _) (Of_l2 H _), om4_eq H p r q t (e.trans k.symm), om4_eq H p t q r (e.trans (k.symm.trans (xr_comm ..)))]
  --> x : i < npair s g;  y : ¬j < npair s g
  --> ⊢ 2 * mixed g j i = io (sy s (Of (pair g i 0)) (Of (pair g i 1))) (Gm (extra g j))
  · rw [m b y x, io_comm]
  --> x : ¬i < npair s g;  y : j < npair s g
  --> ⊢ 2 * mixed g i j = io (Gm (extra g i)) (sy s (Of (pair g j 0)) (Of (pair g j 1)))
  · exact m a x y
  --> x : ¬i < npair s g;  y : ¬j < npair s g
  --> ⊢ 2 * GG (extra g i) (extra g j) = io (Gm (extra g i)) (Gm (extra g j))
  rw [io_comm, Gm, io_lc _ _ (fun _ => (Jf_l2 H _).sy (Jf_l2 H _) 0) (Gm_l2 H _), GG, mul_sum]; refine sum_congr rfl fun m h => ?_
  --> m : ℕ;  h : m ∈ range (terms (extra g j))
  --> ⊢ 2 * (tco (extra g j) m * GG1 (extra g i) (extra g j) m) = tco (extra g j) m * io (sy 0 (Jf (tfun (extra g j) m 0)) (Jf (tfun (extra g j) m 1))) (Gm (extra g i))
  rw [io_comm, io_Gm H _ (Jf_l2 H _) (Jf_l2 H _), GG1, if_pos ⟨mem_range.1 h, (extra_ok g4 a x).2.1.trans (extra_ok g4 b y).2.1.symm⟩, gsum_eq H, gsum_eq H, Jf_X, Jf_X, mul_left_comm]; rfl

def Sy2 (s g : ℕ) (F : R3 × R3 → ℝ) : Prop := (∀ d < 2, ∀ p : R3 × R3, F (Rf d p.1, Rf d p.2) = chi d g * F p) ∧ ∀ p : R3 × R3, F p.swap = (-1) ^ s * F p
lemma Sy2.lc {s g N} {F : ℕ → R3 × R3 → ℝ} (c) (h : ∀ i < N, Sy2 s g (F i)) : Sy2 s g (lc N c F) := by
  refine ⟨fun d x p => ?_, fun p => ?_⟩ <;> simp only [LB.lc, mul_sum] <;> refine sum_congr rfl fun i m => ?_
  --> d : ℕ;  x : d < 2;  p : R3 × R3;  i : ℕ;  m : i ∈ range N
  --> ⊢ c i * F i ((Rf d) p.1, (Rf d) p.2) = chi d g * (c i * F i p)
  · rw [(h i (mem_range.1 m)).1 d x, mul_left_comm]
  --> p : R3 × R3;  i : ℕ;  m : i ∈ range N  ⊢ c i * F i p.swap = (-1) ^ s * (c i * F i p)
  · rw [(h i (mem_range.1 m)).2, mul_left_comm]
lemma Sy.sy {g h k f F} (a : Sy g f) (b : Sy h F) (e : xr g h = k) (s) : Sy2 s k (sy s f F) :=
  ⟨fun d x p => by simp only [LB.sy, ts, a d x, b d x, ← e, chi_xr]; ring, fun p => by
    --> ⊢ LB.sy s f F p.swap = (-1) ^ s * LB.sy s f F p
    simp only [LB.sy, ts, Prod.swap]; /-> ⊢ f p.2 * F p.1 + (-1) ^ s * (F p.2 * f p.1) = (-1) ^ s * (f p.1 * F p.2 + (-1) ^ s * (F p.1 * f p.2)) -/ rcases neg_one_pow_eq_or ℝ s with e | e <;> rw [e] <;> ring⟩
lemma TF_sy (H : Facts) {s g} (s2 : s < 2) (g4 : g < 4) (i) (a : i < size s g) : Sy2 s g (TF s g i) := by
  unfold TF; split_ifs with x; /-> x : i < npair s g  ⊢ Sy2 s g (sy s (Of (pair g i 0)) (Of (pair g i 1))) -/ exact (Of_sy H _).sy (Of_sy H _) ((fact% H 24) s s2 g g4 i x).2.2.1 s
  --> x : ¬i < npair s g  ⊢ Sy2 s g (Gm (extra g i))
  obtain ⟨rfl, e, l⟩ := extra_ok g4 a x
  --> s2 : 0 < 2;  a : i < size 0 g;  x : ¬i < npair 0 g;  e : irr 4 (extra g i) = g;  l : extra g i < nG
  --> ⊢ Sy2 0 g (Gm (extra g i))
  exact Sy2.lc _ fun m h => (Bf_sy H _ _ _).sy (Bf_sy H _ _ _) (((fact% H 22) _ l m h).2.2.trans e) 0
lemma Sy2.orth {s t g h F G} (a : Sy2 s g F) (b : Sy2 t h G) (x : s < 2 ∧ g < 4) (y : t < 2 ∧ h < 4) (e : (s, g) ≠ (t, h)) : io F G = 0 := by
  by_cases k : g = h
  --> k : g = h
  · refine odd_zero Prod.swap (int_swap fun p => F p * (om p * G p)) fun p => ?_
    --> p : R3 × R3  ⊢ F p.swap * (fun p => om p * G p) p.swap = -(F p * (fun p => om p * G p) p)
    obtain ⟨rfl, rfl⟩ | ⟨rfl, rfl⟩ : s = 0 ∧ t = 1 ∨ s = 1 ∧ t = 0 := by simp [k] at e; /-> e : ¬s = t -/ omega
    all_goals simp only [a.2, b.2, om_swap]; ring
  --> k : ¬g = h
  obtain ⟨d, hd, c⟩ := chi_ne x.2 y.2 k
  --> d : ℕ;  hd : d < 2;  c : chi d g * chi d h = -1
  refine odd_zero (fun p => (Rf d p.1, Rf d p.2)) (MeasurePreserving.integral_comp' (f := (Rf d).toMeasurableEquiv.prodCongr (Rf d).toMeasurableEquiv)
    ((Rf d).measurePreserving.prod (Rf d).measurePreserving) fun p => F p * (om p * G p)) fun p => ?_
  --> p : R3 × R3
  --> ⊢ F ((Rf d) p.1, (Rf d) p.2) * (fun p => om p * G p) ((Rf d) p.1, (Rf d) p.2) = -(F p * (fun p => om p * G p) p)
  simp only [a.1 d hd, b.1 d hd, om, ← dist_d2, LinearIsometryEquiv.dist_map]; rw [neg_eq_neg_one_mul, ← c]; /-> ⊢ chi d g * F p * (gs 3 (dist p.1 p.2 * dist p.1 p.2) * (chi d h * G p)) = chi d g * chi d h * (F p * (gs 3 (dist p.1 p.2 * dist p.1 p.2) * G p)) -/ ring
end

section
/-! ### The two-electron inequality -/
open Numerics

/-- A pseudoinverse solves `M a = x` whenever `2 a x - a M a` is bounded above. -/
lemma pinv (N) (M : ℕ → ℕ → ℝ) (s : ∀ i j, M i j = M j i) : ∃ X : ℕ → ℕ → ℝ, ∀ (x : ℕ → ℝ) V, (∀ a, 2 * ∑ i ∈ range N, a i * x i - qf N M a ≤ V) →
    ∃ a : ℕ → ℝ, qf N X x = ∑ i ∈ range N, a i * x i ∧ ∀ i < N, x i = ∑ j ∈ range N, M i j * a j := by
  let A : Matrix (Fin N) (Fin N) ℝ := .of fun i j => M i j
  have hA : IsSelfAdjoint A := by ext i j; /-> i j : Fin N  ⊢ star A i j = A i j -/ exact s j i
  obtain ⟨X, hX⟩ : ∃ X, A * A * X = A := by
    have c (f : ℝ → ℝ) := A.finite_spectrum.continuousOn f
    --> c : ∀ (f : ℝ → ℝ), ContinuousOn f (spectrum ℝ A)
    refine ⟨cfc (fun x : ℝ => x⁻¹) A, ?_⟩
    --> ⊢ A * A * cfc (fun x => x⁻¹) A = A
    have := cfc_mul (fun x : ℝ => x * x) (fun x => x⁻¹) A (c _) (c _)
    --> this : cfc (fun x => x * x * x⁻¹) A = cfc (fun x => x * x) A * cfc (fun x => x⁻¹) A
    rw [cfc_mul (fun x : ℝ => x) (fun x => x) A] at this; /-> this : cfc (fun x => x * x * x⁻¹) A = cfc (fun x => x) A * cfc (fun x => x) A * cfc (fun x => x⁻¹) A -/ simpa only [mul_self_mul_inv, cfc_id' ℝ A] using this.symm
  let ex (v : Fin N → ℝ) i := if h : i < N then v ⟨i, h⟩ else 0
  refine ⟨fun i j => ex (fun i => ex (X i) j) i, fun x V h => ?_⟩
  --> x : ℕ → ℝ;  V : ℝ;  h : ∀ (a : ℕ → ℝ), 2 * ∑ i ∈ range N, a i * x i - qf N M a ≤ V
  --> ⊢ ∃ a, qf N (fun i j => ex (fun i => ex (X i) j) i) x = ∑ i ∈ range N, a i * x i ∧ …
  let y (i : Fin N) := x i
  obtain ⟨k, hk⟩ : ∃ k, k = y - A.mulVec (X.mulVec y) := ⟨_, rfl⟩
  have z : A.mulVec k = 0 := by simp [hk, Matrix.mulVec_sub, ← mul_assoc, hX]
  have o : k ⬝ᵥ y = 0 := by
    have b (v : Fin N → ℝ) : 2 * (v ⬝ᵥ y) - v ⬝ᵥ A.mulVec v ≤ V := by
      simpa [qf, sum_range, ex, dotProduct, Matrix.mulVec, mul_assoc, ← mul_sum, A, y] using h (ex v)
    by_contra ne; have := b (((V + 1) / 2 / (k ⬝ᵥ y)) • k); simp [Matrix.mulVec_smul, z, ne] at this; /-> ne : ¬k ⬝ᵥ y = 0;  this : 2 * ((V + 1) / 2) ≤ V  ⊢ False -/ linarith
  have k0 : k ⬝ᵥ k = 0 := by
    nth_rw 2 [hk]; rw [dotProduct_sub, o, Matrix.dotProduct_mulVec, ← Matrix.mulVec_transpose, show A.transpose = A from hA, z]; /-> ⊢ 0 - 0 ⬝ᵥ X.mulVec y = 0 -/ simp
  rw [dotProduct_self_eq_zero, hk, sub_eq_zero] at k0
  --> k0 : y = A.mulVec (X.mulVec y)
  refine ⟨ex (X.mulVec y), ?_, fun i hi => (congr_fun k0 ⟨i, hi⟩).trans ?_⟩
  --> ⊢ qf N (fun i j => ex (fun i => ex (X i) j) i) x = ∑ i ∈ range N, ex (X.mulVec y) i * x i
  · simp [qf, sum_range, ex, dotProduct, Matrix.mulVec, sum_mul, y]; congr! 2; /-> x✝¹ : Fin N;  a✝¹ : x✝¹ ∈ univ;  x✝ : Fin N;  a✝ : x✝ ∈ univ  ⊢ x ↑x✝¹ * X x✝¹ x✝ * x ↑x✝ = X x✝¹ x✝ * x ↑x✝ * x ↑x✝¹ -/ ring
  --> i : ℕ;  hi : i < N  ⊢ A.mulVec (X.mulVec y) ⟨i, hi⟩ = ∑ j ∈ range N, M i j * ex (X.mulVec y) j
  · simp only [sum_range, ex, Fin.is_lt, dite_true]; /-> ⊢ A.mulVec (X.mulVec y) ⟨i, hi⟩ = ∑ x, M i ↑x * X.mulVec y ⟨↑x, ⋯⟩ -/ rfl

lemma solved {N} {M : ℕ → ℕ → ℝ} {x a : ℕ → ℝ} (h : ∀ i < N, x i = ∑ j ∈ range N, M i j * a j) (b : ℕ → ℝ) :
    ∑ i ∈ range N, b i * x i = ∑ i ∈ range N, ∑ j ∈ range N, b i * M i j * a j := sum_congr rfl fun i m => by simp only [h i (mem_range.1 m), mul_sum, mul_assoc]

lemma om_pos (H : Facts) (p) : 0 < om p := omega_pos H (d2_nonneg _ _)
lemma om_inv (H : Facts) : Continuous fun p => 1 / om p := continuous_const.div bd_om.1 fun p => (om_pos H p).ne'

/-- Bazley's inequality `1 / ω ≥ G (G ω G)⁻¹ G`, followed by the finite check. -/
lemma projection (H : Facts) {u} (c : Cc u) : ∑ s ∈ range 2, ∑ g ∈ range 4, qf (size s g) (WW s g) (fun i => ip (TF s g i) u) ≤ ∫ p, 1 / om p * u p ^ 2 := by
  have B {G} (l : L2 G) : 2 * ip G u - io G G ≤ ∫ p, 1 / om p * u p ^ 2 := by
    refine le_trans (le_of_eq (by rw [io]; ring)) ((((l.is c.l2).cm 2).add ((l.is (bd_om.l2 l)).cm (-1))).ge.le ⟨c.int (om_inv H), rfl⟩ fun p => ?_)
    --> p : R3 × R3  ⊢ 2 * (G p * u p) + -1 * (G p * (om p * G p)) ≤ 1 / om p * u p ^ 2
    rw [one_div, inv_mul_eq_div, le_div_iff₀ (om_pos H p)]; /-> ⊢ (2 * (G p * u p) + -1 * (G p * (om p * G p))) * om p ≤ u p ^ 2 -/ nlinarith [sq_nonneg (u p - om p * G p)]
  have l s g a : L2 (lc (size s g) a (TF s g)) := L2.lc _ _ (TF_l2 H s g)
  have key (k : ℕ × ℕ) : ∃ G, L2 G ∧ (k.1 < 2 ∧ k.2 < 4 → Sy2 k.1 k.2 G ∧ qf (size k.1 k.2) (WW k.1 k.2) (fun i => ip (TF k.1 k.2 i) u) ≤ 2 * ip G u - io G G) := by
    obtain ⟨s, g⟩ := k
    --> s g : ℕ
    --> ⊢ ∃ G, L2 G ∧ ((s, g).1 < 2 ∧ (s, g).2 < 4 → Sy2 (s, g).1 (s, g).2 G ∧ (qf (size (s, g).1 (s, g).2) (WW (s, g).1 (s, g).2) fun i => ip (TF (s, g).1 (s, g).2 i) u) ≤ 2 * ip G u - io G G)
    have e a : 2 * ip (lc (size s g) a (TF s g)) u - io (lc (size s g) a (TF s g)) (lc (size s g) a (TF s g)) =
        2 * ∑ i ∈ range (size s g), a i * ip (TF s g i) u - qf (size s g) (fun i j => io (TF s g i) (TF s g j)) a := by
      rw [ip_lc _ _ (TF_l2 H s g) c.l2, io_lc _ _ (TF_l2 H s g) (l ..)]; congr 1; refine sum_congr rfl fun i _ => ?_
      --> i : ℕ;  x✝ : i ∈ range (size s g)
      --> ⊢ a i * io (TF s g i) (lc (size s g) a (TF s g)) = ∑ j ∈ range (size s g), a i * … i j * a j
      rw [io_comm, io_lc _ _ (TF_l2 H s g) (TF_l2 H ..), mul_sum]; congr! 1; rw [io_comm]; /-> a✝ : x✝ ∈ range (size s g)  ⊢ a i * (a x✝ * io (TF s g i) (TF s g x✝)) = a i * (fun i j => io (TF s g i) (TF s g j)) i x✝ * a x✝ -/ ring
    obtain ⟨X, hX⟩ := pinv (size s g) (fun i j => io (TF s g i) (TF s g j)) fun _ _ => io_comm ..
    --> X : ℕ → ℕ → ℝ
    --> hX : ∀ (x : ℕ → ℝ) (V : ℝ), (∀ (a : ℕ → ℝ), 2 * ∑ i ∈ range (size s g), a i * x i - qf (size s g) (fun i j => io (TF s g i) (TF s g j)) a ≤ V) → ∃ a, qf (size s g) X x = ∑ i ∈ range (size s g), a i * x i ∧ ∀ i < size s g, x i = ∑ j ∈ range (size s g), io (TF s g i) (TF s g j) * a j
    obtain ⟨a, -, ha⟩ := hX _ _ fun a => (e a).ge.trans (B (l ..))
    --> a : ℕ → ℝ
    --> ha : ∀ i < size s g, ip (TF s g i) u = ∑ j ∈ range (size s g), io (TF s g i) (TF s g j) * a j
    refine ⟨_, l s g a, fun ⟨s2, g4⟩ => ⟨Sy2.lc _ (TF_sy H s2 g4), ?_⟩⟩
    --> x✝ : (s, g).1 < 2 ∧ (s, g).2 < 4;  s2 : (s, g).1 < 2;  g4 : (s, g).2 < 4
    --> ⊢ … ≤ 2 * ip (lc (size s g) a (TF s g)) u - io (lc (size s g) a (TF s g)) (lc (size s g) a (TF s g))
    have P : 0 ≤ qf _ _ a := (fact% H 26) s s2 g g4 a
    --> P : 0 ≤ qf (size s g) (fun k l => OM s g k l - ∑ i ∈ range (size s g), OM s g k i * WO s g l i) a
    rw [qf_congr (x' := a) (M' := fun k l => io (TF s g k) (TF s g l) - ∑ i ∈ range (size s g), OM s g k i * ∑ j ∈ range (i + 1), WT s g (tri i + j) * OM s g l j)
      (fun k x l y => congr_arg₂ _ (OM_eq H s2 g4 x y) (sum_congr rfl fun i m => by rw [WO, if_pos ⟨y, mem_range.1 m⟩])) fun _ _ => rfl, qf_sub,
      qf_fold _ _ _ _ (fun i j => WT s g (tri i + j)) (WW s g) fun i _ j h => by simp only [WT, hi_lo h],
      qf_congr (M := WW s g) (M' := WW s g) (x' := fun i => ip (TF s g i) u) (fun _ _ _ _ => rfl) fun i x =>
        Eq.symm ((ha i x).trans (sum_congr rfl fun k m => by rw [OM_eq H s2 g4 (mem_range.1 m) x, io_comm, mul_comm]))] at P
    --> P : 0 ≤ qf (size s g) (fun k l => io (TF s g k) (TF s g l)) a - qf (size s g) (WW s g) fun i => ip (TF s g i) u
    rw [e, solved ha]; simp only [qf] at P ⊢; linarith
  choose G lG key using key
  --> G : ℕ × ℕ → R3 × R3 → ℝ;  lG : ∀ (k : ℕ × ℕ), L2 (G k)
  --> key : ∀ (k : ℕ × ℕ), k.1 < 2 ∧ k.2 < 4 → Sy2 k.1 k.2 (G k) ∧ … ≤ 2 * ip (G k) u - io (G k) (G k)
  have L := L2.sum (range 2 ×ˢ range 4) lG
  --> L : L2 fun x => ∑ i ∈ range 2 ×ˢ range 4, G i x
  refine le_trans ?_ (B L)
  --> ⊢ … ≤ 2 * ip (fun x => ∑ i ∈ range 2 ×ˢ range 4, G i x) u - io (fun x => ∑ i ∈ range 2 ×ˢ range 4, G i x) fun x => ∑ i ∈ range 2 ×ˢ range 4, G i x
  rw [io, ip_sum _ lG c.l2, ip_sum _ lG (bd_om.l2 L), mul_sum, ← sum_sub_distrib, ← sum_product']; refine sum_le_sum fun k m => ?_
  --> k : ℕ × ℕ;  m : k ∈ range 2 ×ˢ range 4
  --> ⊢ (qf (size k.1 k.2) (WW k.1 k.2) fun i => ip (TF k.1 k.2 i) u) ≤ 2 * ip (G k) u - ip (G k) fun x => om x * ∑ i ∈ range 2 ×ˢ range 4, G i x
  have x : k.1 < 2 ∧ k.2 < 4 := by simpa only [mem_product, mem_range] using m
  rw [← io, io_comm, io, ip_sum _ lG (bd_om.l2 (lG k)), sum_eq_single_of_mem k m]; /-> ⊢ … ≤ 2 * ip (G k) u - ip (G k) fun x => om x * G k x -/ exact (key k x).2
  --> ⊢ ∀ b ∈ range 2 ×ˢ range 4, b ≠ k → (ip (G b) fun x => om x * G k x) = 0
  intro j y ne; simp only [mem_product, mem_range] at y; /-> j : ℕ × ℕ;  ne : j ≠ k;  y : j.1 < 2 ∧ j.2 < 4  ⊢ (ip (G j) fun x => om x * G k x) = 0 -/ exact (key j y).1.orth (key k x).1 y x ne

lemma pair_sum (H : Facts) {s} (s2 : s < 2) (K c : ℕ → ℕ → ℝ) :
    ∑ g ∈ range 4, ∑ i ∈ range (npair s g), mult g i / 2 * (K (pair g i 0) (pair g i 1) + (-1) ^ s * K (pair g i 1) (pair g i 0)) * (c (pair g i 0) (pair g i 1) + (-1) ^ s * c (pair g i 1) (pair g i 0)) =
    ∑ p ∈ range n, ∑ q ∈ range n, K p q * (c p q + (-1) ^ s * c q p) := by
  trans ∑ p ∈ range n, ∑ q ∈ range n, (∑ g ∈ range 4, ∑ i ∈ range (npair s g), mult g i * (same (pair g i 0) p * same (pair g i 1) q + same (pair g i 1) p * same (pair g i 0) q) : ℕ) * (K p q * (c p q + (-1) ^ s * c q p) / 2)
  --> ⊢ … = ∑ p ∈ range n, ∑ q ∈ range n, ↑(∑ g ∈ range 4, ∑ i ∈ range (npair s g), mult g i * (same (pair g i 0) p * same (pair g i 1) q + same (pair g i 1) p * same (pair g i 0) q)) * (K p q * (c p q + (-1) ^ s * c q p) / 2)
  · push_cast; simp only [sum_mul]; rw [← sum_product' (range n), sum_comm]; refine sum_congr rfl fun g x => ?_; rw [sum_comm]; refine sum_congr rfl fun i y => ?_
    --> g : ℕ;  x : g ∈ range 4;  i : ℕ;  y : i ∈ range (npair s g)
    --> ⊢ … = ∑ x ∈ range n ×ˢ range n, ↑(mult g i) * (↑(same (pair g i 0) x.1) * ↑(same (pair g i 1) x.2) + ↑(same (pair g i 1) x.1) * ↑(same (pair g i 0) x.2)) * (K x.1 x.2 * (c x.1 x.2 + (-1) ^ s * c x.2 x.1) / 2)
    obtain ⟨a, b, -⟩ := (fact% H 24) s s2 g (mem_range.1 x) i (mem_range.1 y)
    --> a : pair g i 0 < n;  b : pair g i 1 < n
    simp only [sum_product, mul_add (mult g i : ℝ), add_mul (mult g i * _ : ℝ), sum_add_distrib]; simp [same, a, b]
    --> ⊢ … = ↑(mult g i) * (K (pair g i 0) (pair g i 1) * (c (pair g i 0) (pair g i 1) + (-1) ^ s * c (pair g i 1) (pair g i 0)) / 2) + ↑(mult g i) * (K (pair g i 1) (pair g i 0) * (c (pair g i 1) (pair g i 0) + (-1) ^ s * c (pair g i 0) (pair g i 1)) / 2)
    rcases neg_one_pow_eq_or ℝ s with e | e <;> rw [e] <;> ring
  --> ⊢ ∑ p ∈ range n, ∑ q ∈ range n, ↑(∑ g ∈ range 4, ∑ i ∈ range (npair s g), mult g i * (same (pair g i 0) p * same (pair g i 1) q + same (pair g i 1) p * same (pair g i 0) q)) * (K p q * (c p q + (-1) ^ s * c q p) / 2) = …
  refine sum_congr rfl fun p x => sum_congr rfl fun q y => ?_
  --> p : ℕ;  x : p ∈ range n;  q : ℕ;  y : q ∈ range n  ⊢ … = K p q * (c p q + (-1) ^ s * c q p)
  rcases (fact% H 25) s s2 p (mem_range.1 x) q (mem_range.1 y) with ⟨rfl, rfl⟩ | e; simp; rw [e]; push_cast; /-> e : ∑ g ∈ range 4, ∑ i ∈ range (npair s g), mult g i * (same (pair g i 0) p * same (pair g i 1) q + same (pair g i 1) p * same (pair g i 0) q) = 2  ⊢ 2 * (K p q * (c p q + (-1) ^ s * c q p) / 2) = K p q * (c p q + (-1) ^ s * c q p) -/ ring

lemma pair_sum1 (H : Facts) {s g} (s2 : s < 2) (g4 : g < 4) (K c : ℕ → ℕ → ℝ) (z : ∀ p q, cl p q ≠ g → K p q = 0) :
    ∑ i ∈ range (npair s g), mult g i / 2 * (K (pair g i 0) (pair g i 1) + (-1) ^ s * K (pair g i 1) (pair g i 0)) * (c (pair g i 0) (pair g i 1) + (-1) ^ s * c (pair g i 1) (pair g i 0)) =
    ∑ p ∈ range n, ∑ q ∈ range n, K p q * (c p q + (-1) ^ s * c q p) := by
  rw [← pair_sum H s2, sum_eq_single_of_mem g (mem_range.2 g4)]; refine fun h x ne => sum_eq_zero fun i y => ?_
  --> h : ℕ;  x : h ∈ range 4;  ne : h ≠ g;  i : ℕ;  y : i ∈ range (npair s h)
  --> ⊢ ↑(mult h i) / 2 * (K (pair h i 0) (pair h i 1) + (-1) ^ s * K (pair h i 1) (pair h i 0)) * (c (pair h i 0) (pair h i 1) + (-1) ^ s * c (pair h i 1) (pair h i 0)) = 0
  have e := ((fact% H 24) s s2 h (mem_range.1 x) i (mem_range.1 y)).2.2.1.trans_ne ne
  --> e : xr (irr 0 (pair h i 0)) (irr 0 (pair h i 1)) ≠ g
  simp [z _ _ e, z _ _ ((xr_comm ..).trans_ne e)]

def zeta (u : R3 × R3 → ℝ) (a : ℕ) : ℝ := ip (Gm a) u - ∑ p ∈ range n, ∑ q ∈ range n, Gin a p q * (ip (ts (Of p) (Of q)) u + ip (ts (Of q) (Of p)) u)

lemma WW_sum (H : Facts) {u} (l : L2 u) : ∑ s ∈ range 2, ∑ g ∈ range 4, qf (size s g) (WW s g) (fun i => ip (TF s g i) u) =
    2 * s4 n (fun p q r s => cm2 p q r s * (ip (ts (Of p) (Of q)) u * ip (ts (Of r) (Of s)) u)) - ∑ a ∈ range nG, zeta u a * zeta u a := by
  obtain ⟨c, hc⟩ : ∃ c : ℕ → ℕ → ℝ, ∀ p q, ip (ts (Of p) (Of q)) u = c p q := ⟨_, fun _ _ => rfl⟩
  have w {s g i} (m : i ∈ range (npair s g)) : ip (TF s g i) u = c (pair g i 0) (pair g i 1) + (-1) ^ s * c (pair g i 1) (pair g i 0) := by
    rw [TF, if_pos (mem_range.1 m), ip_sy (Of_l2 H _) (Of_l2 H _) l, hc, hc]
  unfold WW; simp only [qf_sub, sum_sub_distrib, hc]; congr 1
  --> ⊢ (∑ x ∈ range 2, ∑ x_1 ∈ range 4, qf (size x x_1) (fun k l => if k < npair x x_1 ∧ l < npair x x_1 then ↑(mult x_1 k * mult x_1 l) / 8 * (CP x_1 k l 0 + (-1) ^ x * CP x_1 k l 1) else 0) fun i => ip (TF x x_1 i) u) = 2 * s4 n fun p q r s => cm2 p q r s * (c p q * c r s)
  · have sw p q r s : cm2 q p s r = cm2 p q r s := by simp only [cm2, cl, xr_comm, add_comm]
    trans ∑ s ∈ range 2, ∑ p ∈ range n, ∑ q ∈ range n, (∑ r ∈ range n, ∑ t ∈ range n, cm2 p q r t / 2 * (c r t + (-1) ^ s * c t r)) * (c p q + (-1) ^ s * c q p)
    --> ⊢ … = ∑ s ∈ range 2, ∑ p ∈ range n, ∑ q ∈ range n, (∑ r ∈ range n, ∑ t ∈ range n, cm2 p q r t / 2 * (c r t + (-1) ^ s * c t r)) * (c p q + (-1) ^ s * c q p)
    · refine sum_congr rfl fun s s2 => ?_; rw [mem_range] at s2; rw [← pair_sum H s2]; refine sum_congr rfl fun g g4 => ?_; rw [mem_range] at g4
      --> s : ℕ;  s2 : s < 2;  g : ℕ;  g4 : g < 4  ⊢ (long)
      simp only [qf, size, sum_range_add, add_lt_iff_neg_left, Nat.not_lt_zero, and_false, false_and, if_false, mul_zero, zero_mul, sum_const_zero, add_zero]
      have f {i} (m : i ∈ range (npair s g)) := ((fact% H 24) s s2 g g4 i (mem_range.1 m)).2.2
      --> f : ∀ {i : ℕ}, i ∈ range (npair s g) → xr (irr 0 (pair g i 0)) (irr 0 (pair g i 1)) = g ∧ i < npair 0 g
      --> ⊢ (long)
      have f' {i} (m : i ∈ range (npair s g)) := (xr_comm ..).trans (f m).1
      --> f' : ∀ {i : ℕ}, i ∈ range (npair s g) → xr (irr 0 (pair g i 1)) (irr 0 (pair g i 0)) = g  ⊢ (long)
      refine sum_congr rfl fun i x => ?_
      --> i : ℕ;  x : i ∈ range (npair s g)  ⊢ (long)
      rw [← pair_sum1 H s2 g4 _ _ fun p q h => by simp [cm2, cl, f x, h.symm], ← pair_sum1 H s2 g4 _ _ fun p q h => by simp [cm2, cl, f' x, h.symm], mul_sum, ← sum_add_distrib, mul_sum, sum_mul]
      refine sum_congr rfl fun j y => ?_
      --> j : ℕ;  y : j ∈ range (npair s g)  ⊢ (long)
      simp only [w x, w y, mem_range.1 x, mem_range.1 y, CP, cm2, cl, f x, f y, f' x, f' y, and_self, if_true, Nat.sub_zero, Nat.sub_self]; push_cast
      rcases neg_one_pow_eq_or ℝ s with e | e <;> rw [e] <;> ring
    --> ⊢ ∑ s ∈ range 2, ∑ p ∈ range n, ∑ q ∈ range n, (∑ r ∈ range n, ∑ t ∈ range n, cm2 p q r t / 2 * (c r t + (-1) ^ s * c t r)) * (c p q + (-1) ^ s * c q p) = …
    have e (F : ℕ → ℕ → ℕ → ℕ → ℝ) : s4 n F = s4 n fun p q r s => F q p s r := by simp only [s4]; rw [sum_comm]; congr! 2; /-> x✝¹ : ℕ;  a✝¹ : x✝¹ ∈ range n;  x✝ : ℕ;  a✝ : x✝ ∈ range n  ⊢ ∑ r ∈ range n, ∑ s ∈ range n, F x✝ x✝¹ r s = ∑ x ∈ range n, ∑ x_1 ∈ range n, F x✝ x✝¹ x_1 x -/ exact sum_comm
    rw [two_mul]; nth_rw 2 [e]; simp only [sum_range_succ _ 1, sum_range_one, s4, sum_mul, ← sum_add_distrib]; congr! 4 with p _ q _ r _ s; rw [sw p q]; /-> p : ℕ;  a✝³ : p ∈ range n;  q : ℕ;  a✝² : q ∈ range n;  r : ℕ;  a✝¹ : r ∈ range n;  s : ℕ;  a✝ : s ∈ range n  ⊢ cm2 p q r s / 2 * (c r s + (-1) ^ 0 * c s r) * (c p q + (-1) ^ 0 * c q p) + cm2 p q r s / 2 * (c r s + (-1) ^ 1 * c s r) * (c p q + (-1) ^ 1 * c q p) = cm2 p q r s * (c p q * c r s) + cm2 p q r s * (c q p * c s r) -/ ring
  --> ⊢ (∑ x ∈ range 2, ∑ x_1 ∈ range 4, qf (size x x_1) (fun k l => if x = 0 then ∑ a ∈ range (cnt 4 x_1), ZV x_1 a k * ZV x_1 a l else 0) fun i => ip (TF x x_1 i) u) = ∑ a ∈ range nG, zeta u a * zeta u a
  rw [sum_range_succ _ 1, sum_range_one, nG, sum_off]; refine (congr_arg₂ _ (sum_congr rfl fun g g4 => ?_) (by simp [qf])).trans (add_zero _)
  --> g : ℕ;  g4 : g ∈ range 4
  --> ⊢ (qf (size 0 g) (fun k l => if 0 = 0 then ∑ a ∈ range (cnt 4 g), ZV g a k * ZV g a l else 0) fun i => ip (TF 0 g i) u) = ∑ j ∈ range (cnt 4 g), zeta u (off 4 g + j) * zeta u (off 4 g + j)
  simp only [if_true, qf_sum, bil_sum]; refine sum_congr rfl fun a m => congr_arg (fun x => x * x) ?_
  --> a : ℕ;  m : a ∈ range (cnt 4 g)
  --> ⊢ ∑ k ∈ range (size 0 g), ip (TF 0 g k) u * ZV g a k = zeta u (off 4 g + a)
  rw [mem_range] at g4 m; have ia := irr_off g4 m
  --> g4 : g < 4;  m : a < cnt 4 g;  ia : irr 4 (off 4 g + a) = g ∧ off 4 g + a < off 4 4
  have := pair_sum1 H two_pos g4 (Gin (off 4 g + a)) c fun p q h => sum_eq_zero fun k x => by
    --> p q : ℕ;  h : cl p q ≠ g;  k : ℕ;  x : k ∈ range (terms (off 4 g + a))
    --> ⊢ tco (off 4 g + a) k * (EF (tfun (off 4 g + a) k 0) p * EF (tfun (off 4 g + a) k 1) q) = 0
    simp only [EF]; split_ifs with y z <;> try simp only [mul_zero, zero_mul]
    --> y : irr 0 p = irr 2 (tfun (off 4 g + a) k 0);  z : irr 0 q = irr 2 (tfun (off 4 g + a) k 1)
    --> ⊢ tco (off 4 g + a) k * (proj (tfun (off 4 g + a) k 0) (p - off 0 (irr 2 (tfun (off 4 g + a) k 0))) * proj (tfun (off 4 g + a) k 1) (q - off 0 (irr 2 (tfun (off 4 g + a) k 1)))) = 0
    exact (h (by rw [cl, y, z, ((fact% H 22) _ ia.2 k (mem_range.1 x)).2.2, ia.1])).elim
  --> this : ∑ i ∈ range (npair 0 g), ↑(mult g i) / 2 * (Gin (off 4 g + a) (pair g i 0) (pair g i 1) + (-1) ^ 0 * Gin (off 4 g + a) (pair g i 1) (pair g i 0)) * (c (pair g i 0) (pair g i 1) + (-1) ^ 0 * c (pair g i 1) (pair g i 0)) = ∑ p ∈ range n, ∑ q ∈ range n, Gin (off 4 g + a) p q * (c p q + (-1) ^ 0 * c q p)
  simp only [pow_zero, one_mul] at this
  --> this : ∑ x ∈ range (npair 0 g), ↑(mult g x) / 2 * (Gin (off 4 g + a) (pair g x 0) (pair g x 1) + Gin (off 4 g + a) (pair g x 1) (pair g x 0)) * (c (pair g x 0) (pair g x 1) + c (pair g x 1) (pair g x 0)) = ∑ x ∈ range n, ∑ x_1 ∈ range n, Gin (off 4 g + a) x x_1 * (c x x_1 + c x_1 x)
  simp only [zeta, hc, ← this, size, if_true, sum_range_add]; rw [sub_eq_neg_add, ← sum_neg_distrib]; congr 1
  --> ⊢ ∑ x ∈ range (npair 0 g), ip (TF 0 g x) u * ZV g a x = ∑ x ∈ range (npair 0 g), -(↑(mult g x) / 2 * (Gin (off 4 g + a) (pair g x 0) (pair g x 1) + Gin (off 4 g + a) (pair g x 1) (pair g x 0)) * (c (pair g x 0) (pair g x 1) + c (pair g x 1) (pair g x 0)))
  · exact sum_congr rfl fun i x => by rw [w x, ZV, if_neg m.not_ge, if_neg (mem_range.1 x).not_ge]; /-> i : ℕ;  x : i ∈ range (npair 0 g)  ⊢ (c (pair g i 0) (pair g i 1) + (-1) ^ 0 * c (pair g i 1) (pair g i 0)) * -(↑(mult g i) / 2 * (Gin (off 4 g + a) (pair g i 0) (pair g i 1) + Gin (off 4 g + a) (pair g i 1) (pair g i 0))) = -(↑(mult g i) / 2 * (Gin (off 4 g + a) (pair g i 0) (pair g i 1) + Gin (off 4 g + a) (pair g i 1) (pair g i 0)) * (c (pair g i 0) (pair g i 1) + c (pair g i 1) (pair g i 0))) -/ ring
  --> ⊢ ∑ x ∈ range (cnt 4 g), ip (TF 0 g (npair 0 g + x)) u * ZV g a (npair 0 g + x) = ip (Gm (off 4 g + a)) u
  · simp [ZV, m, m.not_ge, Numerics.delta, TF, extra]

lemma Ef_O (J) : Ef J = lc n (EF J) Of := by
  ext x; rw [lc, n, sum_off, sum_eq_single_of_mem (irr 2 J) (mem_range.2 (irr_lt ..))]
  --> x : R3
  --> ⊢ Ef J x = ∑ j ∈ range (cnt 0 (irr 2 J)), EF J (off 0 (irr 2 J) + j) * Of (off 0 (irr 2 J) + j) x
  · simp only [Ef, lc, EC, sum_mul]; rw [sum_comm]; /-> ⊢ ∑ y ∈ range (cnt 0 (irr 2 J)), ∑ x_1 ∈ range (cnt 1 (irr 2 J)), proj J y * orb (off 0 (irr 2 J) + y) x_1 * Bf (irr 2 J) x_1 3 x = … -/ exact sum_congr rfl fun j m => by simp [EF, Of, lc, irr_off (irr_lt ..) (mem_range.1 m), mul_sum, mul_assoc]
  --> x : R3
  --> ⊢ ∀ b ∈ range 4, b ≠ irr 2 J → ∑ j ∈ range (cnt 0 b), EF J (off 0 b + j) * Of (off 0 b + j) x = 0
  · exact fun g a ne => sum_eq_zero fun j m => by simp [EF, irr_off (mem_range.1 a) (mem_range.1 m), ne]

lemma ip_ts {f g u} (a : L2 f) (b : L2 g) (l : L2 u) : ip (ts f g) u = ip g fun y => ip f fun x => u (x, y) := by
  refine (integral_prod_symm _ ((a.ts b).int l)).trans ?_; simp only [ip, ts, ← integral_const_mul]; congr! 4; /-> x✝¹ x✝ : R3  ⊢ f x✝ * g x✝¹ * u (x✝, x✝¹) = g x✝¹ * (f x✝ * u (x✝, x✝¹)) -/ ring
lemma L2.part {f} {u : R3 × R3 → ℝ} (a : L2 f) (c : Cc u) : L2 fun y => ip f fun x => u (x, y) := by
  have m : AEStronglyMeasurable fun y => ip f fun x => u (x, y) := ((a.1.comp_fst.mul c.l2.1).prod_swap).integral_prod_right'
  refine (memLp_two_iff_integrable_sq m).2 (((c.l2.int c.l2).integral_prod_right.const_mul (ip f f)).mono' (m.pow 2) (.of_forall fun y => ?_))
  --> y : R3  ⊢ ‖(ip f fun x => u (x, y)) ^ 2‖ ≤ ip f f * ∫ (x : R3), u (x, y) * u (x, y)
  rw [Real.norm_of_nonneg (sq_nonneg _)]; /-> ⊢ (ip f fun x => u (x, y)) ^ 2 ≤ ip f f * ∫ (x : R3), u (x, y) * u (x, y) -/ exact ip_sq_le a (c.comp Prod.fst (by fun_prop) (by fun_prop) fun _ => rfl).l2

def seen (u : R3 × R3 → ℝ) (f : R3 → ℝ) (y : R3) : ℝ := ip f fun x => 1 / 2 * (u (x, y) + u (y, x))

lemma zeta_eq (H : Facts) {u} (c : Cc u) : (∀ f, L2 f → L2 (seen u f)) ∧
    ∀ a, zeta u a = ∑ m ∈ range (terms a), ∑ e ∈ range 2, tco a m * ip (Tf 1 (tfun a m (1 - e))) (seen u (Tf (-1) (tfun a m e))) := by
  have c' := c.comp Prod.swap continuous_swap continuous_swap Prod.swap_swap
  --> c' : Cc fun x => u x.swap
  have cs : Cc fun p : R3 × R3 => 1 / 2 * (u p + u p.swap) := ⟨continuous_const.mul (c.1.add c'.1), (c.2.add c'.2).mul_left⟩
  obtain ⟨x, hx⟩ : ∃ x : ℕ → R3 → ℝ, ∀ J y, ip (Tf (-1) J) (fun x => 1 / 2 * (u (x, y) + u (y, x))) = x J y := ⟨_, fun _ _ => rfl⟩
  have lx J : L2 (x J) := by have := (Tf_l2 H (-1) J).part cs; simp only [Prod.swap, hx] at this; /-> this : L2 fun y => x J y -/ exact this
  have ix J K : ip (Tf 1 K) (x J) = 1 / 2 * (ip (ts (Tf (-1) J) (Tf 1 K)) u + ip (ts (Tf 1 K) (Tf (-1) J)) u) := by
    have := ip_ts (Tf_l2 H (-1) J) (Tf_l2 H 1 K) cs.l2
    --> this : (ip (ts (Tf (-1) J) (Tf 1 K)) fun p => 1 / 2 * (u p + u p.swap)) = ip (Tf 1 K) fun y => ip (Tf (-1) J) fun x => 1 / 2 * (u (x, y) + u (x, y).swap)
    rw [ip_cm', ip_add' c.l2 c'.l2 ((Tf_l2 H ..).ts (Tf_l2 H ..))] at this; simp only [Prod.swap, hx] at this
    --> this : 1 / 2 * (ip (ts (Tf (-1) J) (Tf 1 K)) u + ip (ts (Tf (-1) J) (Tf 1 K)) fun x => u (x.2, x.1)) = ip (Tf 1 K) fun y => x J y
    rw [← this]; congr 2; rw [ip, ← int_swap]; simp only [ip, ts, Prod.swap]; congr! 2; /-> x✝ : R3 × R3  ⊢ Tf (-1) J x✝.2 * Tf 1 K x✝.1 * u (x✝.1, x✝.2) = Tf 1 K x✝.1 * Tf (-1) J x✝.2 * u x✝ -/ ring
  have ez a : zeta u a = ∑ m ∈ range (terms a), ∑ e ∈ range 2, tco a m * ip (Tf 1 (tfun a m (1 - e))) (x (tfun a m e)) := by
    rw [zeta, Gm, ip_lc _ _ (fun _ => (Jf_l2 H _).sy (Jf_l2 H _) 0) c.l2]; simp only [Gin, sum_mul]
    --> ⊢ ∑ i ∈ range (terms a), tco a i * ip (sy 0 (Jf (tfun a i 0)) (Jf (tfun a i 1))) u - ∑ x ∈ range n, ∑ q ∈ range n, ∑ i ∈ range (terms a), tco a i * (EF (tfun a i 0) x * EF (tfun a i 1) q) * (ip (ts (Of x) (Of q)) u + ip (ts (Of q) (Of x)) u) = …
    rw [← sum_product', sum_comm, ← sum_sub_distrib]; refine sum_congr rfl fun m _ => ?_
    --> m : ℕ;  x✝ : m ∈ range (terms a)
    --> ⊢ tco a m * ip (sy 0 (Jf (tfun a m 0)) (Jf (tfun a m 1))) u - ∑ x ∈ range n ×ˢ range n, tco a m * (EF (tfun a m 0) x.1 * EF (tfun a m 1) x.2) * (ip (ts (Of x.1) (Of x.2)) u + ip (ts (Of x.2) (Of x.1)) u) = …
    simp only [sum_product, sum_range_succ _ 1, sum_range_one, ix, Nat.sub_zero, Nat.sub_self, mul_assoc, ← mul_sum]; generalize tfun a m 0 = J; generalize tfun a m 1 = K
    --> J K : ℕ
    --> ⊢ tco a m * ip (sy 0 (Jf J) (Jf K)) u - tco a m * ∑ x ∈ range n, EF J x * ∑ i ∈ range n, EF K i * (ip (ts (Of x) (Of i)) u + ip (ts (Of i) (Of x)) u) = tco a m * (1 / 2 * (ip (ts (Tf (-1) J) (Tf 1 K)) u + ip (ts (Tf 1 K) (Tf (-1) J)) u)) + tco a m * (1 / 2 * (ip (ts (Tf (-1) K) (Tf 1 J)) u + ip (ts (Tf 1 J) (Tf (-1) K)) u))
    have i s t J K := ((Tf_l2 H s J).ts (Tf_l2 H t K)).is c.l2
    --> i : ∀ (s t : ℝ) (J K : ℕ), Is (fun x => ts (Tf s J) (Tf t K) x * u x) (ip (ts (Tf s J) (Tf t K)) u)
    have := (((Jf_l2 H J).sy (Jf_l2 H K) 0).is c.l2).eq ((((((i (-1) 1 J K).add (i 1 (-1) K J)).add (i (-1) 1 K J)).add (i 1 (-1) J K)).cm (1 / 2)).add
      (Is.sum (range n) fun p => (Is.sum (range n) fun q => ((((Of_l2 H p).ts (Of_l2 H q)).is c.l2).add (((Of_l2 H q).ts (Of_l2 H p)).is c.l2)).cm (EF K q)).cm (EF J p))) fun z => by
        --> z : R3 × R3
        --> ⊢ sy 0 (Jf J) (Jf K) z * u z = 1 / 2 * (ts (Tf (-1) J) (Tf 1 K) z * u z + ts (Tf 1 K) (Tf (-1) J) z * u z + ts (Tf (-1) K) (Tf 1 J) z * u z + ts (Tf 1 J) (Tf (-1) K) z * u z) + ∑ i ∈ range n, EF J i * ∑ i_1 ∈ range n, EF K i_1 * (ts (Of i) (Of i_1) z * u z + ts (Of i_1) (Of i) z * u z)
        have : ∑ p ∈ range n, EF J p * ∑ q ∈ range n, EF K q * (ts (Of p) (Of q) z * u z + ts (Of q) (Of p) z * u z) = (Ef J z.1 * Ef K z.2 + Ef J z.2 * Ef K z.1) * u z := by
          simp only [Ef_O, lc, sum_mul_sum]; simp only [← sum_add_distrib, sum_mul, mul_sum, ts]; congr! 2; /-> a✝¹ : x✝¹ ∈ range n;  a✝ : x✝ ∈ range n  ⊢ EF J x✝¹ * (EF K x✝ * (Of x✝¹ z.1 * Of x✝ z.2 * u z + Of x✝ z.1 * Of x✝¹ z.2 * u z)) = (EF J x✝¹ * Of x✝¹ z.1 * (EF K x✝ * Of x✝ z.2) + EF J x✝¹ * Of x✝¹ z.2 * (EF K x✝ * Of x✝ z.1)) * u z -/ ring
        rw [this]; simp only [sy, ts, Tf]; /-> ⊢ (Jf J z.1 * Jf K z.2 + (-1) ^ 0 * (Jf K z.1 * Jf J z.2)) * u z = 1 / 2 * ((Jf J z.1 + -1 * Ef J z.1) * (Jf K z.2 + 1 * Ef K z.2) * u z + (Jf K z.1 + 1 * Ef K z.1) * (Jf J z.2 + -1 * Ef J z.2) * u z + (Jf K z.1 + -1 * Ef K z.1) * (Jf J z.2 + 1 * Ef J z.2) * u z + (Jf J z.1 + 1 * Ef J z.1) * (Jf K z.2 + -1 * Ef K z.2) * u z) + (Ef J z.1 * Ef K z.2 + Ef J z.2 * Ef K z.1) * u z -/ ring
    --> this : ip (sy 0 (Jf J) (Jf K)) u = 1 / 2 * (ip (ts (Tf (-1) J) (Tf 1 K)) u + ip (ts (Tf 1 K) (Tf (-1) J)) u + ip (ts (Tf (-1) K) (Tf 1 J)) u + ip (ts (Tf 1 J) (Tf (-1) K)) u) + ∑ i ∈ range n, EF J i * ∑ i_1 ∈ range n, EF K i_1 * (ip (ts (Of i) (Of i_1)) u + ip (ts (Of i_1) (Of i)) u)
    rw [this]; /-> ⊢ tco a m * (1 / 2 * (ip (ts (Tf (-1) J) (Tf 1 K)) u + ip (ts (Tf 1 K) (Tf (-1) J)) u + ip (ts (Tf (-1) K) (Tf 1 J)) u + ip (ts (Tf 1 J) (Tf (-1) K)) u) + ∑ i ∈ range n, EF J i * ∑ i_1 ∈ range n, EF K i_1 * (ip (ts (Of i) (Of i_1)) u + ip (ts (Of i_1) (Of i)) u)) - … = … -/ ring
  exact ⟨fun f l => l.part cs, by simpa only [show ∀ J, x J = seen u (Tf (-1) J) from fun J => funext fun y => (hx J y).symm] using ez⟩

lemma gem_cost (H : Facts) (z : ℕ → ℝ) : qf nG (fun a b => ∑ m ∈ range (terms a), tco a m * NN1 a b m) z ≤ ∑ a ∈ range nG, (if a = 0 then 2 else 1) * (z a * z a) := by
  have P : 0 ≤ qf _ _ z := (fact% H 23) z
  --> P : 0 ≤ qf nG (fun a b => ↑(if a = 0 then 2 else 1) * delta a b - ∑ m ∈ range (terms a), tco a m * NN1 a b m) z
  rw [qf_sub, sub_nonneg] at P; refine P.trans (sum_le_sum fun a m => le_of_eq ?_)
  --> P : qf nG (fun a b => …) z ≤ qf nG (fun a b => ↑(if a = 0 then 2 else 1) * delta a b) z;  a : ℕ
  --> m : a ∈ range nG
  --> ⊢ ∑ j ∈ range nG, z a * (fun a b => ↑(if a = 0 then 2 else 1) * delta a b) a j * z j = …
  rw [sum_eq_single_of_mem a m fun b _ ne => by simp [Numerics.delta, ne.symm]]; simp only [Numerics.delta, if_true]; push_cast; /-> ⊢ z a * ((if a = 0 then 2 else 1) * 1) * z a = (if a = 0 then 2 else 1) * (z a * z a) -/ ring

/-- What the geminals see outside the orbitals is paid for by the spare one-electron energy. -/
lemma geminals (H : Facts) {u} (c : Cc u) {V : R3 → ℝ} (iV : Integrable V) (h : ∀ y (a : ℕ → ℝ), (∀ J, core J = 1 → a J = 0) →
      2 * ∑ J ∈ range nJ, a J * seen u (Tf (-1) J) y - qf nJ BB a ≤ V y) :
    ∑ a ∈ range nG, zeta u a * zeta u a ≤ (∫ y, V y) + (fun z => z * z) (if 0 < nG then zeta u 0 else 0) := by
  obtain ⟨lx, ez⟩ := zeta_eq H c; replace lx J := lx _ (Tf_l2 H (-1) J)
  --> ez : ∀ (a : ℕ), zeta u a = ∑ m ∈ range (terms a), ∑ e ∈ range 2, tco a m * ip (Tf 1 (tfun a m (1 - e))) (seen u (Tf (-1) (tfun a m e)))
  --> lx : ∀ (J : ℕ), L2 (seen u (Tf (-1) J))
  obtain ⟨x, hx⟩ : ∃ x : ℕ → R3 → ℝ, ∀ J, seen u (Tf (-1) J) = x J := ⟨_, fun _ => rfl⟩
  obtain ⟨z, hz⟩ : ∃ z : ℕ → ℝ, ∀ a, z a = if a = 0 then 0 else zeta u a := ⟨_, fun _ => rfl⟩
  have sp : ∑ a ∈ range nG, zeta u a * zeta u a = ∑ a ∈ range nG, z a * z a + (fun z => z * z) (if 0 < nG then zeta u 0 else 0) := by
    cases nG <;> simp [sum_range_succ', hz]
  simp only [hx] at h lx ez
  --> h : ∀ (y : R3) (a : ℕ → ℝ), (∀ (J : ℕ), core J = 1 → a J = 0) → 2 * ∑ x_1 ∈ range nJ, a x_1 * x x_1 y - qf nJ BB a ≤ V y
  --> lx : ∀ (J : ℕ), L2 (x J)
  --> ez : ∀ (a : ℕ), zeta u a = ∑ x_1 ∈ range (terms a), ∑ x_2 ∈ range 2, tco a x_1 * ip (Tf 1 (tfun a x_1 (1 - x_2))) (x (tfun a x_1 x_2))
  let T := (range nG).sigma fun a => range (terms a) ×ˢ range 2
  let J (t : (_ : ℕ) × ℕ × ℕ) := tfun t.1 t.2.1 t.2.2
  let K (t : (_ : ℕ) × ℕ × ℕ) := tfun t.1 t.2.1 (1 - t.2.2)
  let b (t : (_ : ℕ) × ℕ × ℕ) := z t.1 * tco t.1 t.2.1
  have col (b : _ → ℝ) (F : ℕ → ℝ) : ∑ j ∈ range nJ, (∑ t ∈ T, if J t = j then b t else 0) * F j = ∑ t ∈ T, b t * F (J t) := by
    simp only [sum_mul]; rw [sum_comm]; refine sum_congr rfl fun ⟨a, m, e⟩ k => ?_
    --> x✝ : (_ : ℕ) × ℕ × ℕ;  a m e : ℕ;  k : ⟨a, (m, e)⟩ ∈ T
    --> ⊢ ∑ x ∈ range nJ, (if J ⟨a, (m, e)⟩ = x then b ⟨a, (m, e)⟩ else 0) * F x = b ⟨a, (m, e)⟩ * F (J ⟨a, (m, e)⟩)
    simp only [T, mem_sigma, mem_product, mem_range] at k; have f := (fact% H 22) a k.1 m k.2.1; have := k.2.2
    --> k : a < nG ∧ m < terms a ∧ e < 2
    --> f : tfun a m 0 < nJ ∧ tfun a m 1 < nJ ∧ xr (irr 2 (tfun a m 0)) (irr 2 (tfun a m 1)) = irr 4 a
    --> this : e < 2
    interval_cases e <;> simp [J, f.1, f.2.1]
  have I := (((Is.sum T fun t => ((Tf_l2 H 1 (K t)).is (lx (J t))).cm (b t)).cm 2).add
    ((Is.sum T fun t => Is.sum T fun s => ((Tf_l2 H 1 (K t)).is (Tf_l2 H 1 (K s))).cm (b t * b s * BB (J t) (J s))).cm (-1))).ge.le ⟨iV, rfl⟩ fun y => by
      --> y : R3
      --> ⊢ 2 * ∑ i ∈ T, b i * (Tf 1 (K i) y * x (J i) y) + -1 * ∑ i ∈ T, ∑ i_1 ∈ T, b i * b i_1 * BB (J i) (J i_1) * (Tf 1 (K i) y * Tf 1 (K i_1) y) ≤ V y
      refine le_trans (le_of_eq ?_) (h y (fun j => ∑ t ∈ T, if J t = j then b t * Tf 1 (K t) y else 0) fun j cj => sum_eq_zero fun ⟨a, m, e⟩ k => by
        --> j : ℕ;  cj : core j = 1;  x✝ : (_ : ℕ) × ℕ × ℕ;  a m e : ℕ;  k : ⟨a, (m, e)⟩ ∈ T
        --> ⊢ (if J ⟨a, (m, e)⟩ = j then b ⟨a, (m, e)⟩ * Tf 1 (K ⟨a, (m, e)⟩) y else 0) = 0
        simp only [T, mem_sigma, mem_product, mem_range] at k; have f := (fact% H 29) a k.1 m k.2.1 e k.2.2
        --> k : a < nG ∧ m < terms a ∧ e < 2;  f : core (tfun a m e) = same a 0
        by_cases a0 : a = 0; simp [b, hz, a0]; /-> a0 : ¬a = 0 -/ exact if_neg (by rintro rfl; /-> cj : core (J ⟨a, (m, e)⟩) = 1  ⊢ False -/ simp [J, f, same, a0] at cj))
      --> ⊢ … = 2 * ∑ x_1 ∈ range nJ, (∑ t ∈ T, if J t = x_1 then b t * Tf 1 (K t) y else 0) * x x_1 y - qf nJ BB fun j => ∑ t ∈ T, if J t = j then b t * Tf 1 (K t) y else 0
      simp only [qf, mul_assoc (∑ _ ∈ T, _), ← mul_sum, mul_comm (BB _ _), col]; rw [neg_one_mul, ← sub_eq_add_neg]; congr 1
      --> ⊢ 2 * ∑ i ∈ T, b i * (Tf 1 (K i) y * x (J i) y) = 2 * ∑ t ∈ T, b t * Tf 1 (K t) y * x (J t) y
      · simp only [mul_assoc]
      --> ⊢ … = ∑ t ∈ T, b t * Tf 1 (K t) y * ∑ t_1 ∈ T, b t_1 * Tf 1 (K t_1) y * BB (J t) (J t_1)
      · simp only [mul_sum]; congr! 2; /-> x✝¹ : (_ : ℕ) × ℕ × ℕ;  a✝¹ : x✝¹ ∈ T;  x✝ : (_ : ℕ) × ℕ × ℕ;  a✝ : x✝ ∈ T  ⊢ b x✝¹ * b x✝ * BB (J x✝¹) (J x✝) * (Tf 1 (K x✝¹) y * Tf 1 (K x✝) y) = b x✝¹ * Tf 1 (K x✝¹) y * (b x✝ * Tf 1 (K x✝) y * BB (J x✝¹) (J x✝)) -/ ring
  --> I : 2 * ∑ i ∈ T, b i * ip (Tf 1 (K i)) (x (J i)) + -1 * ∑ i ∈ T, ∑ i_1 ∈ T, b i * b i_1 * BB (J i) (J i_1) * ip (Tf 1 (K i)) (Tf 1 (K i_1)) ≤ ∫ (x : R3), V x
  have e1 : ∑ t ∈ T, b t * ip (Tf 1 (K t)) (x (J t)) = ∑ a ∈ range nG, z a * z a := by
    simp only [T, sum_sigma, sum_product, b, mul_assoc, ← mul_sum _ _ (z _), J, K, ← ez]; congr! 1; rw [hz]; /-> x✝ : ℕ;  a✝ : x✝ ∈ range nG  ⊢ (if x✝ = 0 then 0 else zeta u x✝) * zeta u x✝ = (if x✝ = 0 then 0 else zeta u x✝) * if x✝ = 0 then 0 else zeta u x✝ -/ split_ifs <;> simp
  have P := (gem_cost H z).trans_eq (sum_congr (g := fun a => z a * z a) rfl fun a _ => by split_ifs with e <;> simp [hz, e])
  --> P : qf nG (fun a b => ∑ m ∈ range (terms a), tco a m * NN1 a b m) z ≤ ∑ a ∈ range nG, z a * z a
  have e2 : ∑ t ∈ T, ∑ s ∈ T, b t * b s * BB (J t) (J s) * ip (Tf 1 (K t)) (Tf 1 (K s)) = qf nG (fun a b => ∑ m ∈ range (terms a), tco a m * NN1 a b m) z := by
    simp only [T, sum_sigma, qf]; refine sum_congr rfl fun a _ => ?_; rw [sum_comm]; refine sum_congr rfl fun a' _ => ?_
    --> a : ℕ;  x✝¹ : a ∈ range nG;  a' : ℕ;  x✝ : a' ∈ range nG
    --> ⊢ ∑ x ∈ range (terms a) ×ˢ range 2, ∑ s ∈ range (terms a') ×ˢ range 2, b ⟨a, x⟩ * b ⟨a', s⟩ * BB (J ⟨a, x⟩) (J ⟨a', s⟩) * ip (Tf 1 (K ⟨a, x⟩)) (Tf 1 (K ⟨a', s⟩)) = (z a * ∑ m ∈ range (terms a), tco a m * NN1 a a' m) * z a'
    rw [sum_product, mul_sum, sum_mul]; refine sum_congr rfl fun m k => ?_
    --> m : ℕ;  k : m ∈ range (terms a)
    --> ⊢ ∑ y ∈ range 2, ∑ s ∈ range (terms a') ×ˢ range 2, b ⟨a, (m, y)⟩ * b ⟨a', s⟩ * BB (J ⟨a, (m, y)⟩) (J ⟨a', s⟩) * ip (Tf 1 (K ⟨a, (m, y)⟩)) (Tf 1 (K ⟨a', s⟩)) = z a * (tco a m * NN1 a a' m) * z a'
    simp only [NN1, if_pos (mem_range.1 k), sum_product, mul_sum, sum_mul, SP_eq H, J, K, b]; congr! 3; /-> a✝² : x✝² ∈ range 2;  a✝¹ : x✝¹ ∈ range (terms a');  a✝ : x✝ ∈ range 2  ⊢ z a * tco a m * (z a' * tco a' x✝¹) * BB (tfun a m x✝²) (tfun a' x✝¹ x✝) * SP (tfun a m (1 - x✝²)) (tfun a' x✝¹ (1 - x✝)) = z a * (tco a m * (tco a' x✝¹ * (BB (tfun a m x✝²) (tfun a' x✝¹ x✝) * SP (tfun a m (1 - x✝²)) (tfun a' x✝¹ (1 - x✝))))) * z a' -/ ring
  linarith

/-- The core geminal as a sum of products, given a factorization of `BB`. -/
lemma core_geminal (H : Facts) (W : ℕ → ℕ → ℝ) (hW : ∀ J < nJ, ∀ K < nJ, BB J K = ∑ k ∈ range nJ, W k J * W k K) :
    ∃ (t : ℕ → ℝ) (b : ℕ → R3 → ℝ), (∀ k, L2 (b k)) ∧ (∀ k, ip (b k) (b k) ≤ 1) ∧ ∑ k ∈ range nJ, t k ^ 2 ≤ 2 ∧ ∀ u, Cc u → ∀ y : ℕ → R3 → ℝ, (∀ k, L2 (y k)) →
      (∀ J < nJ, core J = 1 → seen u (Tf (-1) J) = lc nJ (W · J) y) → (if 0 < nG then zeta u 0 else 0) = ∑ k ∈ range nJ, t k * ip (b k) (y k) := by
  by_cases p : 0 < nG; swap
  --> p : ¬0 < nG
  · exact ⟨0, fun _ _ => 0, fun _ => MemLp.zero', by simp [ip], by simp, by simp [p]⟩
  --> p : 0 < nG
  obtain ⟨T, hT⟩ : ∃ T, T = range (terms 0) ×ˢ range 2 := ⟨_, rfl⟩
  have ok {t} (m : t ∈ T) : tfun 0 t.1 t.2 < nJ ∧ core (tfun 0 t.1 t.2) = 1 := by
    obtain ⟨i, e⟩ := t; simp only [hT, mem_product, mem_range] at m; have f := (fact% H 22) 0 p i m.1; have := m.2
    --> i e : ℕ;  m : i < terms 0 ∧ e < 2
    --> f : tfun 0 i 0 < nJ ∧ tfun 0 i 1 < nJ ∧ xr (irr 2 (tfun 0 i 0)) (irr 2 (tfun 0 i 1)) = irr 4 0
    --> this : e < 2  ⊢ tfun 0 (i, e).1 (i, e).2 < nJ ∧ core (tfun 0 (i, e).1 (i, e).2) = 1
    exact ⟨by interval_cases e; exacts [f.1, f.2.1], (fact% H 29) 0 p i m.1 e m.2⟩
  obtain ⟨M, hM⟩ : ∃ M : ℕ → R3 → ℝ, ∀ k, M k = fun x => ∑ t ∈ T, tco 0 t.1 * W k (tfun 0 t.1 t.2) * Tf 1 (tfun 0 t.1 (1 - t.2)) x := ⟨_, fun _ => rfl⟩
  have lM k : L2 (M k) := hM k ▸ L2.sum _ fun _ => (Tf_l2 H ..).cm _
  have iM k {f} (l : L2 f) : ip (M k) f = ∑ t ∈ T, tco 0 t.1 * W k (tfun 0 t.1 t.2) * ip (Tf 1 (tfun 0 t.1 (1 - t.2))) f := by
    rw [hM, ip_sum _ (fun _ => (Tf_l2 H ..).cm _) l]; /-> ⊢ ∑ i ∈ T, ip (fun x => tco 0 i.1 * W k (tfun 0 i.1 i.2) * Tf 1 (tfun 0 i.1 (1 - i.2)) x) f = … -/ simp only [ip_cm]
  refine ⟨fun k => √(ip (M k) (M k)), fun k x => (√(ip (M k) (M k)))⁻¹ * M k x, fun k => (lM k).cm _, fun k => ?_, ?_, fun u c y ly h => ?_⟩
  --> k : ℕ
  --> ⊢ ip ((fun k x => (√(ip (M k) (M k)))⁻¹ * M k x) k) ((fun k x => (√(ip (M k) (M k)))⁻¹ * M k x) k) ≤ 1
  · rw [ip_cm, ip_cm', ← mul_assoc, ← mul_inv, Real.mul_self_sqrt (ip_nonneg _)]; /-> ⊢ (ip (M k) (M k))⁻¹ * ip (M k) (M k) ≤ 1 -/ exact inv_mul_le_one
  --> ⊢ ∑ k ∈ range nJ, (fun k => √(ip (M k) (M k))) k ^ 2 ≤ 2
  · have C : ∑ m ∈ range (terms 0), tco 0 m * NN1 0 0 m ≤ 2 := by simpa +contextual [qf, p] using gem_cost H fun a => if a = 0 then 1 else 0
    refine le_of_eq_of_le ?_ C; simp only [Real.sq_sqrt (ip_nonneg _)]; simp only [iM _ (lM _)]; simp only [ip_comm _ (M _), iM _ (Tf_l2 H ..), mul_sum]
    --> ⊢ ∑ x ∈ range nJ, ∑ x_1 ∈ T, ∑ i ∈ T, tco 0 x_1.1 * W x (tfun 0 x_1.1 x_1.2) * (tco 0 i.1 * W x (tfun 0 i.1 i.2) * ip (Tf 1 (tfun 0 i.1 (1 - i.2))) (Tf 1 (tfun 0 x_1.1 (1 - x_1.2)))) = ∑ m ∈ range (terms 0), tco 0 m * NN1 0 0 m
    rw [sum_comm, sum_congr rfl fun t a => sum_comm.trans (sum_congr (g := fun s : ℕ × ℕ => tco 0 t.1 * (tco 0 s.1 * (BB (tfun 0 t.1 t.2) (tfun 0 s.1 s.2) *
      SP (tfun 0 t.1 (1 - t.2)) (tfun 0 s.1 (1 - s.2))))) rfl fun s b => by rw [hW _ (ok a).1 _ (ok b).1, ip_comm, SP_eq H]; simp only [sum_mul, mul_sum]; congr! 1; /-> t : ℕ × ℕ;  a : t ∈ T;  s : ℕ × ℕ;  b : s ∈ T;  x✝ : ℕ;  a✝ : x✝ ∈ range nJ  ⊢ tco 0 t.1 * W x✝ (tfun 0 t.1 t.2) * (tco 0 s.1 * W x✝ (tfun 0 s.1 s.2) * SP (tfun 0 t.1 (1 - t.2)) (tfun 0 s.1 (1 - s.2))) = tco 0 t.1 * (tco 0 s.1 * (W x✝ (tfun 0 t.1 t.2) * W x✝ (tfun 0 s.1 s.2) * SP (tfun 0 t.1 (1 - t.2)) (tfun 0 s.1 (1 - s.2)))) -/ ring)]
    --> ⊢ ∑ t ∈ T, ∑ s ∈ T, tco 0 t.1 * (tco 0 s.1 * (BB (tfun 0 t.1 t.2) (tfun 0 s.1 s.2) * SP (tfun 0 t.1 (1 - t.2)) (tfun 0 s.1 (1 - s.2)))) = …
    simp only [hT, sum_product, ← mul_sum]; /-> ⊢ ∑ x ∈ range (terms 0), tco 0 x * ∑ i ∈ range 2, ∑ x_1 ∈ range (terms 0), tco 0 x_1 * ∑ x_2 ∈ range 2, BB (tfun 0 x i) (tfun 0 x_1 x_2) * SP (tfun 0 x (1 - i)) (tfun 0 x_1 (1 - x_2)) = … -/ exact sum_congr rfl fun m k => by rw [NN1, if_pos (mem_range.1 k)]
  --> u : R3 × R3 → ℝ;  c : Cc u;  y : ℕ → R3 → ℝ;  ly : ∀ (k : ℕ), L2 (y k)
  --> h : ∀ J < nJ, core J = 1 → seen u (Tf (-1) J) = lc nJ (fun x => W x J) y
  --> ⊢ (if 0 < nG then zeta u 0 else 0) = ∑ k ∈ range nJ, (fun k => √(ip (M k) (M k))) k * ip ((fun k x => (√(ip (M k) (M k)))⁻¹ * M k x) k) (y k)
  have e k : √(ip (M k) (M k)) * ((√(ip (M k) (M k)))⁻¹ * ip (M k) (y k)) = ip (M k) (y k) := by
    rcases (ip_nonneg (M k)).eq_or_lt' with z | z
    --> z : ip (M k) (M k) = 0
    · have := ip_sq_le (lM k) (ly k); simp [z] at this; /-> this : ip (M k) (y k) = 0 -/ simp [this]
    --> z : 0 < ip (M k) (M k)
    · exact mul_inv_cancel_left₀ (by positivity) _
  simp only [ip_cm, e]; simp only [iM _ (ly _)]; rw [if_pos p, (zeta_eq H c).2, ← sum_product', ← hT, sum_comm]
  --> ⊢ ∑ x ∈ T, tco 0 x.1 * ip (Tf 1 (tfun 0 x.1 (1 - x.2))) (seen u (Tf (-1) (tfun 0 x.1 x.2))) = ∑ y_1 ∈ T, ∑ x ∈ range nJ, tco 0 y_1.1 * W x (tfun 0 y_1.1 y_1.2) * ip (Tf 1 (tfun 0 y_1.1 (1 - y_1.2))) (y x)
  exact sum_congr rfl fun t m => by rw [h _ (ok m).1 (ok m).2, ip_lc' _ _ ly (Tf_l2 H ..)]; /-> t : ℕ × ℕ;  m : t ∈ T  ⊢ tco 0 t.1 * ∑ i ∈ range nJ, W i (tfun 0 t.1 t.2) * ip (Tf 1 (tfun 0 t.1 (1 - t.2))) (y i) = ∑ x ∈ range nJ, tco 0 t.1 * W x (tfun 0 t.1 t.2) * ip (Tf 1 (tfun 0 t.1 (1 - t.2))) (y x) -/ simp only [mul_sum, mul_assoc]

open scoped MatrixOrder in
lemma BB_factor (H : Facts) : ∃ W V : ℕ → ℕ → ℝ, (∀ J < nJ, ∀ K < nJ, BB J K = ∑ k ∈ range nJ, W k J * W k K) ∧
    (∀ (x : ℕ → ℝ), ∀ J < nJ, x J = ∑ k ∈ range nJ, W k J * ∑ K ∈ range nJ, V k K * x K) ∧ ∀ y : ℕ → ℝ, ∃ a : ℕ → ℝ, ∀ k < nJ, ∑ J ∈ range nJ, a J * W k J = y k := by
  obtain ⟨ε, e0, pd⟩ : ∃ ε : ℝ, 0 < ε ∧ ∀ a, 0 ≤ qf nJ (fun J K => BB J K - ε * Numerics.delta J K) a := ⟨_, by norm_num, fact% H 27⟩
  replace pd a : ∑ i ∈ range nJ, ε * a i ^ 2 ≤ qf nJ BB a := by
    have := pd a; rw [qf_sub, sub_nonneg] at this; /-> this : qf nJ (fun J K => ε * delta J K) a ≤ qf nJ BB a -/ exact le_of_eq_of_le (sum_congr rfl fun i m => by simp [Numerics.delta, mem_range.1 m]; ring) this
  obtain ⟨ex, he⟩ : ∃ ex : (Fin nJ → ℝ) → ℕ → ℝ, ∀ v (i : Fin nJ), ex v i = v i := ⟨fun v i => if h : i < nJ then v ⟨i, h⟩ else 0, by simp⟩
  have P : (Matrix.of fun i j : Fin nJ => BB i j).PosDef := by
    refine .of_dotProduct_mulVec_pos (by ext J K; change BB K J = BB J K; simp only [BB, gram_ker.1 (brow J), eq_comm]) fun y ne => ?_
    --> y : Fin nJ → ℝ;  ne : y ≠ 0  ⊢ 0 < star y ⬝ᵥ (Matrix.of fun i j => BB ↑i ↑j).mulVec y
    obtain ⟨i, (hi : y i ≠ 0)⟩ := Function.ne_iff.1 ne
    --> i : Fin nJ;  hi : y i ≠ 0
    have := pd (ex y); simp only [qf, sum_range, he, mul_assoc, ← mul_sum _ _ (y _)] at this
    --> this : ∑ x, ε * y x ^ 2 ≤ ∑ x, y x * ∑ i, BB ↑x ↑i * y i
    exact (sum_pos' (fun _ _ => by positivity) ⟨i, mem_univ _, by positivity⟩).trans_le this
  obtain ⟨W, hW⟩ := CStarAlgebra.nonneg_iff_eq_star_mul_self.1 P.posSemidef.nonneg
  --> W : Matrix (Fin nJ) (Fin nJ) ℝ;  hW : (Matrix.of fun i j => BB ↑i ↑j) = star W * W
  obtain ⟨V, hV⟩ := (isUnit_of_mul_isUnit_left (hW ▸ P.isUnit)).exists_right_inv
  --> V : Matrix (Fin nJ) (Fin nJ) ℝ;  hV : star W * V = 1
  refine ⟨fun i j => ex (fun i => ex (W i) j) i, fun i j => ex (fun i => ex (V i) j) i, fun J a K b => ?_, fun x J a => ?_, fun y => ?_⟩
  --> J : ℕ;  a : J < nJ;  K : ℕ;  b : K < nJ
  --> ⊢ BB J K = ∑ k ∈ range nJ, (fun i j => ex (fun i => ex (W i) j) i) k J * (fun i j => ex (fun i => ex (W i) j) i) k K
  · lift J to Fin nJ using a; lift K to Fin nJ using b; simp only [sum_range, he]; /-> J K : Fin nJ  ⊢ BB ↑J ↑K = ∑ x, W x J * W x K -/ exact congr_fun₂ hW J K
  --> x : ℕ → ℝ;  J : ℕ;  a : J < nJ
  --> ⊢ x J = ∑ k ∈ range nJ, (fun i j => ex (fun i => ex (W i) j) i) k J * ∑ K ∈ range nJ, (fun i j => ex (fun i => ex (V i) j) i) k K * x K
  · lift J to Fin nJ using a; simp only [sum_range, he]
    --> J : Fin nJ  ⊢ x ↑J = ∑ x_1, W x_1 J * ∑ x_2, V x_1 x_2 * x ↑x_2
    exact congr_fun (show (fun i : Fin nJ => x i) = (star W).mulVec (V.mulVec fun i => x i) by rw [Matrix.mulVec_mulVec, hV, Matrix.one_mulVec]) J
  --> y : ℕ → ℝ  ⊢ ∃ a, ∀ k < nJ, ∑ J ∈ range nJ, a J * (fun i j => ex (fun i => ex (W i) j) i) k J = y k
  obtain ⟨a, ha⟩ := (Matrix.mulVec_surjective_iff_isUnit (A := W)).2 (isUnit_of_mul_isUnit_right (x := star W) (hW ▸ P.isUnit)) fun i => y i
  --> a : Fin nJ → ℝ;  ha : W.mulVec a = fun i => y ↑i
  refine ⟨ex a, fun k h => ?_⟩; lift k to Fin nJ using h; simp only [sum_range, he, mul_comm (a _)]; /-> k : Fin nJ  ⊢ ∑ x, W k x * a x = y ↑k -/ exact congr_fun ha k
end

section
/-! ### The bound -/
open Numerics

def Ureg (s : ℝ) (x : R3) : ℝ := Us x - Zc * eps 0 * (1 / (DD2 0 0 x + s)) - eps 1 * (1 / (DD2 1 0 x + s)) - eps 1 * (1 / (DD2 1 1 x + s))
lemma Ureg_cont {s} (p : 0 < s) : Continuous (Ureg s) := by
  have c a b : Continuous fun x => 1 / (DD2 a b x + s) := continuous_const.div (by fun_prop) fun x => (add_pos_of_nonneg_of_pos (d2_nonneg _ x) p).ne'
  exact ((bd_Us.1.sub ((c 0 0).const_mul _)).sub ((c 1 0).const_mul _)).sub ((c 1 1).const_mul _)

lemma bounds (H : Facts) {s} (p : 0 < s) : Bounds (Ureg s) (fun p => 1 / om p) c0 := by
  obtain ⟨W, V, hW, hV, onto⟩ := BB_factor H
  --> W V : ℕ → ℕ → ℝ;  hW : ∀ J < nJ, ∀ K < nJ, BB J K = ∑ k ∈ range nJ, W k J * W k K
  --> hV : ∀ (x : ℕ → ℝ), ∀ J < nJ, x J = ∑ k ∈ range nJ, W k J * ∑ K ∈ range nJ, V k K * x K
  --> onto : ∀ (y : ℕ → ℝ), ∃ a, ∀ k < nJ, ∑ J ∈ range nJ, a J * W k J = y k
  obtain ⟨t, b, lb, nb, ht, hb⟩ := core_geminal H W hW
  --> t : ℕ → ℝ;  b : ℕ → R3 → ℝ;  lb : ∀ (k : ℕ), L2 (b k);  nb : ∀ (k : ℕ), ip (b k) (b k) ≤ 1
  --> ht : ∑ k ∈ range nJ, t k ^ 2 ≤ 2
  --> hb : ∀ (u : R3 × R3 → ℝ), Cc u → ∀ (y : ℕ → R3 → ℝ), (∀ (k : ℕ), L2 (y k)) → (∀ J < nJ, core J = 1 → seen u (Tf (-1) J) = lc nJ (fun x => W x J) y) → (if 0 < nG then zeta u 0 else 0) = ∑ k ∈ range nJ, t k * ip (b k) (y k)
  have qB a : qf nJ BB a = ∑ k ∈ range nJ, (∑ J ∈ range nJ, a J * W k J) * ∑ J ∈ range nJ, a J * W k J := by
    rw [qf_congr hW fun _ _ => rfl]; /-> ⊢ qf nJ (fun i j => ∑ k ∈ range nJ, W k i * W k j) a = … -/ simp only [qf_sum, bil_sum]
  have qD y : qf nJ Numerics.delta y = ∑ k ∈ range nJ, y k * y k := sum_congr rfl fun a m => by simp [Numerics.delta, mem_range.1 m]
  have ex (c : ℕ → ℝ) : ∃ f : ℕ → R3 → ℝ, (∀ k, L2 (f k)) ∧ ∀ u, L2 u → (∀ J < nJ, c J * ip (Tf (-1) J) u = ∑ k ∈ range nJ, W k J * ip (f k) u) ∧
      IsGreatest (Set.range fun a => 2 * ∑ J ∈ range nJ, a J * (c J * ip (Tf (-1) J) u) - qf nJ BB a) (∑ k ∈ range nJ, ip (f k) u * ip (f k) u) := by
    obtain ⟨f, hf⟩ : ∃ f : ℕ → R3 → ℝ, ∀ k, f k = lc nJ (fun K => V k K * c K) (Tf (-1)) := ⟨_, fun _ => rfl⟩
    refine ⟨f, fun k => hf k ▸ L2.lc _ _ (Tf_l2 H _), fun u l => ?_⟩
    --> u : R3 → ℝ;  l : L2 u
    have r J (h : J < nJ) : c J * ip (Tf (-1) J) u = ∑ k ∈ range nJ, W k J * ip (f k) u := by
      simp only [hf, ip_lc _ _ (Tf_l2 H _) l, mul_assoc]; /-> ⊢ c J * ip (Tf (-1) J) u = ∑ x ∈ range nJ, W x J * ∑ x_1 ∈ range nJ, V x x_1 * (c x_1 * ip (Tf (-1) x_1) u) -/ exact hV (fun J => c J * ip (Tf (-1) J) u) J h
    have e (a : ℕ → ℝ) : ∑ J ∈ range nJ, a J * (c J * ip (Tf (-1) J) u) = ∑ k ∈ range nJ, (∑ J ∈ range nJ, a J * W k J) * ip (f k) u := by
      simp only [sum_mul]; rw [sum_comm]; /-> ⊢ ∑ J ∈ range nJ, a J * (c J * ip (Tf (-1) J) u) = ∑ y ∈ range nJ, ∑ x ∈ range nJ, a y * W x y * ip (f x) u -/ exact sum_congr rfl fun J m => by simp only [r J (mem_range.1 m), mul_sum, mul_assoc]
    obtain ⟨a, ha⟩ := onto fun k => ip (f k) u
    --> a : ℕ → ℝ;  ha : ∀ k < nJ, ∑ J ∈ range nJ, a J * W k J = ip (f k) u
    refine ⟨r, ⟨a, ?_⟩, Set.forall_mem_range.2 fun a => ?_⟩ <;> simp only [e, qB] <;> rw [mul_sum, ← sum_sub_distrib]
    --> ⊢ ∑ x ∈ range nJ, (2 * ((∑ J ∈ range nJ, a J * W x J) * ip (f x) u) - (∑ J ∈ range nJ, a J * W x J) * ∑ J ∈ range nJ, a J * W x J) = ∑ k ∈ range nJ, ip (f k) u * ip (f k) u
    · exact sum_congr rfl fun k m => by rw [ha k (mem_range.1 m)]; /-> k : ℕ;  m : k ∈ range nJ  ⊢ 2 * (ip (f k) u * ip (f k) u) - ip (f k) u * ip (f k) u = ip (f k) u * ip (f k) u -/ ring
    --> ha : ∀ k < nJ, ∑ J ∈ range nJ, a✝ J * W k J = ip (f k) u
    --> ⊢ ∑ x ∈ range nJ, (2 * ((∑ J ∈ range nJ, a J * W x J) * ip (f x) u) - (∑ J ∈ range nJ, a J * W x J) * ∑ J ∈ range nJ, a J * W x J) ≤ ∑ k ∈ range nJ, ip (f k) u * ip (f k) u
    · exact sum_le_sum fun k _ => by nlinarith [sq_nonneg (∑ J ∈ range nJ, a J * W k J - ip (f k) u)]
  obtain ⟨f, lf, hf⟩ := ex fun J => if core J = 1 then 0 else 1
  --> f : ℕ → R3 → ℝ;  lf : ∀ (k : ℕ), L2 (f k)
  --> hf : ∀ (u : R3 → ℝ), L2 u → (∀ J < nJ, (if core J = 1 then 0 else 1) * ip (Tf (-1) J) u = ∑ k ∈ range nJ, W k J * ip (f k) u) ∧ IsGreatest (Set.range fun a => 2 * ∑ J ∈ range nJ, a J * ((if core J = 1 then 0 else 1) * ip (Tf (-1) J) u) - qf nJ BB a) (∑ k ∈ range nJ, ip (f k) u * ip (f k) u)
  obtain ⟨g, lg, hg⟩ := ex fun J => if core J = 1 then 1 else 0
  --> g : ℕ → R3 → ℝ;  lg : ∀ (k : ℕ), L2 (g k)
  --> hg : ∀ (u : R3 → ℝ), L2 u → (∀ J < nJ, (if core J = 1 then 1 else 0) * ip (Tf (-1) J) u = ∑ k ∈ range nJ, W k J * ip (g k) u) ∧ IsGreatest (Set.range fun a => 2 * ∑ J ∈ range nJ, a J * ((if core J = 1 then 1 else 0) * ip (Tf (-1) J) u) - qf nJ BB a) (∑ k ∈ range nJ, ip (g k) u * ip (g k) u)
  refine ⟨n, nJ, Of, f, heff, Numerics.delta, cm2, t, g, b, lg, lb, nb, ht, sum_of_squares H, Of_l2 H, lf, orbitals_gram H, fun u w h => ?_, fun u c => ?_⟩
  --> u : R3 → ℝ;  w : Fin 3 → R3 → ℝ;  h : ∀ (d : Fin 3), H1 d u (w d)
  --> ⊢ ((qf n heff fun p => ip (Of p) u) + qf nJ delta fun p => ip (f p) u) + ∑ k ∈ range nJ, ip (g k) u * ip (g k) u ≤ ∫ (x : R3), ∑ d, w d x ^ 2 / 2 + Ureg s x * u x ^ 2
  · obtain ⟨x, ex⟩ := (hf u (h 0).l).2.1; obtain ⟨y, ey⟩ := (hg u (h 0).l).2.1
    --> x : ℕ → ℝ
    --> ex : (fun a => 2 * ∑ J ∈ range nJ, a J * ((if core J = 1 then 0 else 1) * ip (Tf (-1) J) u) - qf nJ BB a) x = ∑ k ∈ range nJ, ip (f k) u * ip (f k) u
    --> y : ℕ → ℝ
    --> ey : (fun a => 2 * ∑ J ∈ range nJ, a J * ((if core J = 1 then 1 else 0) * ip (Tf (-1) J) u) - qf nJ BB a) y = ∑ k ∈ range nJ, ip (g k) u * ip (g k) u
    refine le_trans (le_trans (b := qf n heff (fun p => ip (Of p) u) + _) (by
      --> ⊢ … ≤ (qf n heff fun p => ip (Of p) u) + (2 * ∑ J ∈ range nJ, (if core J = 1 then y J else x J) * ip (Tf (-1) J) u - qf nJ BB fun J => if core J = 1 then y J else x J)
      have e1 : qf nJ BB (fun J => if core J = 1 then y J else x J) + qf nJ BB (fun J => if core J = 1 then x J else y J) = qf nJ BB x + qf nJ BB y := by
        simp only [qf, ← sum_add_distrib]; refine sum_congr rfl fun J a => sum_congr rfl fun K b => ?_; rw [mem_range] at a b
        --> lb : ∀ (k : ℕ), L2 (b✝ k);  nb : ∀ (k : ℕ), ip (b✝ k) (b✝ k) ≤ 1
        --> hb : ∀ (u : R3 × R3 → ℝ), Cc u → ∀ (y : ℕ → R3 → ℝ), (∀ (k : ℕ), L2 (y k)) → … → (if 0 < nG then zeta u 0 else 0) = ∑ k ∈ range nJ, t k * ip (b✝ k) (y k)
        --> J : ℕ;  a : J < nJ;  K : ℕ;  b : K < nJ
        --> ⊢ (((if core J = 1 then y J else x J) * BB J K * if core K = 1 then y K else x K) + (if core J = 1 then x J else y J) * BB J K * if core K = 1 then x K else y K) = x J * BB J K * x K + y J * BB J K * y K
        have z1 := (fact% H 28) J a K b; have z2 := (fact% H 28) K b J a
        --> z1 : core J ≠ 1 ∨ core K = 1 ∨ BB J K = 0;  z2 : core K ≠ 1 ∨ core J = 1 ∨ BB K J = 0
        rw [show BB K J = BB J K by simp only [BB, gram_ker.1 (brow J), eq_comm]] at z2
        --> z2 : core K ≠ 1 ∨ core J = 1 ∨ BB J K = 0
        split_ifs with i j j <;> simp [i, j] at z1 z2 <;> first | ring1 | (rw [z1]; ring1) | (rw [z2]; ring1)
      have e2 : ∑ J ∈ range nJ, (if core J = 1 then y J else x J) * ip (Tf (-1) J) u = ∑ J ∈ range nJ, x J * ((if core J = 1 then 0 else 1) * ip (Tf (-1) J) u) +
          ∑ J ∈ range nJ, y J * ((if core J = 1 then 1 else 0) * ip (Tf (-1) J) u) := by rw [← sum_add_distrib]; congr! 1; /-> x✝ : ℕ;  a✝ : x✝ ∈ range nJ  ⊢ (if core x✝ = 1 then y x✝ else x x✝) * ip (Tf (-1) x✝) u = x x✝ * ((if core x✝ = 1 then 0 else 1) * ip (Tf (-1) x✝) u) + y x✝ * ((if core x✝ = 1 then 1 else 0) * ip (Tf (-1) x✝) u) -/ split_ifs <;> ring
      have e3 : 0 ≤ qf nJ BB fun J => if core J = 1 then x J else y J := by rw [qB]; /-> ⊢ 0 ≤ ∑ k ∈ range nJ, (∑ J ∈ range nJ, (if core J = 1 then x J else y J) * W k J) * ∑ J ∈ range nJ, (if core J = 1 then x J else y J) * W k J -/ exact sum_nonneg fun _ _ => mul_self_nonneg _
      beta_reduce at ex ey; rw [qD]; linarith) (one_electron H h fun J => if core J = 1 then y J else x J)) ?_
    --> ⊢ ∫ (x : R3), qd u w x ≤ ∫ (x : R3), ∑ d, w d x ^ 2 / 2 + Ureg s x * u x ^ 2
    obtain ⟨-, -, -, z, -, f⟩ := f_pos H; have f0 := (f 0 two_pos).1; have f1 := (f 1 one_lt_two).1
    --> lf : ∀ (k : ℕ), L2 (f✝ k)
    --> hf : ∀ (u : R3 → ℝ), L2 u → (∀ J < nJ, … = ∑ k ∈ range nJ, W k J * ip (f✝ k) u) ∧ IsGreatest … (∑ k ∈ range nJ, ip (f✝ k) u * ip (f✝ k) u)
    --> ex : … = ∑ k ∈ range nJ, ip (f✝ k) u * ip (f✝ k) u;  z : 0 ≤ Zc;  f : ∀ l < 2, 0 ≤ eps l ∧ 0 ≤ hth l
    --> f0 : 0 ≤ eps 0;  f1 : 0 ≤ eps 1
    have hd a b := hardy h (fun d => cen a d b) p
    --> hd : ∀ (a b : ℕ), Ge (fun x => (∑ d, w d x * w d x) / 2 - 1 / (d2 (fun d => cen a (↑d) b) x + s) / 8 * (u x * u x)) 0
    exact (((((qd_is h).ge.add ((hd 0 0).cm (c := 8 * Zc * eps 0) (by positivity))).add (((hd 1 0).add (hd 1 1)).cm (c := 8 * eps 1) (by positivity)))).congr
      (fun x => by simp only [qd, kin, Ureg, DD2, Fin.sum_univ_three]; ring) (by simp)).2
  --> u : R3 × R3 → ℝ;  c : Cc u  ⊢ (long)
  have c' := c.comp Prod.swap continuous_swap continuous_swap Prod.swap_swap
  --> c' : Cc fun x => u x.swap  ⊢ (long)
  have s1 y : L2 fun x => u (x, y) := (c.comp Prod.fst (by fun_prop) (by fun_prop) fun _ => rfl).l2
  have s2 y : L2 fun x => u (y, x) := (c.comp Prod.snd (by fun_prop) (by fun_prop) fun _ => rfl).l2
  have sl y := ((s1 y).add (s2 y)).cm (1 / 2)
  --> sl : ∀ (y : R3), L2 fun x => 1 / 2 * (u (x, y) + u (y, x))  ⊢ (long)
  have a := projection H c
  --> a : (∑ s ∈ range 2, ∑ g ∈ range 4, qf (size s g) (WW s g) fun i => ip (TF s g i) u) ≤ ∫ (p : R3 × R3), 1 / om p * u p ^ 2
  --> ⊢ (long)
  have G := geminals H c (is_qf (fun k => (zeta_eq H c).1 _ (lf k)) nJ Numerics.delta).1 fun y a z => by
    --> y : R3;  a : ℕ → ℝ;  z : ∀ (J : ℕ), core J = 1 → a J = 0
    --> ⊢ 2 * ∑ J ∈ range nJ, a J * seen u (Tf (-1) J) y - qf nJ BB a ≤ qf nJ delta fun p => seen u (f p) y
    rw [qD]; refine (hf _ (sl y)).2.2 ⟨a, ?_⟩; beta_reduce; congr 2; refine sum_congr rfl fun J _ => ?_; split_ifs with e; simp [z J e]; /-> J : ℕ;  x✝ : J ∈ range nJ;  e : ¬core J = 1  ⊢ a J * (1 * ip (Tf (-1) J) fun x => 1 / 2 * (u (x, y) + u (y, x))) = a J * seen u (Tf (-1) J) y -/ rw [one_mul, seen]
  --> G : ∑ a ∈ range nG, zeta u a * zeta u a ≤ (∫ (y : R3), qf nJ delta fun p => seen u (f p) y) + (fun z => z * z) (if 0 < nG then zeta u 0 else 0)
  --> ⊢ (long)
  have k k : ip (b k) (seen u (g k)) = 1 / 2 * (ip (b k) (fun y => ip (g k) fun x => u (x, y)) + ip (b k) fun y => ip (g k) fun x => u (y, x)) := by
    unfold seen; simp only [ip_cm', ip_add' (s1 _) (s2 _) (lg k)]; /-> ⊢ (1 / 2 * ip (b k) fun x => (ip (g k) fun x_1 => u (x_1, x)) + ip (g k) fun x_1 => u (x, x_1)) = … -/ exact congr_arg _ (ip_add' ((lg k).part c) ((lg k).part c') (lb k))
  rw [hb u c _ (fun k => (zeta_eq H c).1 _ (lg k)) fun J l e => funext fun y => by have := (hg _ (sl y)).1 J l; rw [if_pos e, one_mul] at this; exact this] at G
  --> G : ∑ a ∈ range nG, zeta u a * zeta u a ≤ … + (fun z => z * z) (∑ k ∈ range nJ, t k * ip (b k) (seen u (g k)))
  --> ⊢ (long)
  simp only [k, mul_left_comm (t _), ← mul_sum] at G; simp only [mul_add (t _), sum_add_distrib, seen] at G ⊢
  rw [WW_sum H c.l2] at a; simp only [ip_ts (Of_l2 H _) (Of_l2 H _) c.l2] at a
  --> a : (2 * s4 n fun p q r s => cm2 p q r s * ((ip (Of q) fun y => ip (Of p) fun x => u (x, y)) * ip (Of s) fun y => ip (Of r) fun x => u (x, y))) - ∑ a ∈ range nG, zeta u a * zeta u a ≤ ∫ (p : R3 × R3), 1 / om p * u p ^ 2
  --> ⊢ (long)
  have e : ∫ p, 1 / om p * u p ^ 2 = ∫ y, ∫ x, 1 / om (x, y) * u (x, y) ^ 2 := integral_prod_symm _ (c.int (om_inv H))
  linarith

lemma generic_position : ∀ᵐ x : Fin 6 → R3, (∀ i s u, x i ≠ pt s u) ∧ ∀ i j, i ≠ j → x i ≠ x j := by
  simp only [Filter.eventually_and, ae_all_iff]; refine ⟨fun i s u => Measure.ae_eval_ne (fun _ => volume) i _, fun i j ne => ?_⟩
  --> i j : Fin 6;  ne : i ≠ j  ⊢ ∀ᵐ (a : Fin 6 → R3), a i ≠ a j
  have := Measure.addHaar_submodule (volume : Measure (Fin 6 → R3)) (LinearMap.eqLocus (LinearMap.proj (R := ℝ) (φ := fun _ : Fin 6 => R3) i) (LinearMap.proj j)) fun h => by
    --> h : (LinearMap.proj i).eqLocus (LinearMap.proj j) = ⊤  ⊢ False
    obtain ⟨v, hv⟩ := exists_ne (0 : R3); have := Submodule.eq_top_iff'.1 h (Pi.single i v); /-> v : R3;  hv : v ≠ 0;  this : Pi.single i v ∈ (LinearMap.proj i).eqLocus (LinearMap.proj j) -/ simp [ne.symm, hv] at this
  --> this : volume ↑((LinearMap.proj i).eqLocus (LinearMap.proj j)) = 0
  exact measure_eq_zero_iff_ae_notMem.1 this

open Filter Topology in
theorem lower_bound (H : Facts) (hz : charge = Zc) (hd : distance = Dz) (hb : bond = Hb) {E : ℝ} (he : E = claimed) (neg : E ≤ 0) : Claim E := by
  intro ψ W S
  --> ψ : (Fin 6 → Space) → ℝ;  W : IsWavefunction 6 3 ψ;  S : IsSinglet ψ  ⊢ MeanEnergyAtLeast ψ E
  obtain ⟨-, -, -, z, b0, f⟩ := f_pos H; have f0 := (f 0 two_pos).1; have f1 := (f 1 one_lt_two).1
  --> z : 0 ≤ Zc;  b0 : 0 < Hb;  f : ∀ l < 2, 0 ≤ eps l ∧ 0 ≤ hth l;  f0 : 0 ≤ eps 0;  f1 : 0 ≤ eps 1
  have nuc : nuclei = [(Zc, pt 0 0), (1, pt 1 1), (1, pt 1 0)] := by
    simp only [nuclei, hz, hd, hb, List.cons.injEq, Prod.mk.injEq, true_and, and_true]
    --> ⊢ !₂[0, 0, 0] = pt 0 0 ∧ !₂[0, -Hb / 2, Dz] = pt 1 1 ∧ !₂[0, Hb / 2, Dz] = pt 1 0
    refine ⟨?_, ?_, ?_⟩ <;> ext d <;> fin_cases d <;> simp [pt, cen, frac, neg_div]
  have rep : nuclearRepulsion nuclei = 2 * Zc / arm + 1 / Hb := by
    have d1 u : dist (pt 0 0) (pt 1 u) = arm := by
      rw [← Real.sqrt_mul_self dist_nonneg, dist_d2, arm]; congr 1; simp [d2, pt, Fin.sum_univ_three, cen, frac]; ring
    have d3 : dist (pt 1 1) (pt 1 0) = Hb := by rw [← mul_self_inj dist_nonneg b0.le, dist_d2]; simp [d2, pt, Fin.sum_univ_three, cen]; /-> ⊢ (-(Hb / 2) - Hb / 2) ^ 2 = Hb * Hb -/ ring
    simp [nuc, nuclearRepulsion, ← dist_eq_norm, d1, d3]; /-> ⊢ Zc / arm + Zc / arm = 2 * Zc / arm -/ ring
  have N0 : 0 ≤ ∫ x, ψ x ^ 2 := integral_nonneg fun _ => sq_nonneg _
  rw [MeanEnergyAtLeast, rep]
  --> ⊢ (E - (2 * Zc / arm + 1 / Hb)) * ∫ (x : Fin 6 → Space), ψ x ^ 2 ≤ ∫ (x : Fin 6 → Space), kinetic ψ x + potential nuclei x * ψ x ^ 2
  by_cases I : Integrable fun x => kinetic ψ x + potential nuclei x * ψ x ^ 2; swap
  --> I : ¬Integrable (fun x => kinetic ψ x + potential nuclei x * ψ x ^ 2) volume
  · rw [integral_undef I]; /-> ⊢ (E - (2 * Zc / arm + 1 / Hb)) * ∫ (x : Fin 6 → Space), ψ x ^ 2 ≤ 0 -/ exact mul_nonpos_of_nonpos_of_nonneg (sub_nonpos.2 (neg.trans (by unfold arm; positivity))) N0
  --> I : Integrable (fun x => kinetic ψ x + potential nuclei x * ψ x ^ 2) volume
  have F := Is.add ⟨I, rfl⟩ (Is.cm ⟨MemLp.integrable_sq (Cc.l2 ⟨W.1.continuous, W.2.1⟩), rfl⟩ (c0 - 6 * shift))
  --> F : Is (fun x => kinetic ψ x + potential nuclei x * ψ x ^ 2 + (c0 - 6 * shift) * ψ x ^ 2) ((∫ (x : Fin 6 → Space), kinetic ψ x + potential nuclei x * ψ x ^ 2) + (c0 - 6 * shift) * ∫ (x : Fin 6 → Space), ψ x ^ 2)
  suffices 0 ≤ ∫ x, kinetic ψ x + potential nuclei x * ψ x ^ 2 + (c0 - 6 * shift) * ψ x ^ 2 by
    --> this : 0 ≤ ∫ (x : Fin 6 → Space), kinetic ψ x + potential nuclei x * ψ x ^ 2 + (c0 - 6 * shift) * ψ x ^ 2
    rw [F.2] at this; /-> this : 0 ≤ (∫ (x : Fin 6 → Space), …) + (c0 - 6 * shift) * ∫ (x : Fin 6 → Space), ψ x ^ 2 -/ linarith [mul_le_mul_of_nonneg_right (he.trans_le (fact% H 18)) N0]
  obtain ⟨G, hG⟩ : ∃ G : ℝ → (Fin 6 → R3) → ℝ, ∀ s x, kinetic ψ x + (∑ i, (Ureg s (x i) + ∑ j ∈ Iio i, 1 / om (x i, x j)) + c0) * ψ x ^ 2 = G s x := ⟨_, fun _ _ => rfl⟩
  have pos {s} (p : 0 < s) : Ge (G s) 0 := (six_electrons W S (Ureg_cont p) (om_inv H) (fun x y => congr_arg _ (om_swap (y, x))) (bounds H p)).congr (hG s) le_rfl
  have lim : ∀ᵐ x, ContinuousAt (G · x) 0 ∧ G 0 x ≤ kinetic ψ x + potential nuclei x * ψ x ^ 2 + (c0 - 6 * shift) * ψ x ^ 2 := by
    filter_upwards [generic_position] with x ⟨a, b⟩; simp only [← hG]; constructor
    --> x : Fin 6 → R3;  a : ∀ (i : Fin 6) (s u : ℕ), x i ≠ pt s u;  b : ∀ (i j : Fin 6), i ≠ j → x i ≠ x j
    --> ⊢ ContinuousAt (fun x_1 => kinetic ψ x + (∑ i, (Ureg x_1 (x i) + ∑ j < i, 1 / om (x i, x j)) + c0) * ψ x ^ 2) 0
    · have c i s u : ContinuousAt (fun t => 1 / (DD2 s u (x i) + t)) 0 := continuousAt_const.div (by fun_prop) (by simp [← dist_pt, a])
      exact (((tendsto_finset_sum _ fun i _ => (((((c i 0 0).tendsto.const_mul _).const_sub _).sub ((c i 1 0).tendsto.const_mul _)).sub
        ((c i 1 1).tendsto.const_mul _)).add_const _).add_const _).mul_const _).const_add _
    --> x : Fin 6 → R3;  a : ∀ (i : Fin 6) (s u : ℕ), x i ≠ pt s u;  b : ∀ (i j : Fin 6), i ≠ j → x i ≠ x j
    --> ⊢ kinetic ψ x + (∑ i, (Ureg 0 (x i) + ∑ j < i, 1 / om (x i, x j)) + c0) * ψ x ^ 2 ≤ …
    rw [add_assoc, ← add_mul]; gcongr _ + ?_ * _
    --> ⊢ ∑ i, (Ureg 0 (x i) + ∑ j < i, 1 / om (x i, x j)) + c0 ≤ potential nuclei x + (c0 - 6 * shift)
    have k i : Ureg 0 (x i) + ∑ j ∈ Iio i, 1 / om (x i, x j) + (∑ j ∈ Iio i, (gs 2 (DD2 2 0 (x i)) + gs 2 (DD2 2 0 (x j))) - 5 * gs 2 (DD2 2 0 (x i)) + shift) ≤
        (∑ j ∈ Iio i, 1 / ‖x i - x j‖) - (nuclei.map fun n => n.1 / ‖x i - n.2‖).sum := by
      have c s u (h : s < 2) := coulomb_le H h (dist_pos.2 (a i s u))
      --> c : ∀ (s u : ℕ), s < 2 → 1 / dist (x i) (pt s u) ≤ gs s (dist (x i) (pt s u) * dist (x i) (pt s u)) + eps s * (1 / (dist (x i) (pt s u) * dist (x i) (pt s u)))
      have r := sum_le_sum (s := Iio i) fun j m => repulsion_ge H dist_nonneg dist_nonneg (dist_pos.2 (b i j (mem_Iio.1 m).ne')) (dist_triangle_right _ _ (pt 2 0))
      --> r : ∑ i_1 < i, (gs 2 (dist (x i) (pt 2 0) * dist (x i) (pt 2 0)) + gs 2 (dist (x i_1) (pt 2 0) * dist (x i_1) (pt 2 0)) + 1 / gs 3 (dist (x i) (x i_1) * dist (x i) (x i_1))) ≤ ∑ i_1 < i, 1 / dist (x i) (x i_1)
      simp only [dist_pt] at c r; simp only [dist_d2] at r; rw [sum_add_distrib] at r
      --> c : ∀ (s u : ℕ), s < 2 → 1 / dist (x i) (pt s u) ≤ gs s (DD2 s u (x i)) + eps s * (1 / DD2 s u (x i))
      --> r : ∑ x_1 < i, (gs 2 (DD2 2 0 (x i)) + gs 2 (DD2 2 0 (x x_1))) + ∑ x_1 < i, 1 / gs 3 (d2 (x x_1).ofLp (x i)) ≤ ∑ i_1 < i, 1 / dist (x i) (x i_1)
      simp only [nuc, List.map, List.sum_cons, List.sum_nil, ← dist_eq_norm, Ureg, Us, om]
      --> ⊢ 5 * gs 2 (DD2 2 0 (x i)) - Zc * gs 0 (DD2 0 0 (x i)) - gs 1 (DD2 1 0 (x i)) - gs 1 (DD2 1 1 (x i)) - shift - Zc * eps 0 * (1 / (DD2 0 0 (x i) + 0)) - eps 1 * (1 / (DD2 1 0 (x i) + 0)) - eps 1 * (1 / (DD2 1 1 (x i) + 0)) + ∑ j < i, 1 / gs 3 (d2 (x j).ofLp (x i)) + … ≤ ∑ x_1 < i, 1 / dist (x i) (x x_1) - (Zc / dist (x i) (pt 0 0) + (1 / dist (x i) (pt 1 1) + (1 / dist (x i) (pt 1 0) + 0)))
      linear_combination r + mul_le_mul_of_nonneg_left (c 0 0 two_pos) z + c 1 0 one_lt_two + c 1 1 one_lt_two
    have t := sum_le_sum (s := univ) fun i _ => k i
    --> t : ∑ i, (Ureg 0 (x i) + ∑ j < i, 1 / om (x i, x j) + (∑ j < i, (gs 2 (DD2 2 0 (x i)) + gs 2 (DD2 2 0 (x j))) - 5 * gs 2 (DD2 2 0 (x i)) + shift)) ≤ ∑ i, (∑ j < i, 1 / ‖x i - x j‖ - (List.map (fun n => n.1 / ‖x i - n.2‖) nuclei).sum)
    have e (g : Fin 6 → ℝ) : ∑ i, (∑ j ∈ Iio i, (g i + g j) - 5 * g i + shift) = 6 * shift := by
      simp only [← filter_gt_eq_Iio, sum_filter, Fin.sum_univ_six, Fin.reduceLT, if_true, if_false, lt_self_iff_false]; /-> ⊢ 0 + 0 + 0 + 0 + 0 + 0 - 5 * g 0 + shift + (g 1 + g 0 + 0 + 0 + 0 + 0 + 0 - 5 * g 1 + shift) + (g 2 + g 0 + (g 2 + g 1) + 0 + 0 + 0 + 0 - 5 * g 2 + shift) + (g 3 + g 0 + (g 3 + g 1) + (g 3 + g 2) + 0 + 0 + 0 - 5 * g 3 + shift) + (g 4 + g 0 + (g 4 + g 1) + (g 4 + g 2) + (g 4 + g 3) + 0 + 0 - 5 * g 4 + shift) + (g 5 + g 0 + (g 5 + g 1) + (g 5 + g 2) + (g 5 + g 3) + (g 5 + g 4) + 0 - 5 * g 5 + shift) = 6 * shift -/ ring
    rw [sum_add_distrib, e fun i => gs 2 (DD2 2 0 (x i))] at t; rw [potential]; /-> t : ∑ x_1, (Ureg 0 (x x_1) + ∑ j < x_1, 1 / om (x x_1, x j)) + 6 * shift ≤ …  ⊢ … ≤ ∑ i, (∑ j < i, 1 / ‖x i - x j‖ - (List.map (fun n => n.1 / ‖x i - n.2‖) nuclei).sum) + (c0 - 6 * shift) -/ linarith
  replace F := F.1; revert F lim
  --> ⊢ (∀ᵐ (x : Fin 6 → R3), ContinuousAt (fun x_1 => G x_1 x) 0 ∧ G 0 x ≤ …) → Integrable (fun x => kinetic ψ x + potential nuclei x * ψ x ^ 2 + (c0 - 6 * shift) * ψ x ^ 2) volume → 0 ≤ ∫ (x : Fin 6 → Space), kinetic ψ x + potential nuclei x * ψ x ^ 2 + (c0 - 6 * shift) * ψ x ^ 2
  obtain ⟨F, hF⟩ : ∃ F : (Fin 6 → R3) → ℝ, ∀ x, kinetic ψ x + potential nuclei x * ψ x ^ 2 + (c0 - 6 * shift) * ψ x ^ 2 = F x := ⟨_, fun _ => rfl⟩
  simp only [hF]; intro lim iF
  --> lim : ∀ᵐ (x : Fin 6 → R3), ContinuousAt (fun x_1 => G x_1 x) 0 ∧ G 0 x ≤ F x
  --> iF : Integrable (fun x => F x) volume  ⊢ 0 ≤ ∫ (x : Fin 6 → Space), F x
  have sp (k : ℕ) : (0 : ℝ) < 1 / (k + 1) := by positivity
  refine ge_of_tendsto' (tendsto_integral_of_dominated_convergence (F := fun k x => max (G (1 / (k + 1)) x) (F x)) (fun x => |G 1 x| + |F x|)
    (fun k => ((pos (sp k)).1.sup iF).1) ((pos one_pos).1.abs.add iF.abs) (fun k => .of_forall fun x => ?_) (lim.mono fun x h => ?_))
    fun k => (pos (sp k)).le ⟨(pos (sp k)).1.sup iF, rfl⟩ fun x => le_max_left _ _
  --> k : ℕ;  x : Fin 6 → R3  ⊢ ‖max (G (1 / (↑k + 1)) x) (F x)‖ ≤ |G 1 x| + |F x|
  · have m : G (1 / (k + 1)) x ≤ G 1 x := by
      have l : (1 : ℝ) / (k + 1) ≤ 1 := div_le_self zero_le_one (by simp)
      simp only [← hG, Ureg]; generalize (1 : ℝ) / (k + 1) = s, sp k = p at l ⊢; /-> s : ℝ;  p : 0 < s;  l : s ≤ 1  ⊢ kinetic ψ x + (∑ i, (Us (x i) - Zc * eps 0 * (1 / (DD2 0 0 (x i) + s)) - eps 1 * (1 / (DD2 1 0 (x i) + s)) - eps 1 * (1 / (DD2 1 1 (x i) + s)) + ∑ j < i, 1 / om (x i, x j)) + c0) * ψ x ^ 2 ≤ kinetic ψ x + (∑ i, (Us (x i) - Zc * eps 0 * (1 / (DD2 0 0 (x i) + 1)) - eps 1 * (1 / (DD2 1 0 (x i) + 1)) - eps 1 * (1 / (DD2 1 1 (x i) + 1)) + ∑ j < i, 1 / om (x i, x j)) + c0) * ψ x ^ 2 -/ gcongr <;> exact add_pos_of_nonneg_of_pos (d2_nonneg _ _) p
    rw [Real.norm_eq_abs]; clear * - m; /-> ⊢ |max (G (1 / (↑k + 1)) x) (F x)| ≤ |G 1 x| + |F x| -/ grind
  --> x : Fin 6 → R3;  h : ContinuousAt (fun x_1 => G x_1 x) 0 ∧ G 0 x ≤ F x
  --> ⊢ Tendsto (fun n => max (G (1 / (↑n + 1)) x) (F x)) atTop (𝓝 (F x))
  · simpa only [max_eq_right h.2, Function.comp] using (h.1.tendsto.comp tendsto_one_div_add_atTop_nhds_zero_nat).max (tendsto_const_nhds (x := F x))
end

end LB
end

theorem main : Facts → Claim (-15.780626) :=
  fun H => LB.lower_bound H (by norm_num [charge, Numerics.Zc]) (by norm_num [distance, Numerics.Dz]) (by norm_num [bond, Numerics.Hb])
    (by norm_num [Numerics.claimed]) (by norm_num)
```
